# H₆²⁺: spin 2 and given symmetry: bounds proved in Lean

## Problem

I want rigorous lower and upper bounds on the lowest energy, in hartree, of H₆²⁺ as a prism of 6 nuclei with neighbours about 2.2 bohr apart, among states with total spin 2 and a wave function that is odd under (x, y, z) → (-x, -z, -y). The Hamiltonian is the nonrelativistic Coulomb one, with fixed point nuclei, and the energy includes their repulsion. The Lean file below gives their positions in bohr.

## Result

The exact value is between -1.3467527 and -1.3379612. The bounds differ by 0.65% of the size of the lower one.

## The claim in Lean 4

```lean
import Mathlib

open MeasureTheory

abbrev Space := EuclideanSpace ℝ (Fin 3)

/-- `N` quantum particles: their masses, their potential energy, and a condition on their wave function. -/
structure Particles (N : ℕ) where
  mass : Fin N → ℝ
  potential : (Fin N → Space) → ℝ
  Allowed : ((Fin N → Space) → ℝ) → Prop

def Particles.IsState {N : ℕ} (S : Particles N) (ψ : (Fin N → Space) → ℝ) : Prop :=
  ContDiff ℝ (⊤ : ℕ∞) ψ ∧ HasCompactSupport ψ ∧ S.Allowed ψ ∧ ∫ x, ψ x ^ 2 = 1

noncomputable def kinetic {N : ℕ} (mass : Fin N → ℝ) (ψ : (Fin N → Space) → ℝ)
    (x : Fin N → Space) : ℝ :=
  ∑ i, ∑ k, fderiv ℝ ψ x (Pi.single i (EuclideanSpace.single k 1)) ^ 2 / (2 * mass i)

noncomputable def Particles.energy {N : ℕ} (S : Particles N) (ψ : (Fin N → Space) → ℝ) : ℝ :=
  ∫ x, (kinetic S.mass ψ x + S.potential x * ψ x ^ 2)

noncomputable def Particles.groundEnergy {N : ℕ} (S : Particles N) : ℝ :=
  sInf (S.energy '' {ψ | S.IsState ψ})

/-- The Pauli principle for electrons, of which the first `up` have spin up and the rest spin down. -/
def Pauli {N : ℕ} (up : ℕ) (ψ : (Fin N → Space) → ℝ) : Prop :=
  ∀ i j : Fin N, i ≠ j → (i.val < up ↔ j.val < up) → ∀ x, ψ (x ∘ Equiv.swap i j) = -ψ x

/-- The Coulomb energy of electrons at `x`, among nuclei given as (charge, position). -/
noncomputable def coulomb {N : ℕ} (nuclei : List (ℝ × Space)) (x : Fin N → Space) : ℝ :=
  ∑ i, ((∑ j ∈ Finset.Iio i, 1 / ‖x i - x j‖) - (nuclei.map fun n => n.1 / ‖x i - n.2‖).sum)

/-- The Coulomb repulsion of the nuclei, with each pair counted once. -/
noncomputable def nuclearRepulsion : List (ℝ × Space) → ℝ
  | [] => 0
  | n :: rest => (rest.map fun m => n.1 * m.1 / ‖n.2 - m.2‖).sum + nuclearRepulsion rest

/-- `N` electrons, `up` of them with spin up, among fixed nuclei. -/
noncomputable def molecule (N up : ℕ) (nuclei : List (ℝ × Space)) : Particles N where
  mass _ := 1
  potential x := coulomb nuclei x + nuclearRepulsion nuclei
  Allowed := Pauli up

/-- The same particles, with a further condition on their wave function. -/
def Particles.restrict {N : ℕ} (S : Particles N) (P : ((Fin N → Space) → ℝ) → Prop) : Particles N :=
  { S with Allowed := fun ψ => S.Allowed ψ ∧ P ψ }

/-- The same particles, with `V` added to their potential energy. -/
def Particles.perturb {N : ℕ} (S : Particles N) (V : (Fin N → Space) → ℝ) : Particles N :=
  { S with potential := fun x => S.potential x + V x }

/-- The energy levels, by the min-max principle. They are counted from 0, with multiplicity. -/
noncomputable def Particles.level {N : ℕ} (S : Particles N) (k : ℕ) : ℝ :=
  sInf {E | ∃ ψ : Fin (k + 1) → (Fin N → Space) → ℝ, ∀ c : Fin (k + 1) → ℝ, ∑ a, c a ^ 2 = 1 →
    S.IsState (∑ a, c a • ψ a) ∧ S.energy (∑ a, c a • ψ a) ≤ E}

noncomputable def mean {N : ℕ} (f ψ : (Fin N → Space) → ℝ) : ℝ :=
  ∫ x, f x * ψ x ^ 2

/-- The value of `A` in the ground state, or its least value if there are several: the lower limit of
`A ψ` as the energy of `ψ` tends to the lowest. -/
noncomputable def Particles.groundValue {N : ℕ} (S : Particles N) (A : ((Fin N → Space) → ℝ) → ℝ) : ℝ :=
  sSup {a | ∃ ε > 0, ∀ ψ, S.IsState ψ → S.energy ψ ≤ S.groundEnergy + ε → a ≤ A ψ}

/-- Applying `g` to all the positions at once multiplies `ψ` by `s`. -/
def HasSign {N : ℕ} (g : Space → Space) (s : ℝ) (ψ : (Fin N → Space) → ℝ) : Prop :=
  ∀ x, ψ (g ∘ x) = s * ψ x

noncomputable def nuclei : List (ℝ × Space) :=
  [(1, !₂[-0.635, 0.263, -1.533]), (1, !₂[-1.533, -0.635, 0.263]), (1, !₂[0.263, -1.533, -0.635]),
   (1, !₂[0.635, 1.533, -0.263]), (1, !₂[-0.263, 0.635, 1.533]), (1, !₂[1.533, -0.263, 0.635])]

noncomputable def states : Particles 4 :=
  (molecule 4 4 nuclei).restrict fun ψ =>
    HasSign (fun r => !₂[-r 0, -r 2, -r 1]) (-1) ψ

noncomputable def quantity : ℝ :=
  states.groundEnergy

def Claim (bound : ℝ) : Prop :=
  bound ≤ quantity
```

## Numerical facts

These assertions were checked in ball arithmetic. The proof assumes them, as the proposition `Facts` about exact real numbers, with their definitions in the namespace `Numerics`. A body of `...` stands for an array in the certificate.

```python
bits = 128
# ---- parameters
def par(i:Nat)->Real: ...
def npar(i:Nat)->Nat: ...
La=par(0)
L0=par(1)
EL=par(2)
EU=par(3)
M=npar(0)
MC=npar(1)
MU=npar(9)
NX=npar(2)
NF=npar(3)
NP=npar(4)
def xo(a:Nat,b:Nat)->Nat:
    return (a+b)%2+2*((a//2+b//2)%2)
def dl(a:Nat,b:Nat,x:Real)->Real:
    return x if a==b else 0
@table(2,3)
def nuc(A:Nat,d:Nat)->Real:
    return (0.898*sqrt(2) if A==0 else -(0.449*sqrt(2))) if d==0 else ((0 if A==0 else 0.449*sqrt(2)*sqrt(3)) if d==1 else 0.635*sqrt(3))
# ---- kernels: 0 nuclear majorant, 1 nuclear minorant, 2 majorant of r, 3 repulsion majorant
def nk(u:Nat)->Nat: ...
def kt(u:Nat,j:Nat)->Real: ...
def kw(u:Nat,j:Nat)->Real: ...
def rg(i:Nat)->Real: ...
NR=npar(5)
def ker(u:Nat,r:Real)->Real:
    return sum(kw(u,j)*exp(-kt(u,j)*r**2) for j in range(nk(u)))
def cap(r:Real)->Real:
    return 0.00000375/r**2+0.125/r-9375
assert nk(0)==28 and nk(1)==28 and rg(0)==0 and 1<=rg(NR)
assert all(0<nk(u) and kt(u,0)==0 and all(0<=kt(u,j) and (j==0 or 0<=(-kw(u,j) if u==2 else kw(u,j))) for j in range(nk(u))) for u in range(4))
assert all(0<=rg(i) and rg(i+1)*ker(1,rg(i))<=1 and rg(i+1)<=ker(2,rg(i))*(1+0.000002*rg(i)) for i in range(NR))
assert ker(1,rg(NR))<=0 and 500000<=ker(2,rg(NR))
assert all(1<=rg(NR)*kw(3*u,0) and all((rg(i+1)<0.0000599 or 1<=rg(i)*ker(3*u,rg(i+1))) and (0.00006<rg(i) or 60500<=ker(3*u,rg(i+1)) or (0<rg(i) and 1/rg(i)<=ker(3*u,rg(i+1))+cap(rg(i+1)))) for i in range(NR)) for u in range(2))
# ---- counting levels
def ne(d:Nat)->Nat: ...
def ed(d:Nat,i:Nat)->Real: ...
def bh(u:Nat,d:Nat)->Real: ...
def bp(u:Nat,i:Nat)->Real: ...
def bn(u:Nat,b:Nat)->Nat: ...
def bk(u:Nat,b:Nat,i:Nat,d:Nat)->Nat: ...
def bi(u:Nat,x:Nat,y:Nat,z:Nat)->Nat: ...
def bm(u:Nat,b:Nat)->Nat: ...
def bv(u:Nat,b:Nat,i:Nat,m:Nat)->Real: ...
NB=npar(6)
@table(3,ne(0),2,28)
def gs(d:Nat,i:Nat,A:Nat,j:Nat)->Real:
    c=nuc(A,d)
    e=c if d==0 else -c
    return (exp(-kt(0,j)*max(0,max(ed(d,i)-c,c-ed(d,i+1)))**2)+exp(-kt(0,j)*max(0,max(ed(d,i)-e,e-ed(d,i+1)))**2))/2
@table(ne(0),ne(1),2,28)
def gxy(x:Nat,y:Nat,A:Nat,j:Nat)->Real:
    return (2+2*real(A))*kw(0,j)*gs(0,x,A,j)*gs(1,y,A,j)
@table(ne(0),ne(1),ne(2))
def VP(x:Nat,y:Nat,z:Nat)->Real:
    return sum(gxy(x,y,A,j)*gs(2,z,A,j) for A in range(2) for j in range(28))
@table(2,3,ne(0))
def far(A:Nat,d:Nat,i:Nat)->Real:
    return max(nuc(A,d)-ed(d,i),ed(d,i+1)-nuc(A,d))**2
def gain(s:Real)->Real:
    return 0.008203125/s+1.05/sqrt(s) if s<1 else 0
assert all(all(ed(d,i)<ed(d,i+1) for i in range(ne(d))) and bh(1,d)<ed(d,ne(d)) and bh(0,d)<=bh(1,d) and all(abs(nuc(A,d))+1<bh(0,d) for A in range(2)) for d in range(3)) and ed(0,0)<=-bh(1,0) and ed(1,0)==0 and ed(2,0)==0
assert all(VP(x,y,z)<=bp(1,3) or (-bh(0,0)<ed(0,x) and ed(0,x+1)<bh(0,0) and ed(1,y+1)<bh(0,1) and ed(2,z+1)<bh(0,2) and (VP(x,y,z)<=7.1+gain(0.00000000000001+far(0,0,x)+far(0,1,y)+far(0,2,z)) or VP(x,y,z)<=7.1+gain(0.00000000000001+far(1,0,x)+far(1,1,y)+far(1,2,z)))) for x in range(ne(0)) for y in range(ne(1)) for z in range(ne(2)))
assert all(VP(x,y,z)<=-L0 or (-bh(1,0)<ed(0,x) and ed(0,x+1)<bh(1,0) and ed(1,y+1)<bh(1,1) and ed(2,z+1)<bh(1,2)) for x in range(ne(0)) for y in range(ne(1)) for z in range(ne(2)))
def ac(h:Real,k:Nat,x:Real)->Real:
    y=max(-h,min(h,x))
    return y if k==0 else sin(k*pi/(2*h)*(y+h))/(k*pi/(2*h))
@table(2,3,2*NB,ne(0))
def JJ(u:Nat,d:Nat,k:Nat,i:Nat)->Real:
    return (1 if d==0 else (2 if k%2==0 else real(0)))*(ac(bh(u,d),k,ed(d,i+1))-ac(bh(u,d),k,ed(d,i)))
def F1r(u:Nat,p:Nat,k:Nat,x:Nat,y:Nat)->Real:
    return sum(VP(x,y,z)**(p+1)*JJ(u,2,k,z) for z in range(ne(2))) if k%2==0 else 0
@table(2,npar(10+0),ne(0),ne(1))
def F1t0(p:Nat,k:Nat,x:Nat,y:Nat)->Real:
    return F1r(0,p,k,x,y)
@table(2,npar(10+1),ne(0),ne(1))
def F1t1(p:Nat,k:Nat,x:Nat,y:Nat)->Real:
    return F1r(1,p,k,x,y)
def F1(u:Nat,p:Nat,k:Nat,x:Nat,y:Nat)->Real:
    return F1t0(p,k,x,y) if u==0 else F1t1(p,k,x,y) if u==1 else F1r(u,p,k,x,y)
def F2r(u:Nat,p:Nat,j:Nat,k:Nat,x:Nat)->Real:
    return sum(F1(u,p,k,x,y)*JJ(u,1,j,y) for y in range(ne(1)))
@table(2,npar(10+0),npar(10+0),ne(0))
def F2t0(p:Nat,j:Nat,k:Nat,x:Nat)->Real:
    return F2r(0,p,j,k,x)
@table(2,npar(10+1),npar(10+1),ne(0))
def F2t1(p:Nat,j:Nat,k:Nat,x:Nat)->Real:
    return F2r(1,p,j,k,x)
def F2(u:Nat,p:Nat,j:Nat,k:Nat,x:Nat)->Real:
    return F2t0(p,j,k,x) if u==0 else F2t1(p,j,k,x) if u==1 else F2r(u,p,j,k,x)
def F3r(u:Nat,p:Nat,i:Nat,j:Nat,k:Nat)->Real:
    return sum(F2(u,p,j,k,x)*JJ(u,0,i,x) for x in range(ne(0)))
@table(2,npar(10+0),npar(10+0),npar(10+0))
def F3t0(p:Nat,i:Nat,j:Nat,k:Nat)->Real:
    return F3r(0,p,i,j,k)
@table(2,npar(10+1),npar(10+1),npar(10+1))
def F3t1(p:Nat,i:Nat,j:Nat,k:Nat)->Real:
    return F3r(1,p,i,j,k)
def F3(u:Nat,p:Nat,i:Nat,j:Nat,k:Nat)->Real:
    return F3t0(p,i,j,k) if u==0 else F3t1(p,i,j,k) if u==1 else F3r(u,p,i,j,k)
def pm(s:Nat,a:Nat,b:Nat)->Nat:
    return a+b if s==0 else (a-b)+(b-a)
@table(2,3,NB)
def cn(u:Nat,d:Nat,k:Nat)->Real:
    return sqrt((1 if k==0 else real(2))/(2*bh(u,d)))
def bT(u:Nat,x:Nat,y:Nat,z:Nat)->Real:
    return ((x*pi/(2*bh(u,0)))**2+(y*pi/(2*bh(u,1)))**2+(z*pi/(2*bh(u,2)))**2)/2
def bA(u:Nat,p:Nat,x:Nat,y:Nat,z:Nat,a:Nat,b:Nat,c:Nat)->Real:
    return cn(u,0,x)*cn(u,1,y)*cn(u,2,z)*cn(u,0,a)*cn(u,1,b)*cn(u,2,c)/8*sum(F3(u,p,pm(r,x,a),pm(s,y,b),pm(t,z,c)) for r in range(2) for s in range(2) for t in range(2))
def bB(u:Nat,p:Nat,b:Nat,i:Nat,j:Nat)->Real:
    return bA(u,p,bk(u,b,i,0),bk(u,b,i,1),bk(u,b,i,2),bk(u,b,j,0),bk(u,b,j,1),bk(u,b,j,2))
def bCr(u:Nat,b:Nat,i:Nat,j:Nat)->Real:
    return bB(u,0,b,i,j)
@table(bn(0,0),bn(0,0))
def bCt00(i:Nat,j:Nat)->Real:
    return bCr(0,0,i,j)
@table(bn(0,1),bn(0,1))
def bCt01(i:Nat,j:Nat)->Real:
    return bCr(0,1,i,j)
@table(bn(0,2),bn(0,2))
def bCt02(i:Nat,j:Nat)->Real:
    return bCr(0,2,i,j)
@table(bn(0,3),bn(0,3))
def bCt03(i:Nat,j:Nat)->Real:
    return bCr(0,3,i,j)
@table(bn(1,0),bn(1,0))
def bCt10(i:Nat,j:Nat)->Real:
    return bCr(1,0,i,j)
@table(bn(1,1),bn(1,1))
def bCt11(i:Nat,j:Nat)->Real:
    return bCr(1,1,i,j)
@table(bn(1,2),bn(1,2))
def bCt12(i:Nat,j:Nat)->Real:
    return bCr(1,2,i,j)
@table(bn(1,3),bn(1,3))
def bCt13(i:Nat,j:Nat)->Real:
    return bCr(1,3,i,j)
def bC(u:Nat,b:Nat,i:Nat,j:Nat)->Real:
    return bCt00(i,j) if u==0 and b==0 else bCt01(i,j) if u==0 and b==1 else bCt02(i,j) if u==0 and b==2 else bCt03(i,j) if u==0 and b==3 else bCt10(i,j) if u==1 and b==0 else bCt11(i,j) if u==1 and b==1 else bCt12(i,j) if u==1 and b==2 else bCt13(i,j) if u==1 and b==3 else bCr(u,b,i,j)
def tri(i:Nat,j:Nat)->Real:
    return 1 if i==j else 2
# bp: 0 kinetic cutoff, 1 theta, 2 theta of the a priori bound, 3 its constant, 4 level
@table(2)
def gam(u:Nat)->Real:
    return (bp(u,1)-bp(u,2))*bp(u,0)-bp(u,3)-bp(u,4)
assert 0.15<=bp(0,2) and 13.58<=bp(0,3) and bp(0,1)==bp(1,2) and bp(0,4)==-bp(1,3) and bp(1,3)<=7.1 and bp(1,1)<=0.99997 and bp(1,4)==L0 and La<L0 and all(bm(0,b)==0 for b in range(4))
assert all(0<gam(u) and bp(u,2)<=bp(u,1) and all(2*bp(u,0)<=(NB*pi/(2*bh(u,d)))**2 for d in range(3)) for u in range(2))
assert all(bk(u,b,i,1)%2+2*(bk(u,b,i,2)%2)==b and bi(u,bk(u,b,i,0),bk(u,b,i,1),bk(u,b,i,2))==i for u in range(2) for b in range(4) for i in range(bn(u,b)))
assert all(bp(u,0)<=bT(u,x,y,z) or (bi(u,x,y,z)<bn(u,y%2+2*(z%2)) and bk(u,y%2+2*(z%2),bi(u,x,y,z),0)==x and bk(u,y%2+2*(z%2),bi(u,x,y,z),1)==y and bk(u,y%2+2*(z%2),bi(u,x,y,z),2)==z) for u in range(2) for x in range(NB) for y in range(NB) for z in range(NB))
def qst(x:Real,q:Nat,w:Nat)->Nat:
    return q+w if real(q+w)<x else q
def qfl(x:Real)->Nat:
    return qst(x,qst(x,qst(x,qst(x,qst(x,qst(x,qst(x,qst(x,qst(x,qst(x,qst(x,qst(x,qst(x,qst(x,qst(x,qst(x,qst(x,qst(x,qst(x,qst(x,qst(x,qst(x,qst(x,qst(x,qst(x,qst(x,0,33554432),16777216),8388608),4194304),2097152),1048576),524288),262144),131072),65536),32768),16384),8192),4096),2048),1024),512),256),128),64),32),16),8),4),2),1)
@table(2)
def qR(u:Nat)->Real:
    return 8 if u==0 else 2
@table(2)
def qh(u:Nat)->Real:
    return qR(u)/33554432
@table(2)
def qd(u:Nat)->Real:
    return abs(qh(u)*0.501)
def qL(u:Nat)->Real:
    return 150 if u==0 else 10
def qCr(u:Nat,b:Nat,i:Nat,j:Nat)->Nat:
    return qfl((bC(u,b,i,j)+qR(u))/qh(u)+0.5)
@table(bn(0,0),bn(0,0))
def qCt00(i:Nat,j:Nat)->Nat:
    return qCr(0,0,i,j)
@table(bn(0,1),bn(0,1))
def qCt01(i:Nat,j:Nat)->Nat:
    return qCr(0,1,i,j)
@table(bn(0,2),bn(0,2))
def qCt02(i:Nat,j:Nat)->Nat:
    return qCr(0,2,i,j)
@table(bn(0,3),bn(0,3))
def qCt03(i:Nat,j:Nat)->Nat:
    return qCr(0,3,i,j)
@table(bn(1,0),bn(1,0))
def qCt10(i:Nat,j:Nat)->Nat:
    return qCr(1,0,i,j)
@table(bn(1,1),bn(1,1))
def qCt11(i:Nat,j:Nat)->Nat:
    return qCr(1,1,i,j)
@table(bn(1,2),bn(1,2))
def qCt12(i:Nat,j:Nat)->Nat:
    return qCr(1,2,i,j)
@table(bn(1,3),bn(1,3))
def qCt13(i:Nat,j:Nat)->Nat:
    return qCr(1,3,i,j)
def qC(u:Nat,b:Nat,i:Nat,j:Nat)->Nat:
    return qCt00(i,j) if u==0 and b==0 else qCt01(i,j) if u==0 and b==1 else qCt02(i,j) if u==0 and b==2 else qCt03(i,j) if u==0 and b==3 else qCt10(i,j) if u==1 and b==0 else qCt11(i,j) if u==1 and b==1 else qCt12(i,j) if u==1 and b==2 else qCt13(i,j) if u==1 and b==3 else qCr(u,b,i,j)
def qSr(u:Nat,b:Nat,i:Nat)->Real:
    return sum(real(qC(u,b,i,m)) for m in range(bn(u,b)))
@table(bn(0,0))
def qSt00(i:Nat)->Real:
    return qSr(0,0,i)
@table(bn(0,1))
def qSt01(i:Nat)->Real:
    return qSr(0,1,i)
@table(bn(0,2))
def qSt02(i:Nat)->Real:
    return qSr(0,2,i)
@table(bn(0,3))
def qSt03(i:Nat)->Real:
    return qSr(0,3,i)
@table(bn(1,0))
def qSt10(i:Nat)->Real:
    return qSr(1,0,i)
@table(bn(1,1))
def qSt11(i:Nat)->Real:
    return qSr(1,1,i)
@table(bn(1,2))
def qSt12(i:Nat)->Real:
    return qSr(1,2,i)
@table(bn(1,3))
def qSt13(i:Nat)->Real:
    return qSr(1,3,i)
def qS(u:Nat,b:Nat,i:Nat)->Real:
    return qSt00(i) if u==0 and b==0 else qSt01(i) if u==0 and b==1 else qSt02(i) if u==0 and b==2 else qSt03(i) if u==0 and b==3 else qSt10(i) if u==1 and b==0 else qSt11(i) if u==1 and b==1 else qSt12(i) if u==1 and b==2 else qSt13(i) if u==1 and b==3 else qSr(u,b,i)
def qN(u:Nat,b:Nat,i:Nat,j:Nat)->Nat:
    return sum(qCt10(i,m)*qCt10(j,m) for m in range(bn(u,b))) if u==1 and b==0 else sum(qCt11(i,m)*qCt11(j,m) for m in range(bn(u,b))) if u==1 and b==1 else sum(qCt12(i,m)*qCt12(j,m) for m in range(bn(u,b))) if u==1 and b==2 else sum(qCt13(i,m)*qCt13(j,m) for m in range(bn(u,b))) if u==1 and b==3 else sum(qC(u,b,i,m)*qC(u,b,j,m) for m in range(bn(u,b)))
def qP(u:Nat,b:Nat,i:Nat,j:Nat)->Real:
    return qh(u)*(qh(u)*real(qN(u,b,i,j))-qR(u)*(qS(u,b,i)+qS(u,b,j)))+real(bn(u,b))*qR(u)**2
assert all(all(abs(bC(u,b,i,m)-(qh(u)*real(qC(u,b,i,m))-qR(u)))<=qd(u) for m in range(bn(u,b))) and sum(abs(bC(u,b,i,m))+qd(u) for m in range(bn(u,b)))<=qL(u) for u in range(2) for b in range(4) for i in range(bn(u,b))) and all(psd(bn(u,b),lambda i,j:tri(i,j)*(dl(i,j,bp(u,1)*bT(u,bk(u,b,i,0),bk(u,b,i,1),bk(u,b,i,2))-bp(u,4))-bC(u,b,i,j)+sum(bv(u,b,i,m)*bv(u,b,j,m) for m in range(bm(u,b)))-(bB(u,1,b,i,j)-(qP(u,b,i,j)-(real(bn(u,b))*(2*qd(u)*qL(u)) if i==j else 0)))/gam(u)) if j<=i else 0) for u in range(2) for b in range(4))
# ---- one-dimensional functions
def pa(d:Nat,k:Nat)->Real: ...
def pc(d:Nat,k:Nat)->Real: ...
def fn(d:Nat,i:Nat)->Nat: ...
def fp(d:Nat,i:Nat)->Nat: ...
def fk(d:Nat,i:Nat,k:Nat)->Nat: ...
def fc(d:Nat,i:Nat,k:Nat)->Real: ...
assert all(0<pa(d,fk(d,i,k)) and (d==0 or (pa(d,fk(d,i,fn(d,i)-1-k))==pa(d,fk(d,i,k)) and pc(d,fk(d,i,fn(d,i)-1-k))==-pc(d,fk(d,i,k)) and fc(d,i,fn(d,i)-1-k)==(-1)**fp(d,i)*fc(d,i,k))) for d in range(3) for i in range(NF) for k in range(fn(d,i)))
def tt(u:Nat,s:Nat)->Real:
    return 0 if s<4 else kt(u,(s-4)%28)
def tc(d:Nat,s:Nat,e:Nat)->Real:
    return nuc((s-4)//28,d) if d==0 or e==0 else -nuc((s-4)//28,d)
@table(2,60)
def co(u:Nat,s:Nat)->Real:
    return (-L0 if u==0 else 0) if s==0 else (-(0.99997 if u==0 else 1.000045)/2 if s<4 else -(2+2*real((s-4)//28))*kw(u,(s-4)%28))
def g4(f:Nat,g:Nat,a:Real,x:Real,b:Real,y:Real,s:Real,z:Real,t:Real,w:Real)->Real:
    p=a+b+s+t
    P=(a*x+b*y+s*z+t*w)/p
    return sqrt(pi/p)*exp(p*P**2-(a*x**2+b*y**2+s*z**2+t*w**2))*((4*a**2*((P-x)**2+1/(2*p))-2*a if f==1 else 1)*(4*b**2*((P-y)**2+1/(2*p))-2*b if g==1 else 1)+(8*a**2*b**2*(1/p**2+4*(P-x)*(P-y)/p) if f==1 and g==1 else 0))
def prim(u:Nat,d:Nat,k:Nat,l:Nat,s:Nat,t:Nat)->Real:
    n=1 if d==0 else 2
    return sum(g4(1 if s==d+1 else 0,1 if t==d+1 else 0,pa(d,k),pc(d,k),pa(d,l),pc(d,l),tt(u,s),tc(d,s,e),tt(u,t),tc(d,t,f)) for e in range(n) for f in range(n))/real(n)**2
def ts(r:Nat)->Nat: ...
def tu(r:Nat)->Nat: ...
def tr(s:Nat,t:Nat)->Nat:
    return s*(s+1)//2+t
assert all(ts(tr(s,t))==s and tu(tr(s,t))==t for s in range(300) for t in range(s+1))
def sz(d:Nat,i:Nat)->Nat: ...
@table(3,NP,NP,3)
def wA(d:Nat,k:Nat,l:Nat,n:Nat)->Real:
    return pa(d,k)*pc(d,k)**n+pa(d,l)*pc(d,l)**n
@table(3,1830,2,2,3)
def wB(d:Nat,r:Nat,e:Nat,f:Nat,n:Nat)->Real:
    return tt(0,ts(r))*tc(d,ts(r),e)**n+tt(0,tu(r))*tc(d,tu(r),f)**n
def O0f(d:Nat,k:Nat,l:Nat,r:Nat)->Real:
    n=1 if d==0 else 2
    p=wA(d,k,l,0)+wB(d,r,0,0,0)
    return prim(0,d,k,l,ts(r),tu(r)) if ts(r)==d+1 or tu(r)==d+1 else sqrt(pi/p)*sum(exp((wA(d,k,l,1)+wB(d,r,e,f,1))**2/p-(wA(d,k,l,2)+wB(d,r,e,f,2))) for e in range(n) for f in range(n))/real(n)**2
def Oar(d:Nat,r:Nat,k:Nat,l:Nat)->Real:
    return O0f(d,k,l,r)
@table(1830,sz(0,0),sz(0,0))
def Oat0(r:Nat,k:Nat,l:Nat)->Real:
    return Oar(0,r,k,l)
@table(1830,sz(1,0),sz(1,0))
def Oat1(r:Nat,k:Nat,l:Nat)->Real:
    return Oar(1,r,k,l)
@table(1830,sz(2,0),sz(2,0))
def Oat2(r:Nat,k:Nat,l:Nat)->Real:
    return Oar(2,r,k,l)
def Oa(d:Nat,r:Nat,k:Nat,l:Nat)->Real:
    return Oat0(r,k,l) if d==0 else Oat1(r,k,l) if d==1 else Oat2(r,k,l) if d==2 else Oar(d,r,k,l)
def Obr(d:Nat,r:Nat,j:Nat,k:Nat)->Real:
    return sum(fc(d,j,l)*Oa(d,r,k,fk(d,j,l)) for l in range(fn(d,j)))
@table(1830,sz(0,1),sz(0,0))
def Obt0(r:Nat,j:Nat,k:Nat)->Real:
    return Obr(0,r,j,k)
@table(1830,sz(1,1),sz(1,0))
def Obt1(r:Nat,j:Nat,k:Nat)->Real:
    return Obr(1,r,j,k)
@table(1830,sz(2,1),sz(2,0))
def Obt2(r:Nat,j:Nat,k:Nat)->Real:
    return Obr(2,r,j,k)
def Ob(d:Nat,r:Nat,j:Nat,k:Nat)->Real:
    return Obt0(r,j,k) if d==0 else Obt1(r,j,k) if d==1 else Obt2(r,j,k) if d==2 else Obr(d,r,j,k)
def O2f(d:Nat,i:Nat,j:Nat,r:Nat)->Real:
    return sum(fc(d,i,k)*Ob(d,r,j,fk(d,i,k)) for k in range(fn(d,i)))
def O0(d:Nat,k:Nat,l:Nat,r:Nat)->Real:
    return prim(0,d,k,l,ts(r),tu(r))
def O2r(d:Nat,i:Nat,j:Nat,r:Nat)->Real:
    return sum(fc(d,i,k)*sum(fc(d,j,l)*O0(d,fk(d,i,k),fk(d,j,l),r) for l in range(fn(d,j))) for k in range(fn(d,i)))
@table(sz(0,1),sz(0,1),1830)
def O2t0(i:Nat,j:Nat,r:Nat)->Real:
    return O2f(0,i,j,r)
@table(sz(1,1),sz(1,1),1830)
def O2t1(i:Nat,j:Nat,r:Nat)->Real:
    return O2f(1,i,j,r)
@table(sz(2,1),sz(2,1),1830)
def O2t2(i:Nat,j:Nat,r:Nat)->Real:
    return O2f(2,i,j,r)
def O2(d:Nat,i:Nat,j:Nat,r:Nat)->Real:
    return O2t0(i,j,r) if d==0 else O2t1(i,j,r) if d==1 else O2t2(i,j,r) if d==2 else O2r(d,i,j,r)
def OPr(d:Nat,u:Nat,k:Nat,l:Nat,s:Nat)->Real:
    return prim(u,d,k,l,s,0)
@table(2,sz(0,0),sz(0,0),60)
def OPt0(u:Nat,k:Nat,l:Nat,s:Nat)->Real:
    return OPr(0,u,k,l,s)
@table(2,sz(1,0),sz(1,0),60)
def OPt1(u:Nat,k:Nat,l:Nat,s:Nat)->Real:
    return OPr(1,u,k,l,s)
@table(2,sz(2,0),sz(2,0),60)
def OPt2(u:Nat,k:Nat,l:Nat,s:Nat)->Real:
    return OPr(2,u,k,l,s)
def OP(d:Nat,u:Nat,k:Nat,l:Nat,s:Nat)->Real:
    return OPt0(u,k,l,s) if d==0 else OPt1(u,k,l,s) if d==1 else OPt2(u,k,l,s) if d==2 else OPr(d,u,k,l,s)
def OAr(d:Nat,u:Nat,i:Nat,j:Nat,s:Nat)->Real:
    return sum(fc(d,i,k)*sum(fc(d,j,l)*OP(d,u,fk(d,i,k),fk(d,j,l),s) for l in range(fn(d,j))) for k in range(fn(d,i)))
@table(2,sz(0,1)+30,sz(0,1)+30,60)
def OAt0(u:Nat,i:Nat,j:Nat,s:Nat)->Real:
    return OAr(0,u,i,j,s)
@table(2,sz(1,1)+30,sz(1,1)+30,60)
def OAt1(u:Nat,i:Nat,j:Nat,s:Nat)->Real:
    return OAr(1,u,i,j,s)
@table(2,sz(2,1)+30,sz(2,1)+30,60)
def OAt2(u:Nat,i:Nat,j:Nat,s:Nat)->Real:
    return OAr(2,u,i,j,s)
def OA(d:Nat,u:Nat,i:Nat,j:Nat,s:Nat)->Real:
    return OAt0(u,i,j,s) if d==0 else OAt1(u,i,j,s) if d==1 else OAt2(u,i,j,s) if d==2 else OAr(d,u,i,j,s)
# ---- product bases: 0 lower, 1 upper, 2+b auxiliary
def na(u:Nat)->Nat: ...
def ab(u:Nat,i:Nat)->Nat: ...
def ai(u:Nat,i:Nat,d:Nat)->Nat: ...
assert all(ab(u,i)<4 and fp(1,ai(u,i,1))==ab(u,i)%2 and fp(2,ai(u,i,2))==ab(u,i)//2 and all(ai(u,i,d)<NF for d in range(3)) for u in range(6) for i in range(na(u)))
assert all(na(b+2)==NX and all(ab(b+2,i)==b for i in range(NX)) for b in range(4))
def OB(k:Nat,u:Nat,i:Nat,v:Nat,j:Nat,s:Nat)->Real:
    return OA(0,k,ai(u,i,0),ai(v,j,0),s)*OA(1,k,ai(u,i,1),ai(v,j,1),s)*OA(2,k,ai(u,i,2),ai(v,j,2),s)
def H1(k:Nat,u:Nat,i:Nat,v:Nat,j:Nat)->Real:
    return sum(co(k,s)*OB(k,u,i,v,j,s) for s in range(60))
# ---- orbitals
def no(u:Nat)->Nat: ...
def ob(u:Nat,a:Nat)->Nat: ...
def oc(u:Nat,a:Nat,i:Nat)->Real: ...
@table(2,M,M)
def S1(u:Nat,b:Nat,i:Nat)->Real:
    return sum(oc(u,b,j)*(OB(0,u,i,u,j,0) if ab(u,i)==ab(u,j) else 0) for j in range(na(u)))
@table(2,M,M)
def LL(u:Nat,a:Nat,b:Nat)->Real:
    return sum(oc(u,a,i)*S1(u,b,i) for i in range(na(u)))-sum(LL(u,k,a)/LL(u,k,k)*LL(u,k,b) for k in range(a))
@table(2,M,M)
def UU(u:Nat,a:Nat,i:Nat)->Real:
    return oc(u,a,i)-sum(LL(u,k,a)/LL(u,k,k)*UU(u,k,i) for k in range(a))
@table(2,M,M)
def TT(u:Nat,a:Nat,i:Nat)->Real:
    return UU(u,a,i)/sqrt(LL(u,a,a))
assert no(0)==M and M<=MC and M<=300 and all(0<LL(u,a,a) and ob(u,a)<4 and all(ab(u,i)==ob(u,a) or TT(u,a,i)==0 for i in range(na(u))) for u in range(2) for a in range(no(u)))
# ---- one-electron operator inequality
def AA(a:Nat)->Real: ...
def xc(a:Nat,i:Nat)->Real: ...
de=L0-La
@table(60,60)
def cc(s:Nat,t:Nat)->Real:
    return tri(s,t)*co(0,s)*co(0,t)
@table(4,NX,NX)
def H2(b:Nat,i:Nat,j:Nat)->Real:
    i0=ai(b+2,i,0)
    i1=ai(b+2,i,1)
    i2=ai(b+2,i,2)
    j0=ai(b+2,j,0)
    j1=ai(b+2,j,1)
    j2=ai(b+2,j,2)
    return sum(sum(cc(s,t)*(O2(0,i0,j0,tr(s,t))*O2(1,i1,j1,tr(s,t))*O2(2,i2,j2,tr(s,t))) for t in range(s+1)) for s in range(60))
@table(4,NX,NX)
def KK(b:Nat,i:Nat,j:Nat)->Real:
    return H1(0,b+2,i,b+2,j)+(H2(b,i,j)+H2(b,j,i))/2/de
@table(4,NX,M)
def HP(b:Nat,i:Nat,j:Nat)->Real:
    return H1(0,b+2,i,0,j)
@table(MC,NX)
def KX(a:Nat,i:Nat)->Real:
    return sum(xc(a,j)*KK(ob(0,a),i,j) for j in range(NX))-2/de*(sum(TT(0,a,j)*HP(ob(0,a),i,j) for j in range(na(0))) if a<M else 0)
assert all(ob(0,a)<4 and AA(a)!=0 for a in range(MC)) and sum(bm(1,b) for b in range(4))<=sum(1 if AA(a)<0 else 0 for a in range(MC))
assert psd(MC,lambda a,b:dl(a,b,1/AA(a)-(1/de if a<M else 0))-(sum(xc(a,i)*KX(b,i) for i in range(NX)) if ob(0,a)==ob(0,b) else 0))
# ---- pairs: lists 0, 1 of basis functions and 2, 3 of orbitals
def pn(u:Nat,B:Nat)->Nat: ...
def pI(u:Nat,B:Nat,p:Nat)->Nat: ...
def pJ(u:Nat,B:Nat,p:Nat)->Nat: ...
def px(u:Nat,i:Nat,j:Nat)->Nat: ...
def ln(u:Nat)->Nat:
    return na(u) if u<2 else no(u-2)
def lb(u:Nat,i:Nat,j:Nat)->Nat:
    return xo(ab(u,i),ab(u,j)) if u<2 else xo(ob(u-2,i),ob(u-2,j))
assert all(pI(u,B,p)<ln(u) and pJ(u,B,p)<pI(u,B,p) and lb(u,pI(u,B,p),pJ(u,B,p))==B and px(u,pI(u,B,p),pJ(u,B,p))==p for u in range(4) for B in range(4) for p in range(pn(u,B)))
assert all(px(u,i,j)<pn(u,lb(u,i,j)) and pI(u,lb(u,i,j),px(u,i,j))==i and pJ(u,lb(u,i,j),px(u,i,j))==j for u in range(4) for i in range(ln(u)) for j in range(i))
# ---- two-electron integrals
def e0(u:Nat,d:Nat)->Nat: ...
assert all(e0(u,d)<=ai(u,i,d) for u in range(2) for i in range(na(u)) for d in range(3)) and NF<=300 and all(fk(d,i,k)<300 for d in range(3) for i in range(NF) for k in range(fn(d,i)))
def ee(t:Real,a:Real,x:Real,b:Real,y:Real,c:Real,z:Real,e:Real,w:Real)->Real:
    D=(a+b)*(c+e)+t*(a+b+c+e)
    m=a*x+b*y
    n=c*z+e*w
    return pi/sqrt(D)*exp(((c+e+t)*m**2+2*t*m*n+(a+b+t)*n**2)/D-(a*x**2+b*y**2+c*z**2+e*w**2))
def sx(i:Nat,j:Nat)->Nat:
    return tr(i,j) if j<=i else tr(j,i)
def E0r(u:Nat,d:Nat,i:Nat,j:Nat,r:Nat,t:Nat)->Real:
    return ee(kt(u+2,t),pa(d,i),pc(d,i),pa(d,j),pc(d,j),pa(d,ts(r)),pc(d,ts(r)),pa(d,tu(r)),pc(d,tu(r)))
@table(sz(0,2),sz(0,2),tr(sz(0,2),0),nk(0+2))
def E0t00(i:Nat,j:Nat,r:Nat,t:Nat)->Real:
    return E0r(0,0,i,j,r,t)
@table(sz(1,2),sz(1,2),tr(sz(1,2),0),nk(0+2))
def E0t01(i:Nat,j:Nat,r:Nat,t:Nat)->Real:
    return E0r(0,1,i,j,r,t)
@table(sz(2,2),sz(2,2),tr(sz(2,2),0),nk(0+2))
def E0t02(i:Nat,j:Nat,r:Nat,t:Nat)->Real:
    return E0r(0,2,i,j,r,t)
@table(sz(0,2),sz(0,2),tr(sz(0,2),0),nk(1+2))
def E0t10(i:Nat,j:Nat,r:Nat,t:Nat)->Real:
    return E0r(1,0,i,j,r,t)
@table(sz(1,2),sz(1,2),tr(sz(1,2),0),nk(1+2))
def E0t11(i:Nat,j:Nat,r:Nat,t:Nat)->Real:
    return E0r(1,1,i,j,r,t)
@table(sz(2,2),sz(2,2),tr(sz(2,2),0),nk(1+2))
def E0t12(i:Nat,j:Nat,r:Nat,t:Nat)->Real:
    return E0r(1,2,i,j,r,t)
def E0(u:Nat,d:Nat,i:Nat,j:Nat,r:Nat,t:Nat)->Real:
    return E0t00(i,j,r,t) if u==0 and d==0 else E0t01(i,j,r,t) if u==0 and d==1 else E0t02(i,j,r,t) if u==0 and d==2 else E0t10(i,j,r,t) if u==1 and d==0 else E0t11(i,j,r,t) if u==1 and d==1 else E0t12(i,j,r,t) if u==1 and d==2 else E0r(u,d,i,j,r,t)
def E1r(u:Nat,d:Nat,i:Nat,j:Nat,r:Nat,t:Nat)->Real:
    return sum(fc(d,e0(u,d)+i,k)*E0(u,d,fk(d,e0(u,d)+i,k),j,r,t) for k in range(fn(d,e0(u,d)+i)))
@table(34-4*0,sz(0,2),tr(sz(0,2),0),nk(0+2))
def E1t00(i:Nat,j:Nat,r:Nat,t:Nat)->Real:
    return E1r(0,0,i,j,r,t)
@table(34-4*0,sz(1,2),tr(sz(1,2),0),nk(0+2))
def E1t01(i:Nat,j:Nat,r:Nat,t:Nat)->Real:
    return E1r(0,1,i,j,r,t)
@table(34-4*0,sz(2,2),tr(sz(2,2),0),nk(0+2))
def E1t02(i:Nat,j:Nat,r:Nat,t:Nat)->Real:
    return E1r(0,2,i,j,r,t)
@table(34-4*1,sz(0,2),tr(sz(0,2),0),nk(1+2))
def E1t10(i:Nat,j:Nat,r:Nat,t:Nat)->Real:
    return E1r(1,0,i,j,r,t)
@table(34-4*1,sz(1,2),tr(sz(1,2),0),nk(1+2))
def E1t11(i:Nat,j:Nat,r:Nat,t:Nat)->Real:
    return E1r(1,1,i,j,r,t)
@table(34-4*1,sz(2,2),tr(sz(2,2),0),nk(1+2))
def E1t12(i:Nat,j:Nat,r:Nat,t:Nat)->Real:
    return E1r(1,2,i,j,r,t)
def E1(u:Nat,d:Nat,i:Nat,j:Nat,r:Nat,t:Nat)->Real:
    return E1t00(i,j,r,t) if u==0 and d==0 else E1t01(i,j,r,t) if u==0 and d==1 else E1t02(i,j,r,t) if u==0 and d==2 else E1t10(i,j,r,t) if u==1 and d==0 else E1t11(i,j,r,t) if u==1 and d==1 else E1t12(i,j,r,t) if u==1 and d==2 else E1r(u,d,i,j,r,t)
def E2r(u:Nat,d:Nat,q:Nat,r:Nat,t:Nat)->Real:
    return sum(fc(d,e0(u,d)+tu(q),k)*E1(u,d,ts(q),fk(d,e0(u,d)+tu(q),k),r,t) for k in range(fn(d,e0(u,d)+tu(q))))
@table(tr(34-4*0,0),tr(sz(0,2),0),nk(0+2))
def E2t00(q:Nat,r:Nat,t:Nat)->Real:
    return E2r(0,0,q,r,t)
@table(tr(34-4*0,0),tr(sz(1,2),0),nk(0+2))
def E2t01(q:Nat,r:Nat,t:Nat)->Real:
    return E2r(0,1,q,r,t)
@table(tr(34-4*0,0),tr(sz(2,2),0),nk(0+2))
def E2t02(q:Nat,r:Nat,t:Nat)->Real:
    return E2r(0,2,q,r,t)
@table(tr(34-4*1,0),tr(sz(0,2),0),nk(1+2))
def E2t10(q:Nat,r:Nat,t:Nat)->Real:
    return E2r(1,0,q,r,t)
@table(tr(34-4*1,0),tr(sz(1,2),0),nk(1+2))
def E2t11(q:Nat,r:Nat,t:Nat)->Real:
    return E2r(1,1,q,r,t)
@table(tr(34-4*1,0),tr(sz(2,2),0),nk(1+2))
def E2t12(q:Nat,r:Nat,t:Nat)->Real:
    return E2r(1,2,q,r,t)
def E2(u:Nat,d:Nat,q:Nat,r:Nat,t:Nat)->Real:
    return E2t00(q,r,t) if u==0 and d==0 else E2t01(q,r,t) if u==0 and d==1 else E2t02(q,r,t) if u==0 and d==2 else E2t10(q,r,t) if u==1 and d==0 else E2t11(q,r,t) if u==1 and d==1 else E2t12(q,r,t) if u==1 and d==2 else E2r(u,d,q,r,t)
def E3r(u:Nat,d:Nat,q:Nat,i:Nat,j:Nat,t:Nat)->Real:
    return sum(fc(d,e0(u,d)+i,k)*E2(u,d,q,sx(fk(d,e0(u,d)+i,k),j),t) for k in range(fn(d,e0(u,d)+i)))
@table(tr(34-4*0,0),34-4*0,sz(0,2),nk(0+2))
def E3t00(q:Nat,i:Nat,j:Nat,t:Nat)->Real:
    return E3r(0,0,q,i,j,t)
@table(tr(34-4*0,0),34-4*0,sz(1,2),nk(0+2))
def E3t01(q:Nat,i:Nat,j:Nat,t:Nat)->Real:
    return E3r(0,1,q,i,j,t)
@table(tr(34-4*0,0),34-4*0,sz(2,2),nk(0+2))
def E3t02(q:Nat,i:Nat,j:Nat,t:Nat)->Real:
    return E3r(0,2,q,i,j,t)
@table(tr(34-4*1,0),34-4*1,sz(0,2),nk(1+2))
def E3t10(q:Nat,i:Nat,j:Nat,t:Nat)->Real:
    return E3r(1,0,q,i,j,t)
@table(tr(34-4*1,0),34-4*1,sz(1,2),nk(1+2))
def E3t11(q:Nat,i:Nat,j:Nat,t:Nat)->Real:
    return E3r(1,1,q,i,j,t)
@table(tr(34-4*1,0),34-4*1,sz(2,2),nk(1+2))
def E3t12(q:Nat,i:Nat,j:Nat,t:Nat)->Real:
    return E3r(1,2,q,i,j,t)
def E3(u:Nat,d:Nat,q:Nat,i:Nat,j:Nat,t:Nat)->Real:
    return E3t00(q,i,j,t) if u==0 and d==0 else E3t01(q,i,j,t) if u==0 and d==1 else E3t02(q,i,j,t) if u==0 and d==2 else E3t10(q,i,j,t) if u==1 and d==0 else E3t11(q,i,j,t) if u==1 and d==1 else E3t12(q,i,j,t) if u==1 and d==2 else E3r(u,d,q,i,j,t)
def E4r(u:Nat,d:Nat,q:Nat,r:Nat,t:Nat)->Real:
    return sum(fc(d,e0(u,d)+tu(r),k)*E3(u,d,q,ts(r),fk(d,e0(u,d)+tu(r),k),t) for k in range(fn(d,e0(u,d)+tu(r))))
@table(tr(34-4*0,0),tr(34-4*0,0),nk(0+2))
def E4t00(q:Nat,r:Nat,t:Nat)->Real:
    return E4r(0,0,q,r,t)
@table(tr(34-4*0,0),tr(34-4*0,0),nk(0+2))
def E4t01(q:Nat,r:Nat,t:Nat)->Real:
    return E4r(0,1,q,r,t)
@table(tr(34-4*0,0),tr(34-4*0,0),nk(0+2))
def E4t02(q:Nat,r:Nat,t:Nat)->Real:
    return E4r(0,2,q,r,t)
@table(tr(34-4*1,0),tr(34-4*1,0),nk(1+2))
def E4t10(q:Nat,r:Nat,t:Nat)->Real:
    return E4r(1,0,q,r,t)
@table(tr(34-4*1,0),tr(34-4*1,0),nk(1+2))
def E4t11(q:Nat,r:Nat,t:Nat)->Real:
    return E4r(1,1,q,r,t)
@table(tr(34-4*1,0),tr(34-4*1,0),nk(1+2))
def E4t12(q:Nat,r:Nat,t:Nat)->Real:
    return E4r(1,2,q,r,t)
def E4(u:Nat,d:Nat,q:Nat,r:Nat,t:Nat)->Real:
    return E4t00(q,r,t) if u==0 and d==0 else E4t01(q,r,t) if u==0 and d==1 else E4t02(q,r,t) if u==0 and d==2 else E4t10(q,r,t) if u==1 and d==0 else E4t11(q,r,t) if u==1 and d==1 else E4t12(q,r,t) if u==1 and d==2 else E4r(u,d,q,r,t)
def exr(u:Nat,d:Nat,i:Nat,j:Nat)->Nat:
    return sx(ai(u,i,d)-e0(u,d),ai(u,j,d)-e0(u,d))
@table(3,na(0),na(0))
def ext0(d:Nat,i:Nat,j:Nat)->Nat:
    return exr(0,d,i,j)
@table(3,na(1),na(1))
def ext1(d:Nat,i:Nat,j:Nat)->Nat:
    return exr(1,d,i,j)
def ex(u:Nat,d:Nat,i:Nat,j:Nat)->Nat:
    return ext0(d,i,j) if u==0 else ext1(d,i,j) if u==1 else exr(u,d,i,j)
def ER(u:Nat,i:Nat,j:Nat,k:Nat,l:Nat)->Real:
    a=ex(u,0,i,k)
    b=ex(u,0,j,l)
    c=ex(u,1,i,k)
    d=ex(u,1,j,l)
    e=ex(u,2,i,k)
    f=ex(u,2,j,l)
    return sum(kw(u+2,t)*(E4(u,0,a,b,t)*E4(u,1,c,d,t)*E4(u,2,e,f,t)) for t in range(nk(u+2)))
def RR(u:Nat,B:Nat,p:Nat,q:Nat)->Real:
    return tri(p,q)*(ER(u,pI(u,B,p),pJ(u,B,p),pI(u,B,q),pJ(u,B,q))-ER(u,pI(u,B,p),pJ(u,B,p),pJ(u,B,q),pI(u,B,q)))
# the triangle q<=p is folded into a rectangle
def RTr(u:Nat,B:Nat,p:Nat,q:Nat)->Real:
    return RR(u,B,p,q) if q<=p else RR(u,B,pn(u,B)-1-p,pn(u,B)-q)
@table(pn(0,0)//2+1,pn(0,0)+1)
def RTt00(p:Nat,q:Nat)->Real:
    return RTr(0,0,p,q)
@table(pn(0,1)//2+1,pn(0,1)+1)
def RTt01(p:Nat,q:Nat)->Real:
    return RTr(0,1,p,q)
@table(pn(0,2)//2+1,pn(0,2)+1)
def RTt02(p:Nat,q:Nat)->Real:
    return RTr(0,2,p,q)
@table(pn(0,3)//2+1,pn(0,3)+1)
def RTt03(p:Nat,q:Nat)->Real:
    return RTr(0,3,p,q)
@table(pn(1,0)//2+1,pn(1,0)+1)
def RTt10(p:Nat,q:Nat)->Real:
    return RTr(1,0,p,q)
@table(pn(1,1)//2+1,pn(1,1)+1)
def RTt11(p:Nat,q:Nat)->Real:
    return RTr(1,1,p,q)
@table(pn(1,2)//2+1,pn(1,2)+1)
def RTt12(p:Nat,q:Nat)->Real:
    return RTr(1,2,p,q)
@table(pn(1,3)//2+1,pn(1,3)+1)
def RTt13(p:Nat,q:Nat)->Real:
    return RTr(1,3,p,q)
def RT(u:Nat,B:Nat,p:Nat,q:Nat)->Real:
    return RTt00(p,q) if u==0 and B==0 else RTt01(p,q) if u==0 and B==1 else RTt02(p,q) if u==0 and B==2 else RTt03(p,q) if u==0 and B==3 else RTt10(p,q) if u==1 and B==0 else RTt11(p,q) if u==1 and B==1 else RTt12(p,q) if u==1 and B==2 else RTt13(p,q) if u==1 and B==3 else RTr(u,B,p,q)
# ---- pair functions
NG=npar(12)
def gg(B:Nat,p:Nat,n:Nat)->Real: ...
def nd(B:Nat)->Nat: ...
def sd(B:Nat,p:Nat)->Real: ...
def cd(i:Nat)->Real: ...
def bino(a:Nat,k:Nat)->Nat: ...
def gt(a:Nat,b:Nat)->Nat:
    return 1 if b<a else 0
def rk(a:Nat,b:Nat,c:Nat,d:Nat)->Nat:
    return bino(a,gt(a,b)+gt(a,c)+gt(a,d))
def cu(a:Nat,b:Nat,c:Nat,d:Nat)->Real:
    return 0 if a==b or a==c or a==d or b==c or b==d or c==d else (1 if (gt(a,b)+gt(a,c)+gt(a,d)+gt(b,c)+gt(b,d)+gt(c,d))%2==0 else -1)*cd(rk(a,b,c,d)+rk(b,a,c,d)+rk(c,a,b,d)+rk(d,a,b,c))
def gn(u:Nat,B:Nat)->Nat:
    return NG+nd(B) if u==0 else pn(3,xo(1,B))
def GGr(u:Nat,B:Nat,n:Nat,p:Nat)->Real:
    return (gg(B,p,n) if n<NG else dl(n-NG,p,sd(B,n-NG))) if u==0 else cu(pI(3,B,p),pJ(3,B,p),pI(3,xo(1,B),n),pJ(3,xo(1,B),n))
@table(gn(0,0),pn(0+2,0))
def GGt00(n:Nat,p:Nat)->Real:
    return GGr(0,0,n,p)
@table(gn(0,1),pn(0+2,1))
def GGt01(n:Nat,p:Nat)->Real:
    return GGr(0,1,n,p)
@table(gn(0,2),pn(0+2,2))
def GGt02(n:Nat,p:Nat)->Real:
    return GGr(0,2,n,p)
@table(gn(0,3),pn(0+2,3))
def GGt03(n:Nat,p:Nat)->Real:
    return GGr(0,3,n,p)
@table(gn(1,0),pn(1+2,0))
def GGt10(n:Nat,p:Nat)->Real:
    return GGr(1,0,n,p)
@table(gn(1,1),pn(1+2,1))
def GGt11(n:Nat,p:Nat)->Real:
    return GGr(1,1,n,p)
@table(gn(1,2),pn(1+2,2))
def GGt12(n:Nat,p:Nat)->Real:
    return GGr(1,2,n,p)
@table(gn(1,3),pn(1+2,3))
def GGt13(n:Nat,p:Nat)->Real:
    return GGr(1,3,n,p)
def GG(u:Nat,B:Nat,n:Nat,p:Nat)->Real:
    return GGt00(n,p) if u==0 and B==0 else GGt01(n,p) if u==0 and B==1 else GGt02(n,p) if u==0 and B==2 else GGt03(n,p) if u==0 and B==3 else GGt10(n,p) if u==1 and B==0 else GGt11(n,p) if u==1 and B==1 else GGt12(n,p) if u==1 and B==2 else GGt13(n,p) if u==1 and B==3 else GGr(u,B,n,p)
def GM(u:Nat,B:Nat,n:Nat,a:Nat,b:Nat)->Real:
    return (GG(u,B,n,px(u+2,a,b)) if b<a else (-GG(u,B,n,px(u+2,b,a)) if a<b else 0)) if lb(u+2,a,b)==B else 0
def G1r(u:Nat,B:Nat,n:Nat,j:Nat,a:Nat)->Real:
    return sum(GM(u,B,n,a,b)*TT(u,b,j) for b in range(no(u))) if xo(ob(u,a),ab(u,j))==B else 0
@table(gn(0,0),na(0),no(0))
def G1t00(n:Nat,j:Nat,a:Nat)->Real:
    return G1r(0,0,n,j,a)
@table(gn(0,1),na(0),no(0))
def G1t01(n:Nat,j:Nat,a:Nat)->Real:
    return G1r(0,1,n,j,a)
@table(gn(0,2),na(0),no(0))
def G1t02(n:Nat,j:Nat,a:Nat)->Real:
    return G1r(0,2,n,j,a)
@table(gn(0,3),na(0),no(0))
def G1t03(n:Nat,j:Nat,a:Nat)->Real:
    return G1r(0,3,n,j,a)
@table(gn(1,0),na(1),no(1))
def G1t10(n:Nat,j:Nat,a:Nat)->Real:
    return G1r(1,0,n,j,a)
@table(gn(1,1),na(1),no(1))
def G1t11(n:Nat,j:Nat,a:Nat)->Real:
    return G1r(1,1,n,j,a)
@table(gn(1,2),na(1),no(1))
def G1t12(n:Nat,j:Nat,a:Nat)->Real:
    return G1r(1,2,n,j,a)
@table(gn(1,3),na(1),no(1))
def G1t13(n:Nat,j:Nat,a:Nat)->Real:
    return G1r(1,3,n,j,a)
def G1(u:Nat,B:Nat,n:Nat,j:Nat,a:Nat)->Real:
    return G1t00(n,j,a) if u==0 and B==0 else G1t01(n,j,a) if u==0 and B==1 else G1t02(n,j,a) if u==0 and B==2 else G1t03(n,j,a) if u==0 and B==3 else G1t10(n,j,a) if u==1 and B==0 else G1t11(n,j,a) if u==1 and B==1 else G1t12(n,j,a) if u==1 and B==2 else G1t13(n,j,a) if u==1 and B==3 else G1r(u,B,n,j,a)
def G2r(u:Nat,B:Nat,n:Nat,p:Nat)->Real:
    return sum(TT(u,a,pI(u,B,p))*G1(u,B,n,pJ(u,B,p),a) for a in range(no(u)))
@table(gn(0,0),pn(0,0))
def G2t00(n:Nat,p:Nat)->Real:
    return G2r(0,0,n,p)
@table(gn(0,1),pn(0,1))
def G2t01(n:Nat,p:Nat)->Real:
    return G2r(0,1,n,p)
@table(gn(0,2),pn(0,2))
def G2t02(n:Nat,p:Nat)->Real:
    return G2r(0,2,n,p)
@table(gn(0,3),pn(0,3))
def G2t03(n:Nat,p:Nat)->Real:
    return G2r(0,3,n,p)
@table(gn(1,0),pn(1,0))
def G2t10(n:Nat,p:Nat)->Real:
    return G2r(1,0,n,p)
@table(gn(1,1),pn(1,1))
def G2t11(n:Nat,p:Nat)->Real:
    return G2r(1,1,n,p)
@table(gn(1,2),pn(1,2))
def G2t12(n:Nat,p:Nat)->Real:
    return G2r(1,2,n,p)
@table(gn(1,3),pn(1,3))
def G2t13(n:Nat,p:Nat)->Real:
    return G2r(1,3,n,p)
def G2(u:Nat,B:Nat,n:Nat,p:Nat)->Real:
    return G2t00(n,p) if u==0 and B==0 else G2t01(n,p) if u==0 and B==1 else G2t02(n,p) if u==0 and B==2 else G2t03(n,p) if u==0 and B==3 else G2t10(n,p) if u==1 and B==0 else G2t11(n,p) if u==1 and B==1 else G2t12(n,p) if u==1 and B==2 else G2t13(n,p) if u==1 and B==3 else G2r(u,B,n,p)
def G3r(u:Nat,B:Nat,p:Nat,n:Nat)->Real:
    N=pn(u,B)
    return sum(RT(u,B,p,q)*G2(u,B,n,q) for q in range(p+1)) if p<=N//2 else sum(RT(u,B,N-1-p,N-q)*G2(u,B,n,q) for q in range(p+1))
@table(pn(0,0),gn(0,0))
def G3t00(p:Nat,n:Nat)->Real:
    return G3r(0,0,p,n)
@table(pn(0,1),gn(0,1))
def G3t01(p:Nat,n:Nat)->Real:
    return G3r(0,1,p,n)
@table(pn(0,2),gn(0,2))
def G3t02(p:Nat,n:Nat)->Real:
    return G3r(0,2,p,n)
@table(pn(0,3),gn(0,3))
def G3t03(p:Nat,n:Nat)->Real:
    return G3r(0,3,p,n)
@table(pn(1,0),gn(1,0))
def G3t10(p:Nat,n:Nat)->Real:
    return G3r(1,0,p,n)
@table(pn(1,1),gn(1,1))
def G3t11(p:Nat,n:Nat)->Real:
    return G3r(1,1,p,n)
@table(pn(1,2),gn(1,2))
def G3t12(p:Nat,n:Nat)->Real:
    return G3r(1,2,p,n)
@table(pn(1,3),gn(1,3))
def G3t13(p:Nat,n:Nat)->Real:
    return G3r(1,3,p,n)
def G3(u:Nat,B:Nat,p:Nat,n:Nat)->Real:
    return G3t00(p,n) if u==0 and B==0 else G3t01(p,n) if u==0 and B==1 else G3t02(p,n) if u==0 and B==2 else G3t03(p,n) if u==0 and B==3 else G3t10(p,n) if u==1 and B==0 else G3t11(p,n) if u==1 and B==1 else G3t12(p,n) if u==1 and B==2 else G3t13(p,n) if u==1 and B==3 else G3r(u,B,p,n)
def Gram(u:Nat,B:Nat,n:Nat,m:Nat)->Real:
    return sum(G2(u,B,n,p)*G3(u,B,p,m) for p in range(pn(u,B)))
assert all(nd(B)<=pn(2,B) and psd(gn(0,B),lambda n,m:dl(n,m,1)-Gram(0,B,n,m)) for B in range(4))
# ---- upper bound
@table(MU,na(1))
def HA(a:Nat,j:Nat)->Real:
    return sum(TT(1,a,i)*H1(1,1,i,1,j) for i in range(na(1)))
@table(MU,MU)
def HU(a:Nat,b:Nat)->Real:
    return 4*sum(TT(1,b,j)*HA(a,j) for j in range(na(1)))-dl(a,b,EU)
def U1(b:Nat,c:Nat,d:Nat)->Real:
    @table(MU)
    def v(a:Nat)->Real:
        return cu(a,b,c,d)
    return sum(v(a)*sum(v(e)*HU(a,e) for e in range(MU)) for a in range(MU))
assert no(1)==MU and 0<cu(npar(13),npar(14),npar(15),npar(16))**2 and all(npar(13+i)<MU for i in range(4))
assert all(cu(b,a,c,d)==-cu(a,b,c,d) and cu(a,c,b,d)==-cu(a,b,c,d) and cu(a,b,d,c)==-cu(a,b,c,d) and (lb(3,a,b)==xo(1,lb(3,c,d)) or cu(a,b,c,d)==0) for a in range(MU) for b in range(MU) for c in range(MU) for d in range(MU))
assert show(sum(U1(b,c,d) for b in range(MU) for c in range(MU) for d in range(MU))+24*sum(Gram(1,B,n,n) for B in range(4) for n in range(gn(1,B))))<=0
# ---- four-electron certificate
@table(M+1)
def eo(a:Nat)->Real:
    return La-EL/4+(AA(a) if a<M else 0)
def D0(a:Nat,b:Nat)->Real:
    return sd(lb(2,a,b),px(2,a,b))**2 if a<M and b<a and px(2,a,b)<nd(lb(2,a,b)) else 0
@table(M+1,M+1)
def hh(a:Nat,b:Nat)->Real:
    return (eo(a)+eo(b))/3+D0(a,b)+D0(b,a)
def dg(a:Nat,b:Nat,c:Nat,d:Nat)->Real:
    return hh(a,b)+hh(a,c)+hh(a,d)+hh(b,c)+hh(b,d)+hh(c,d)
assert all((c==b and c<M) or (d==c and d<M) or 0<=dg(M,b,c,d) for b in range(M+1) for c in range(b+1) for d in range(c+1))
def nl(S:Nat)->Nat: ...
def lo(S:Nat,k:Nat,i:Nat)->Nat: ...
def sh(S:Nat,k:Nat)->Real: ...
def lT(S:Nat,k:Nat,j:Nat)->Real: ...
def lm(S:Nat,k:Nat)->Nat: ...
def vl(S:Nat,k:Nat,c:Nat,d:Nat)->Nat: ...
def vo(S:Nat,k:Nat,c:Nat,d:Nat)->Nat: ...
def vv(i:Nat)->Real: ...
def ZW(S:Nat,k:Nat,a:Nat,b:Nat,c:Nat,d:Nat)->Real:
    o=vo(S,k,c,d)
    B=lb(2,a,b)
    p=px(2,a,b)
    return sum(vv(o+n)*gg(B,p,n) for n in range(vl(S,k,c,d)))
def ZR(S:Nat,k:Nat,a:Nat,b:Nat,c:Nat,d:Nat)->Real:
    return sum(lT(S,k,j) if a==lo(S,j,0) and b==lo(S,j,1) and c==lo(S,j,2) and d==lo(S,j,3) else 0 for j in range(nl(S)))-(ZW(S,k,a,b,c,d)-ZW(S,k,a,c,b,d)+ZW(S,k,a,d,b,c)+ZW(S,k,b,c,a,d)-ZW(S,k,b,d,a,c)+ZW(S,k,c,d,a,b))
def dp(S:Nat,a:Nat,b:Nat,c:Nat,d:Nat)->Real:
    return dg(a,b,c,d)+sum(sh(S,j) if a==lo(S,j,0) and b==lo(S,j,1) and c==lo(S,j,2) and d==lo(S,j,3) else 0 for j in range(nl(S)))
def ZQ(S:Nat,k:Nat,l:Nat,a:Nat,b:Nat,c:Nat,d:Nat)->Real:
    z=ZR(S,k,a,b,c,d)
    return z*(z if k==l else ZR(S,l,a,b,c,d))/dp(S,a,b,c,d)
def ZV(S:Nat,k:Nat,c:Nat,d:Nat,n:Nat)->Real:
    return vv(vo(S,k,c,d)+n) if n<vl(S,k,c,d) else 0
assert all(all(lo(S,j,2)<lm(S,k) for j in range(nl(S))) and all(vl(S,k,c,d)<=NG and (c<lm(S,k) or vl(S,k,c,d)==0) for c in range(M) for d in range(c)) for S in range(2) for k in range(nl(S)))
assert all(lb(2,a,b)!=xo(S+1,lb(2,c,d)) or 0<dp(S,a,b,c,d) for S in range(2) for a in range(M) for b in range(a) for c in range(b) for d in range(c))
assert all(psd(nl(S),lambda i,j:sum(lT(S,k,i)*lT(S,k,j) for k in range(nl(S)))-dl(i,j,sh(S,i))) for S in range(2))
def ZA(S:Nat,k:Nat,l:Nat,a:Nat)->Real:
    return sum(ZQ(S,k,l,a,b,c,d) if lb(2,a,b)==xo(S+1,lb(2,c,d)) else 0 for b in range(a) for c in range(min(b,min(lm(S,k),lm(S,l)))) for d in range(c))
@table(2,78)
def zB(S:Nat,q:Nat)->Nat:
    return xo(S+1,lb(2,ts(q),tu(q)))
def zOr(S:Nat,p:Nat,q:Nat)->Nat:
    return 1 if p<pn(2,zB(S,q)) and tu(q)<ts(q) and ts(q)<pJ(2,zB(S,q),p) else 0
@table(npar(7),78)
def zOt0(p:Nat,q:Nat)->Nat:
    return zOr(0,p,q)
@table(npar(7),78)
def zOt1(p:Nat,q:Nat)->Nat:
    return zOr(1,p,q)
def zO(S:Nat,p:Nat,q:Nat)->Nat:
    return zOt0(p,q) if S==0 else zOt1(p,q) if S==1 else zOr(S,p,q)
def zRr(S:Nat,k:Nat,p:Nat,q:Nat)->Real:
    return ZR(S,k,pI(2,zB(S,q),p),pJ(2,zB(S,q),p),ts(q),tu(q)) if zO(S,p,q)==1 else 0
@table(nl(0),npar(7),78)
def zRt0(k:Nat,p:Nat,q:Nat)->Real:
    return zRr(0,k,p,q)
@table(nl(1),npar(7),78)
def zRt1(k:Nat,p:Nat,q:Nat)->Real:
    return zRr(1,k,p,q)
def zR(S:Nat,k:Nat,p:Nat,q:Nat)->Real:
    return zRt0(k,p,q) if S==0 else zRt1(k,p,q) if S==1 else zRr(S,k,p,q)
def zDr(S:Nat,p:Nat,q:Nat)->Real:
    return 1/dp(S,pI(2,zB(S,q),p),pJ(2,zB(S,q),p),ts(q),tu(q)) if zO(S,p,q)==1 else 0
@table(npar(7),78)
def zDt0(p:Nat,q:Nat)->Real:
    return zDr(0,p,q)
@table(npar(7),78)
def zDt1(p:Nat,q:Nat)->Real:
    return zDr(1,p,q)
def zD(S:Nat,p:Nat,q:Nat)->Real:
    return zDt0(p,q) if S==0 else zDt1(p,q) if S==1 else zDr(S,p,q)
def zQ(S:Nat,k:Nat,l:Nat,a:Nat,b:Nat,c:Nat,d:Nat,p:Nat,q:Nat)->Real:
    return zR(S,k,p,q)*zR(S,l,p,q)*zD(S,p,q) if q<78 and zO(S,p,q)==1 and pI(2,zB(S,q),p)==a and pJ(2,zB(S,q),p)==b and ts(q)==c and tu(q)==d else ZQ(S,k,l,a,b,c,d)
@table(M,M)
def zL(a:Nat,b:Nat)->Nat:
    return lb(2,a,b)
def ZBf(S:Nat,a:Nat,k:Nat,l:Nat)->Real:
    return sum(zQ(S,k,l,a,b,c,d,px(2,a,b),tr(c,d)) if zL(a,b)==xo(S+1,zL(c,d)) else 0 for b in range(a) for c in range(min(b,min(lm(S,k),lm(S,l)))) for d in range(c)) if l<=k else 0
def ZBr(S:Nat,a:Nat,k:Nat,l:Nat)->Real:
    return ZA(S,k,l,a) if l<=k else 0
@table(M,nl(0),nl(0))
def ZBt0(a:Nat,k:Nat,l:Nat)->Real:
    return ZBf(0,a,k,l)
@table(M,nl(1),nl(1))
def ZBt1(a:Nat,k:Nat,l:Nat)->Real:
    return ZBf(1,a,k,l)
def ZB(S:Nat,a:Nat,k:Nat,l:Nat)->Real:
    return ZBt0(a,k,l) if S==0 else ZBt1(a,k,l) if S==1 else ZBr(S,a,k,l)
assert all(psd(nl(S),lambda k,l:tri(k,l)*(dl(k,l,1)-sum(ZB(S,a,k,l) for a in range(M))-sum(ZV(S,k,c,d,n)*ZV(S,l,c,d,n) for c in range(M) for d in range(c) for n in range(NG))) if l<=k else 0) for S in range(2))
assert -1.3467527<=EL-0.000012+(6/sqrt(4.838424)+3/sqrt(4.8387)+6/sqrt(9.677124)) and EU+(6/sqrt(4.838424)+3/sqrt(4.8387)+6/sqrt(9.677124))< -1.3379612
```

## Proof

Comments that start with `-->` or `/->` are Lean's own output: what is new in the first goal and its hypotheses before the next tactic, apart from very long entries. In them, … is a subterm that hasn't changed since that goal or hypothesis was last shown.

```lean
noncomputable section
open MeasureTheory Numerics Finset Function Filter Topology
set_option maxHeartbeats 800000
namespace Z
section
variable [Fact Facts]
lemma F1_ (u p k x y:ℕ) : F1 u p k x y = F1r u p k x y := by
  unfold F1
  --> ⊢ (if u = 0 then F1t0 p k x y else if u = 1 then F1t1 p k x y else F1r u p k x y) = F1r u p k x y
  refine ite_eq_iff'.2 ⟨by rintro rfl; rw [F1t0], fun _ => ?_⟩
  --> x✝ : ¬u = 0  ⊢ (if u = 1 then F1t1 p k x y else F1r u p k x y) = F1r u p k x y
  refine ite_eq_iff'.2 ⟨by rintro rfl; rw [F1t1], fun _ => ?_⟩
  --> x✝ : ¬u = 1  ⊢ F1r u p k x y = F1r u p k x y
  rfl
lemma F2_ (u p j k x:ℕ) : F2 u p j k x = F2r u p j k x := by
  unfold F2
  --> ⊢ (if u = 0 then F2t0 p j k x else if u = 1 then F2t1 p j k x else F2r u p j k x) = F2r u p j k x
  refine ite_eq_iff'.2 ⟨by rintro rfl; rw [F2t0], fun _ => ?_⟩
  --> x✝ : ¬u = 0  ⊢ (if u = 1 then F2t1 p j k x else F2r u p j k x) = F2r u p j k x
  refine ite_eq_iff'.2 ⟨by rintro rfl; rw [F2t1], fun _ => ?_⟩
  --> x✝ : ¬u = 1  ⊢ F2r u p j k x = F2r u p j k x
  rfl
lemma F3_ (u p i j k:ℕ) : F3 u p i j k = F3r u p i j k := by
  unfold F3
  --> ⊢ (if u = 0 then F3t0 p i j k else if u = 1 then F3t1 p i j k else F3r u p i j k) = F3r u p i j k
  refine ite_eq_iff'.2 ⟨by rintro rfl; rw [F3t0], fun _ => ?_⟩
  --> x✝ : ¬u = 0  ⊢ (if u = 1 then F3t1 p i j k else F3r u p i j k) = F3r u p i j k
  refine ite_eq_iff'.2 ⟨by rintro rfl; rw [F3t1], fun _ => ?_⟩
  --> x✝ : ¬u = 1  ⊢ F3r u p i j k = F3r u p i j k
  rfl
lemma bC_ (u b i j:ℕ) : bC u b i j = bCr u b i j := by
  unfold bC
  --> ⊢ (if u = 0 ∧ b = 0 then bCt00 i j else if u = 0 ∧ b = 1 then bCt01 i j else if u = 0 ∧ b = 2 then bCt02 i j else if u = 0 ∧ b = 3 then bCt03 i j else if u = 1 ∧ b = 0 then bCt10 i j else if u = 1 ∧ b = 1 then bCt11 i j else if u = 1 ∧ b = 2 then bCt12 i j else if u = 1 ∧ b = 3 then bCt13 i j else bCr u b i j) = bCr u b i j
  refine ite_eq_iff'.2 ⟨by rintro ⟨rfl,rfl⟩; rw [bCt00], fun _ => ?_⟩
  --> x✝ : ¬(u = 0 ∧ b = 0)  ⊢ (if u = 0 ∧ b = 1 then bCt01 i j else …) = bCr u b i j
  refine ite_eq_iff'.2 ⟨by rintro ⟨rfl,rfl⟩; rw [bCt01], fun _ => ?_⟩
  --> x✝ : ¬(u = 0 ∧ b = 1)  ⊢ (if u = 0 ∧ b = 2 then bCt02 i j else …) = bCr u b i j
  refine ite_eq_iff'.2 ⟨by rintro ⟨rfl,rfl⟩; rw [bCt02], fun _ => ?_⟩
  --> x✝ : ¬(u = 0 ∧ b = 2)  ⊢ (if u = 0 ∧ b = 3 then bCt03 i j else …) = bCr u b i j
  refine ite_eq_iff'.2 ⟨by rintro ⟨rfl,rfl⟩; rw [bCt03], fun _ => ?_⟩
  --> x✝ : ¬(u = 0 ∧ b = 3)  ⊢ (if u = 1 ∧ b = 0 then bCt10 i j else …) = bCr u b i j
  refine ite_eq_iff'.2 ⟨by rintro ⟨rfl,rfl⟩; rw [bCt10], fun _ => ?_⟩
  --> x✝ : ¬(u = 1 ∧ b = 0)  ⊢ (if u = 1 ∧ b = 1 then bCt11 i j else …) = bCr u b i j
  refine ite_eq_iff'.2 ⟨by rintro ⟨rfl,rfl⟩; rw [bCt11], fun _ => ?_⟩
  --> x✝ : ¬(u = 1 ∧ b = 1)
  --> ⊢ (if u = 1 ∧ b = 2 then bCt12 i j else if u = 1 ∧ b = 3 then bCt13 i j else bCr u b i j) = bCr u b i j
  refine ite_eq_iff'.2 ⟨by rintro ⟨rfl,rfl⟩; rw [bCt12], fun _ => ?_⟩
  --> x✝ : ¬(u = 1 ∧ b = 2)  ⊢ (if u = 1 ∧ b = 3 then bCt13 i j else bCr u b i j) = bCr u b i j
  refine ite_eq_iff'.2 ⟨by rintro ⟨rfl,rfl⟩; rw [bCt13], fun _ => ?_⟩
  --> x✝ : ¬(u = 1 ∧ b = 3)  ⊢ bCr u b i j = bCr u b i j
  rfl
lemma qC_ (u b i j:ℕ) : qC u b i j = qCr u b i j := by
  unfold qC
  --> ⊢ (if u = 0 ∧ b = 0 then qCt00 i j else if u = 0 ∧ b = 1 then qCt01 i j else if u = 0 ∧ b = 2 then qCt02 i j else if u = 0 ∧ b = 3 then qCt03 i j else if u = 1 ∧ b = 0 then qCt10 i j else if u = 1 ∧ b = 1 then qCt11 i j else if u = 1 ∧ b = 2 then qCt12 i j else if u = 1 ∧ b = 3 then qCt13 i j else qCr u b i j) = qCr u b i j
  refine ite_eq_iff'.2 ⟨by rintro ⟨rfl,rfl⟩; rw [qCt00], fun _ => ?_⟩
  --> x✝ : ¬(u = 0 ∧ b = 0)  ⊢ (if u = 0 ∧ b = 1 then qCt01 i j else …) = qCr u b i j
  refine ite_eq_iff'.2 ⟨by rintro ⟨rfl,rfl⟩; rw [qCt01], fun _ => ?_⟩
  --> x✝ : ¬(u = 0 ∧ b = 1)  ⊢ (if u = 0 ∧ b = 2 then qCt02 i j else …) = qCr u b i j
  refine ite_eq_iff'.2 ⟨by rintro ⟨rfl,rfl⟩; rw [qCt02], fun _ => ?_⟩
  --> x✝ : ¬(u = 0 ∧ b = 2)  ⊢ (if u = 0 ∧ b = 3 then qCt03 i j else …) = qCr u b i j
  refine ite_eq_iff'.2 ⟨by rintro ⟨rfl,rfl⟩; rw [qCt03], fun _ => ?_⟩
  --> x✝ : ¬(u = 0 ∧ b = 3)  ⊢ (if u = 1 ∧ b = 0 then qCt10 i j else …) = qCr u b i j
  refine ite_eq_iff'.2 ⟨by rintro ⟨rfl,rfl⟩; rw [qCt10], fun _ => ?_⟩
  --> x✝ : ¬(u = 1 ∧ b = 0)  ⊢ (if u = 1 ∧ b = 1 then qCt11 i j else …) = qCr u b i j
  refine ite_eq_iff'.2 ⟨by rintro ⟨rfl,rfl⟩; rw [qCt11], fun _ => ?_⟩
  --> x✝ : ¬(u = 1 ∧ b = 1)
  --> ⊢ (if u = 1 ∧ b = 2 then qCt12 i j else if u = 1 ∧ b = 3 then qCt13 i j else qCr u b i j) = qCr u b i j
  refine ite_eq_iff'.2 ⟨by rintro ⟨rfl,rfl⟩; rw [qCt12], fun _ => ?_⟩
  --> x✝ : ¬(u = 1 ∧ b = 2)  ⊢ (if u = 1 ∧ b = 3 then qCt13 i j else qCr u b i j) = qCr u b i j
  refine ite_eq_iff'.2 ⟨by rintro ⟨rfl,rfl⟩; rw [qCt13], fun _ => ?_⟩
  --> x✝ : ¬(u = 1 ∧ b = 3)  ⊢ qCr u b i j = qCr u b i j
  rfl
lemma qS_ (u b i:ℕ) : qS u b i = qSr u b i := by
  unfold qS
  --> ⊢ (if u = 0 ∧ b = 0 then qSt00 i else if u = 0 ∧ b = 1 then qSt01 i else if u = 0 ∧ b = 2 then qSt02 i else if u = 0 ∧ b = 3 then qSt03 i else if u = 1 ∧ b = 0 then qSt10 i else if u = 1 ∧ b = 1 then qSt11 i else if u = 1 ∧ b = 2 then qSt12 i else if u = 1 ∧ b = 3 then qSt13 i else qSr u b i) = qSr u b i
  refine ite_eq_iff'.2 ⟨by rintro ⟨rfl,rfl⟩; rw [qSt00], fun _ => ?_⟩
  --> x✝ : ¬(u = 0 ∧ b = 0)  ⊢ (if u = 0 ∧ b = 1 then qSt01 i else …) = qSr u b i
  refine ite_eq_iff'.2 ⟨by rintro ⟨rfl,rfl⟩; rw [qSt01], fun _ => ?_⟩
  --> x✝ : ¬(u = 0 ∧ b = 1)  ⊢ (if u = 0 ∧ b = 2 then qSt02 i else …) = qSr u b i
  refine ite_eq_iff'.2 ⟨by rintro ⟨rfl,rfl⟩; rw [qSt02], fun _ => ?_⟩
  --> x✝ : ¬(u = 0 ∧ b = 2)  ⊢ (if u = 0 ∧ b = 3 then qSt03 i else …) = qSr u b i
  refine ite_eq_iff'.2 ⟨by rintro ⟨rfl,rfl⟩; rw [qSt03], fun _ => ?_⟩
  --> x✝ : ¬(u = 0 ∧ b = 3)  ⊢ (if u = 1 ∧ b = 0 then qSt10 i else …) = qSr u b i
  refine ite_eq_iff'.2 ⟨by rintro ⟨rfl,rfl⟩; rw [qSt10], fun _ => ?_⟩
  --> x✝ : ¬(u = 1 ∧ b = 0)  ⊢ (if u = 1 ∧ b = 1 then qSt11 i else …) = qSr u b i
  refine ite_eq_iff'.2 ⟨by rintro ⟨rfl,rfl⟩; rw [qSt11], fun _ => ?_⟩
  --> x✝ : ¬(u = 1 ∧ b = 1)
  --> ⊢ (if u = 1 ∧ b = 2 then qSt12 i else if u = 1 ∧ b = 3 then qSt13 i else qSr u b i) = qSr u b i
  refine ite_eq_iff'.2 ⟨by rintro ⟨rfl,rfl⟩; rw [qSt12], fun _ => ?_⟩
  --> x✝ : ¬(u = 1 ∧ b = 2)  ⊢ (if u = 1 ∧ b = 3 then qSt13 i else qSr u b i) = qSr u b i
  refine ite_eq_iff'.2 ⟨by rintro ⟨rfl,rfl⟩; rw [qSt13], fun _ => ?_⟩
  --> x✝ : ¬(u = 1 ∧ b = 3)  ⊢ qSr u b i = qSr u b i
  rfl
lemma Oa_ (d r k l:ℕ) : Oa d r k l = Oar d r k l := by
  unfold Oa
  --> ⊢ (if d = 0 then Oat0 r k l else if d = 1 then Oat1 r k l else if d = 2 then Oat2 r k l else Oar d r k l) = Oar d r k l
  refine ite_eq_iff'.2 ⟨by rintro rfl; rw [Oat0], fun _ => ?_⟩
  --> x✝ : ¬d = 0
  --> ⊢ (if d = 1 then Oat1 r k l else if d = 2 then Oat2 r k l else Oar d r k l) = Oar d r k l
  refine ite_eq_iff'.2 ⟨by rintro rfl; rw [Oat1], fun _ => ?_⟩
  --> x✝ : ¬d = 1  ⊢ (if d = 2 then Oat2 r k l else Oar d r k l) = Oar d r k l
  refine ite_eq_iff'.2 ⟨by rintro rfl; rw [Oat2], fun _ => ?_⟩
  --> x✝ : ¬d = 2  ⊢ Oar d r k l = Oar d r k l
  rfl
lemma Ob_ (d r j k:ℕ) : Ob d r j k = Obr d r j k := by
  unfold Ob
  --> ⊢ (if d = 0 then Obt0 r j k else if d = 1 then Obt1 r j k else if d = 2 then Obt2 r j k else Obr d r j k) = Obr d r j k
  refine ite_eq_iff'.2 ⟨by rintro rfl; rw [Obt0], fun _ => ?_⟩
  --> x✝ : ¬d = 0
  --> ⊢ (if d = 1 then Obt1 r j k else if d = 2 then Obt2 r j k else Obr d r j k) = Obr d r j k
  refine ite_eq_iff'.2 ⟨by rintro rfl; rw [Obt1], fun _ => ?_⟩
  --> x✝ : ¬d = 1  ⊢ (if d = 2 then Obt2 r j k else Obr d r j k) = Obr d r j k
  refine ite_eq_iff'.2 ⟨by rintro rfl; rw [Obt2], fun _ => ?_⟩
  --> x✝ : ¬d = 2  ⊢ Obr d r j k = Obr d r j k
  rfl
lemma O0fe (d k l r:ℕ):O0f d k l r=O0 d k l r:=by
  unfold O0f O0;dsimp only
  --> ⊢ (if ts r = d + 1 ∨ tu r = d + 1 then prim 0 d k l (ts r) (tu r) else (√(Real.pi / (wA d k l 0 + wB d r 0 0 0)) * ∑ e ∈ range (if d = 0 then 1 else 2), ∑ f ∈ range (if d = 0 then 1 else 2), Real.exp ((wA d k l 1 + wB d r e f 1) ^ 2 / (wA d k l 0 + wB d r 0 0 0) - (wA d k l 2 + wB d r e f 2))) / ↑(if d = 0 then 1 else 2) ^ 2) = prim 0 d k l (ts r) (tu r)
  by_cases h:ts r=d+1∨tu r=d+1
  --> h : ts r = d + 1 ∨ tu r = d + 1
  · rw [if_pos h]
  --> h : ¬(ts r = d + 1 ∨ tu r = d + 1)
  rw [if_neg h];rw [not_or] at h
  --> h : ¬ts r = d + 1 ∧ ¬tu r = d + 1  ⊢ … = prim 0 d k l (ts r) (tu r)
  simp only [prim,if_neg h.1,if_neg h.2,mul_sum];congr 1
  --> ⊢ ∑ x ∈ range (if d = 0 then 1 else 2), ∑ i ∈ range (if d = 0 then 1 else 2), … * Real.exp ((wA d k l 1 + wB d r x i 1) ^ 2 / (wA d k l 0 + wB d r 0 0 0) - (wA d k l 2 + wB d r x i 2)) = ∑ x ∈ range (if d = 0 then 1 else 2), ∑ x_1 ∈ range (if d = 0 then 1 else 2), g4 0 0 (pa d k) (pc d k) (pa d l) (pc d l) (tt 0 (ts r)) (tc d (ts r) x) (tt 0 (tu r)) (tc d (tu r) x_1)
  refine sum_congr rfl fun e _=>sum_congr rfl fun f _=>?_
  --> e : ℕ;  x✝¹ : e ∈ range (if d = 0 then 1 else 2);  f : ℕ;  x✝ : f ∈ range (if d = 0 then 1 else 2)
  --> ⊢ … * Real.exp ((wA d k l 1 + wB d r e f 1) ^ 2 / (wA d k l 0 + wB d r 0 0 0) - (wA d k l 2 + wB d r e f 2)) = g4 0 0 (pa d k) (pc d k) (pa d l) (pc d l) (tt 0 (ts r)) (tc d (ts r) e) (tt 0 (tu r)) (tc d (tu r) f)
  have z (p m:ℝ):p*(m/p)^2=m^2/p:=by
    by_cases h:p=0
    --> h : p = 0
    · simp [h]
    --> h : ¬p = 0
    · field_simp
  simp [g4,wA,wB,z,add_assoc]
lemma O2fe (d i j r:ℕ):O2f d i j r=O2r d i j r:=by
  simp only [O2f,O2r,Ob_,Obr,Oa_,Oar,O0fe]
lemma O2_ (d i j r:ℕ) : O2 d i j r = O2r d i j r := by
  unfold O2
  --> ⊢ (if d = 0 then O2t0 i j r else if d = 1 then O2t1 i j r else if d = 2 then O2t2 i j r else O2r d i j r) = O2r d i j r
  refine ite_eq_iff'.2 ⟨by rintro rfl; rw [O2t0,O2fe], fun _ => ?_⟩
  --> x✝ : ¬d = 0
  --> ⊢ (if d = 1 then O2t1 i j r else if d = 2 then O2t2 i j r else O2r d i j r) = O2r d i j r
  refine ite_eq_iff'.2 ⟨by rintro rfl; rw [O2t1,O2fe], fun _ => ?_⟩
  --> x✝ : ¬d = 1  ⊢ (if d = 2 then O2t2 i j r else O2r d i j r) = O2r d i j r
  refine ite_eq_iff'.2 ⟨by rintro rfl; rw [O2t2,O2fe], fun _ => ?_⟩
  --> x✝ : ¬d = 2  ⊢ O2r d i j r = O2r d i j r
  rfl
lemma OP_ (d u k l s:ℕ) : OP d u k l s = OPr d u k l s := by
  unfold OP
  --> ⊢ (if d = 0 then OPt0 u k l s else if d = 1 then OPt1 u k l s else if d = 2 then OPt2 u k l s else OPr d u k l s) = OPr d u k l s
  refine ite_eq_iff'.2 ⟨by rintro rfl; rw [OPt0], fun _ => ?_⟩
  --> x✝ : ¬d = 0
  --> ⊢ (if d = 1 then OPt1 u k l s else if d = 2 then OPt2 u k l s else OPr d u k l s) = OPr d u k l s
  refine ite_eq_iff'.2 ⟨by rintro rfl; rw [OPt1], fun _ => ?_⟩
  --> x✝ : ¬d = 1  ⊢ (if d = 2 then OPt2 u k l s else OPr d u k l s) = OPr d u k l s
  refine ite_eq_iff'.2 ⟨by rintro rfl; rw [OPt2], fun _ => ?_⟩
  --> x✝ : ¬d = 2  ⊢ OPr d u k l s = OPr d u k l s
  rfl
lemma OA_ (d u i j s:ℕ) : OA d u i j s = OAr d u i j s := by
  unfold OA
  --> ⊢ (if d = 0 then OAt0 u i j s else if d = 1 then OAt1 u i j s else if d = 2 then OAt2 u i j s else OAr d u i j s) = OAr d u i j s
  refine ite_eq_iff'.2 ⟨by rintro rfl; rw [OAt0], fun _ => ?_⟩
  --> x✝ : ¬d = 0
  --> ⊢ (if d = 1 then OAt1 u i j s else if d = 2 then OAt2 u i j s else OAr d u i j s) = OAr d u i j s
  refine ite_eq_iff'.2 ⟨by rintro rfl; rw [OAt1], fun _ => ?_⟩
  --> x✝ : ¬d = 1  ⊢ (if d = 2 then OAt2 u i j s else OAr d u i j s) = OAr d u i j s
  refine ite_eq_iff'.2 ⟨by rintro rfl; rw [OAt2], fun _ => ?_⟩
  --> x✝ : ¬d = 2  ⊢ OAr d u i j s = OAr d u i j s
  rfl
lemma E0_ (u d i j r t:ℕ) : E0 u d i j r t = E0r u d i j r t := by
  unfold E0
  --> ⊢ (if u = 0 ∧ d = 0 then E0t00 i j r t else if u = 0 ∧ d = 1 then E0t01 i j r t else if u = 0 ∧ d = 2 then E0t02 i j r t else if u = 1 ∧ d = 0 then E0t10 i j r t else if u = 1 ∧ d = 1 then E0t11 i j r t else if u = 1 ∧ d = 2 then E0t12 i j r t else E0r u d i j r t) = E0r u d i j r t
  refine ite_eq_iff'.2 ⟨by rintro ⟨rfl,rfl⟩; rw [E0t00], fun _ => ?_⟩
  --> x✝ : ¬(u = 0 ∧ d = 0)  ⊢ (if u = 0 ∧ d = 1 then E0t01 i j r t else …) = E0r u d i j r t
  refine ite_eq_iff'.2 ⟨by rintro ⟨rfl,rfl⟩; rw [E0t01], fun _ => ?_⟩
  --> x✝ : ¬(u = 0 ∧ d = 1)  ⊢ (if u = 0 ∧ d = 2 then E0t02 i j r t else …) = E0r u d i j r t
  refine ite_eq_iff'.2 ⟨by rintro ⟨rfl,rfl⟩; rw [E0t02], fun _ => ?_⟩
  --> x✝ : ¬(u = 0 ∧ d = 2)  ⊢ (if u = 1 ∧ d = 0 then E0t10 i j r t else …) = E0r u d i j r t
  refine ite_eq_iff'.2 ⟨by rintro ⟨rfl,rfl⟩; rw [E0t10], fun _ => ?_⟩
  --> x✝ : ¬(u = 1 ∧ d = 0)  ⊢ (if u = 1 ∧ d = 1 then E0t11 i j r t else …) = E0r u d i j r t
  refine ite_eq_iff'.2 ⟨by rintro ⟨rfl,rfl⟩; rw [E0t11], fun _ => ?_⟩
  --> x✝ : ¬(u = 1 ∧ d = 1)  ⊢ (if u = 1 ∧ d = 2 then E0t12 i j r t else E0r u d i j r t) = E0r u d i j r t
  refine ite_eq_iff'.2 ⟨by rintro ⟨rfl,rfl⟩; rw [E0t12], fun _ => ?_⟩
  --> x✝ : ¬(u = 1 ∧ d = 2)  ⊢ E0r u d i j r t = E0r u d i j r t
  rfl
lemma E1_ (u d i j r t:ℕ) : E1 u d i j r t = E1r u d i j r t := …  -- left out, as it's much like another proof
lemma E2_ (u d q r t:ℕ) : E2 u d q r t = E2r u d q r t := by
  unfold E2
  --> ⊢ (if u = 0 ∧ d = 0 then E2t00 q r t else if u = 0 ∧ d = 1 then E2t01 q r t else if u = 0 ∧ d = 2 then E2t02 q r t else if u = 1 ∧ d = 0 then E2t10 q r t else if u = 1 ∧ d = 1 then E2t11 q r t else if u = 1 ∧ d = 2 then E2t12 q r t else E2r u d q r t) = E2r u d q r t
  refine ite_eq_iff'.2 ⟨by rintro ⟨rfl,rfl⟩; rw [E2t00], fun _ => ?_⟩
  --> x✝ : ¬(u = 0 ∧ d = 0)  ⊢ (if u = 0 ∧ d = 1 then E2t01 q r t else …) = E2r u d q r t
  refine ite_eq_iff'.2 ⟨by rintro ⟨rfl,rfl⟩; rw [E2t01], fun _ => ?_⟩
  --> x✝ : ¬(u = 0 ∧ d = 1)  ⊢ (if u = 0 ∧ d = 2 then E2t02 q r t else …) = E2r u d q r t
  refine ite_eq_iff'.2 ⟨by rintro ⟨rfl,rfl⟩; rw [E2t02], fun _ => ?_⟩
  --> x✝ : ¬(u = 0 ∧ d = 2)  ⊢ (if u = 1 ∧ d = 0 then E2t10 q r t else …) = E2r u d q r t
  refine ite_eq_iff'.2 ⟨by rintro ⟨rfl,rfl⟩; rw [E2t10], fun _ => ?_⟩
  --> x✝ : ¬(u = 1 ∧ d = 0)
  --> ⊢ (if u = 1 ∧ d = 1 then E2t11 q r t else if u = 1 ∧ d = 2 then E2t12 q r t else E2r u d q r t) = E2r u d q r t
  refine ite_eq_iff'.2 ⟨by rintro ⟨rfl,rfl⟩; rw [E2t11], fun _ => ?_⟩
  --> x✝ : ¬(u = 1 ∧ d = 1)  ⊢ (if u = 1 ∧ d = 2 then E2t12 q r t else E2r u d q r t) = E2r u d q r t
  refine ite_eq_iff'.2 ⟨by rintro ⟨rfl,rfl⟩; rw [E2t12], fun _ => ?_⟩
  --> x✝ : ¬(u = 1 ∧ d = 2)  ⊢ E2r u d q r t = E2r u d q r t
  rfl
lemma E3_ (u d q i j t:ℕ) : E3 u d q i j t = E3r u d q i j t := by
  unfold E3
  --> ⊢ (if u = 0 ∧ d = 0 then E3t00 q i j t else if u = 0 ∧ d = 1 then E3t01 q i j t else if u = 0 ∧ d = 2 then E3t02 q i j t else if u = 1 ∧ d = 0 then E3t10 q i j t else if u = 1 ∧ d = 1 then E3t11 q i j t else if u = 1 ∧ d = 2 then E3t12 q i j t else E3r u d q i j t) = E3r u d q i j t
  refine ite_eq_iff'.2 ⟨by rintro ⟨rfl,rfl⟩; rw [E3t00], fun _ => ?_⟩
  --> x✝ : ¬(u = 0 ∧ d = 0)  ⊢ (if u = 0 ∧ d = 1 then E3t01 q i j t else …) = E3r u d q i j t
  refine ite_eq_iff'.2 ⟨by rintro ⟨rfl,rfl⟩; rw [E3t01], fun _ => ?_⟩
  --> x✝ : ¬(u = 0 ∧ d = 1)  ⊢ (if u = 0 ∧ d = 2 then E3t02 q i j t else …) = E3r u d q i j t
  refine ite_eq_iff'.2 ⟨by rintro ⟨rfl,rfl⟩; rw [E3t02], fun _ => ?_⟩
  --> x✝ : ¬(u = 0 ∧ d = 2)  ⊢ (if u = 1 ∧ d = 0 then E3t10 q i j t else …) = E3r u d q i j t
  refine ite_eq_iff'.2 ⟨by rintro ⟨rfl,rfl⟩; rw [E3t10], fun _ => ?_⟩
  --> x✝ : ¬(u = 1 ∧ d = 0)  ⊢ (if u = 1 ∧ d = 1 then E3t11 q i j t else …) = E3r u d q i j t
  refine ite_eq_iff'.2 ⟨by rintro ⟨rfl,rfl⟩; rw [E3t11], fun _ => ?_⟩
  --> x✝ : ¬(u = 1 ∧ d = 1)  ⊢ (if u = 1 ∧ d = 2 then E3t12 q i j t else E3r u d q i j t) = E3r u d q i j t
  refine ite_eq_iff'.2 ⟨by rintro ⟨rfl,rfl⟩; rw [E3t12], fun _ => ?_⟩
  --> x✝ : ¬(u = 1 ∧ d = 2)  ⊢ E3r u d q i j t = E3r u d q i j t
  rfl
lemma E4_ (u d q r t:ℕ) : E4 u d q r t = E4r u d q r t := …  -- left out, as it's much like another proof
lemma ex_ (u d i j:ℕ) : ex u d i j = exr u d i j := by
  unfold ex
  --> ⊢ (if u = 0 then ext0 d i j else if u = 1 then ext1 d i j else exr u d i j) = exr u d i j
  refine ite_eq_iff'.2 ⟨by rintro rfl; rw [ext0], fun _ => ?_⟩
  --> x✝ : ¬u = 0  ⊢ (if u = 1 then ext1 d i j else exr u d i j) = exr u d i j
  refine ite_eq_iff'.2 ⟨by rintro rfl; rw [ext1], fun _ => ?_⟩
  --> x✝ : ¬u = 1  ⊢ exr u d i j = exr u d i j
  rfl
lemma RT_ (u B p q:ℕ) : RT u B p q = RTr u B p q := by
  unfold RT
  --> ⊢ (if u = 0 ∧ B = 0 then RTt00 p q else if u = 0 ∧ B = 1 then RTt01 p q else if u = 0 ∧ B = 2 then RTt02 p q else if u = 0 ∧ B = 3 then RTt03 p q else if u = 1 ∧ B = 0 then RTt10 p q else if u = 1 ∧ B = 1 then RTt11 p q else if u = 1 ∧ B = 2 then RTt12 p q else if u = 1 ∧ B = 3 then RTt13 p q else RTr u B p q) = RTr u B p q
  refine ite_eq_iff'.2 ⟨by rintro ⟨rfl,rfl⟩; rw [RTt00], fun _ => ?_⟩
  --> x✝ : ¬(u = 0 ∧ B = 0)  ⊢ (if u = 0 ∧ B = 1 then RTt01 p q else …) = RTr u B p q
  refine ite_eq_iff'.2 ⟨by rintro ⟨rfl,rfl⟩; rw [RTt01], fun _ => ?_⟩
  --> x✝ : ¬(u = 0 ∧ B = 1)  ⊢ (if u = 0 ∧ B = 2 then RTt02 p q else …) = RTr u B p q
  refine ite_eq_iff'.2 ⟨by rintro ⟨rfl,rfl⟩; rw [RTt02], fun _ => ?_⟩
  --> x✝ : ¬(u = 0 ∧ B = 2)  ⊢ (if u = 0 ∧ B = 3 then RTt03 p q else …) = RTr u B p q
  refine ite_eq_iff'.2 ⟨by rintro ⟨rfl,rfl⟩; rw [RTt03], fun _ => ?_⟩
  --> x✝ : ¬(u = 0 ∧ B = 3)  ⊢ (if u = 1 ∧ B = 0 then RTt10 p q else …) = RTr u B p q
  refine ite_eq_iff'.2 ⟨by rintro ⟨rfl,rfl⟩; rw [RTt10], fun _ => ?_⟩
  --> x✝ : ¬(u = 1 ∧ B = 0)  ⊢ (if u = 1 ∧ B = 1 then RTt11 p q else …) = RTr u B p q
  refine ite_eq_iff'.2 ⟨by rintro ⟨rfl,rfl⟩; rw [RTt11], fun _ => ?_⟩
  --> x✝ : ¬(u = 1 ∧ B = 1)
  --> ⊢ (if u = 1 ∧ B = 2 then RTt12 p q else if u = 1 ∧ B = 3 then RTt13 p q else RTr u B p q) = RTr u B p q
  refine ite_eq_iff'.2 ⟨by rintro ⟨rfl,rfl⟩; rw [RTt12], fun _ => ?_⟩
  --> x✝ : ¬(u = 1 ∧ B = 2)  ⊢ (if u = 1 ∧ B = 3 then RTt13 p q else RTr u B p q) = RTr u B p q
  refine ite_eq_iff'.2 ⟨by rintro ⟨rfl,rfl⟩; rw [RTt13], fun _ => ?_⟩
  --> x✝ : ¬(u = 1 ∧ B = 3)  ⊢ RTr u B p q = RTr u B p q
  rfl
lemma GG_ (u B n p:ℕ) : GG u B n p = GGr u B n p := by
  unfold GG
  --> ⊢ (if u = 0 ∧ B = 0 then GGt00 n p else if u = 0 ∧ B = 1 then GGt01 n p else if u = 0 ∧ B = 2 then GGt02 n p else if u = 0 ∧ B = 3 then GGt03 n p else if u = 1 ∧ B = 0 then GGt10 n p else if u = 1 ∧ B = 1 then GGt11 n p else if u = 1 ∧ B = 2 then GGt12 n p else if u = 1 ∧ B = 3 then GGt13 n p else GGr u B n p) = GGr u B n p
  refine ite_eq_iff'.2 ⟨by rintro ⟨rfl,rfl⟩; rw [GGt00], fun _ => ?_⟩
  --> x✝ : ¬(u = 0 ∧ B = 0)  ⊢ (if u = 0 ∧ B = 1 then GGt01 n p else …) = GGr u B n p
  refine ite_eq_iff'.2 ⟨by rintro ⟨rfl,rfl⟩; rw [GGt01], fun _ => ?_⟩
  --> x✝ : ¬(u = 0 ∧ B = 1)  ⊢ (if u = 0 ∧ B = 2 then GGt02 n p else …) = GGr u B n p
  refine ite_eq_iff'.2 ⟨by rintro ⟨rfl,rfl⟩; rw [GGt02], fun _ => ?_⟩
  --> x✝ : ¬(u = 0 ∧ B = 2)  ⊢ (if u = 0 ∧ B = 3 then GGt03 n p else …) = GGr u B n p
  refine ite_eq_iff'.2 ⟨by rintro ⟨rfl,rfl⟩; rw [GGt03], fun _ => ?_⟩
  --> x✝ : ¬(u = 0 ∧ B = 3)  ⊢ (if u = 1 ∧ B = 0 then GGt10 n p else …) = GGr u B n p
  refine ite_eq_iff'.2 ⟨by rintro ⟨rfl,rfl⟩; rw [GGt10], fun _ => ?_⟩
  --> x✝ : ¬(u = 1 ∧ B = 0)  ⊢ (if u = 1 ∧ B = 1 then GGt11 n p else …) = GGr u B n p
  refine ite_eq_iff'.2 ⟨by rintro ⟨rfl,rfl⟩; rw [GGt11], fun _ => ?_⟩
  --> x✝ : ¬(u = 1 ∧ B = 1)
  --> ⊢ (if u = 1 ∧ B = 2 then GGt12 n p else if u = 1 ∧ B = 3 then GGt13 n p else GGr u B n p) = GGr u B n p
  refine ite_eq_iff'.2 ⟨by rintro ⟨rfl,rfl⟩; rw [GGt12], fun _ => ?_⟩
  --> x✝ : ¬(u = 1 ∧ B = 2)  ⊢ (if u = 1 ∧ B = 3 then GGt13 n p else GGr u B n p) = GGr u B n p
  refine ite_eq_iff'.2 ⟨by rintro ⟨rfl,rfl⟩; rw [GGt13], fun _ => ?_⟩
  --> x✝ : ¬(u = 1 ∧ B = 3)  ⊢ GGr u B n p = GGr u B n p
  rfl
lemma G1_ (u B n j a:ℕ) : G1 u B n j a = G1r u B n j a := by
  unfold G1
  --> ⊢ (if u = 0 ∧ B = 0 then G1t00 n j a else if u = 0 ∧ B = 1 then G1t01 n j a else if u = 0 ∧ B = 2 then G1t02 n j a else if u = 0 ∧ B = 3 then G1t03 n j a else if u = 1 ∧ B = 0 then G1t10 n j a else if u = 1 ∧ B = 1 then G1t11 n j a else if u = 1 ∧ B = 2 then G1t12 n j a else if u = 1 ∧ B = 3 then G1t13 n j a else G1r u B n j a) = G1r u B n j a
  refine ite_eq_iff'.2 ⟨by rintro ⟨rfl,rfl⟩; rw [G1t00], fun _ => ?_⟩
  --> x✝ : ¬(u = 0 ∧ B = 0)  ⊢ (if u = 0 ∧ B = 1 then G1t01 n j a else …) = G1r u B n j a
  refine ite_eq_iff'.2 ⟨by rintro ⟨rfl,rfl⟩; rw [G1t01], fun _ => ?_⟩
  --> x✝ : ¬(u = 0 ∧ B = 1)  ⊢ (if u = 0 ∧ B = 2 then G1t02 n j a else …) = G1r u B n j a
  refine ite_eq_iff'.2 ⟨by rintro ⟨rfl,rfl⟩; rw [G1t02], fun _ => ?_⟩
  --> x✝ : ¬(u = 0 ∧ B = 2)  ⊢ (if u = 0 ∧ B = 3 then G1t03 n j a else …) = G1r u B n j a
  refine ite_eq_iff'.2 ⟨by rintro ⟨rfl,rfl⟩; rw [G1t03], fun _ => ?_⟩
  --> x✝ : ¬(u = 0 ∧ B = 3)  ⊢ (if u = 1 ∧ B = 0 then G1t10 n j a else …) = G1r u B n j a
  refine ite_eq_iff'.2 ⟨by rintro ⟨rfl,rfl⟩; rw [G1t10], fun _ => ?_⟩
  --> x✝ : ¬(u = 1 ∧ B = 0)  ⊢ (if u = 1 ∧ B = 1 then G1t11 n j a else …) = G1r u B n j a
  refine ite_eq_iff'.2 ⟨by rintro ⟨rfl,rfl⟩; rw [G1t11], fun _ => ?_⟩
  --> x✝ : ¬(u = 1 ∧ B = 1)
  --> ⊢ (if u = 1 ∧ B = 2 then G1t12 n j a else if u = 1 ∧ B = 3 then G1t13 n j a else G1r u B n j a) = G1r u B n j a
  refine ite_eq_iff'.2 ⟨by rintro ⟨rfl,rfl⟩; rw [G1t12], fun _ => ?_⟩
  --> x✝ : ¬(u = 1 ∧ B = 2)  ⊢ (if u = 1 ∧ B = 3 then G1t13 n j a else G1r u B n j a) = G1r u B n j a
  refine ite_eq_iff'.2 ⟨by rintro ⟨rfl,rfl⟩; rw [G1t13], fun _ => ?_⟩
  --> x✝ : ¬(u = 1 ∧ B = 3)  ⊢ G1r u B n j a = G1r u B n j a
  rfl
lemma G2_ (u B n p:ℕ) : G2 u B n p = G2r u B n p := by
  unfold G2
  --> ⊢ (if u = 0 ∧ B = 0 then G2t00 n p else if u = 0 ∧ B = 1 then G2t01 n p else if u = 0 ∧ B = 2 then G2t02 n p else if u = 0 ∧ B = 3 then G2t03 n p else if u = 1 ∧ B = 0 then G2t10 n p else if u = 1 ∧ B = 1 then G2t11 n p else if u = 1 ∧ B = 2 then G2t12 n p else if u = 1 ∧ B = 3 then G2t13 n p else G2r u B n p) = G2r u B n p
  refine ite_eq_iff'.2 ⟨by rintro ⟨rfl,rfl⟩; rw [G2t00], fun _ => ?_⟩
  --> x✝ : ¬(u = 0 ∧ B = 0)  ⊢ (if u = 0 ∧ B = 1 then G2t01 n p else …) = G2r u B n p
  refine ite_eq_iff'.2 ⟨by rintro ⟨rfl,rfl⟩; rw [G2t01], fun _ => ?_⟩
  --> x✝ : ¬(u = 0 ∧ B = 1)  ⊢ (if u = 0 ∧ B = 2 then G2t02 n p else …) = G2r u B n p
  refine ite_eq_iff'.2 ⟨by rintro ⟨rfl,rfl⟩; rw [G2t02], fun _ => ?_⟩
  --> x✝ : ¬(u = 0 ∧ B = 2)  ⊢ (if u = 0 ∧ B = 3 then G2t03 n p else …) = G2r u B n p
  refine ite_eq_iff'.2 ⟨by rintro ⟨rfl,rfl⟩; rw [G2t03], fun _ => ?_⟩
  --> x✝ : ¬(u = 0 ∧ B = 3)  ⊢ (if u = 1 ∧ B = 0 then G2t10 n p else …) = G2r u B n p
  refine ite_eq_iff'.2 ⟨by rintro ⟨rfl,rfl⟩; rw [G2t10], fun _ => ?_⟩
  --> x✝ : ¬(u = 1 ∧ B = 0)  ⊢ (if u = 1 ∧ B = 1 then G2t11 n p else …) = G2r u B n p
  refine ite_eq_iff'.2 ⟨by rintro ⟨rfl,rfl⟩; rw [G2t11], fun _ => ?_⟩
  --> x✝ : ¬(u = 1 ∧ B = 1)
  --> ⊢ (if u = 1 ∧ B = 2 then G2t12 n p else if u = 1 ∧ B = 3 then G2t13 n p else G2r u B n p) = G2r u B n p
  refine ite_eq_iff'.2 ⟨by rintro ⟨rfl,rfl⟩; rw [G2t12], fun _ => ?_⟩
  --> x✝ : ¬(u = 1 ∧ B = 2)  ⊢ (if u = 1 ∧ B = 3 then G2t13 n p else G2r u B n p) = G2r u B n p
  refine ite_eq_iff'.2 ⟨by rintro ⟨rfl,rfl⟩; rw [G2t13], fun _ => ?_⟩
  --> x✝ : ¬(u = 1 ∧ B = 3)  ⊢ G2r u B n p = G2r u B n p
  rfl
lemma G3_ (u B p n:ℕ) : G3 u B p n = G3r u B p n := by
  unfold G3
  --> ⊢ (if u = 0 ∧ B = 0 then G3t00 p n else if u = 0 ∧ B = 1 then G3t01 p n else if u = 0 ∧ B = 2 then G3t02 p n else if u = 0 ∧ B = 3 then G3t03 p n else if u = 1 ∧ B = 0 then G3t10 p n else if u = 1 ∧ B = 1 then G3t11 p n else if u = 1 ∧ B = 2 then G3t12 p n else if u = 1 ∧ B = 3 then G3t13 p n else G3r u B p n) = G3r u B p n
  refine ite_eq_iff'.2 ⟨by rintro ⟨rfl,rfl⟩; rw [G3t00], fun _ => ?_⟩
  --> x✝ : ¬(u = 0 ∧ B = 0)  ⊢ (if u = 0 ∧ B = 1 then G3t01 p n else …) = G3r u B p n
  refine ite_eq_iff'.2 ⟨by rintro ⟨rfl,rfl⟩; rw [G3t01], fun _ => ?_⟩
  --> x✝ : ¬(u = 0 ∧ B = 1)  ⊢ (if u = 0 ∧ B = 2 then G3t02 p n else …) = G3r u B p n
  refine ite_eq_iff'.2 ⟨by rintro ⟨rfl,rfl⟩; rw [G3t02], fun _ => ?_⟩
  --> x✝ : ¬(u = 0 ∧ B = 2)  ⊢ (if u = 0 ∧ B = 3 then G3t03 p n else …) = G3r u B p n
  refine ite_eq_iff'.2 ⟨by rintro ⟨rfl,rfl⟩; rw [G3t03], fun _ => ?_⟩
  --> x✝ : ¬(u = 0 ∧ B = 3)  ⊢ (if u = 1 ∧ B = 0 then G3t10 p n else …) = G3r u B p n
  refine ite_eq_iff'.2 ⟨by rintro ⟨rfl,rfl⟩; rw [G3t10], fun _ => ?_⟩
  --> x✝ : ¬(u = 1 ∧ B = 0)  ⊢ (if u = 1 ∧ B = 1 then G3t11 p n else …) = G3r u B p n
  refine ite_eq_iff'.2 ⟨by rintro ⟨rfl,rfl⟩; rw [G3t11], fun _ => ?_⟩
  --> x✝ : ¬(u = 1 ∧ B = 1)
  --> ⊢ (if u = 1 ∧ B = 2 then G3t12 p n else if u = 1 ∧ B = 3 then G3t13 p n else G3r u B p n) = G3r u B p n
  refine ite_eq_iff'.2 ⟨by rintro ⟨rfl,rfl⟩; rw [G3t12], fun _ => ?_⟩
  --> x✝ : ¬(u = 1 ∧ B = 2)  ⊢ (if u = 1 ∧ B = 3 then G3t13 p n else G3r u B p n) = G3r u B p n
  refine ite_eq_iff'.2 ⟨by rintro ⟨rfl,rfl⟩; rw [G3t13], fun _ => ?_⟩
  --> x✝ : ¬(u = 1 ∧ B = 3)  ⊢ G3r u B p n = G3r u B p n
  rfl
lemma zO_ (S p q:ℕ) : zO S p q = zOr S p q := by
  unfold zO
  --> ⊢ (if S = 0 then zOt0 p q else if S = 1 then zOt1 p q else zOr S p q) = zOr S p q
  refine ite_eq_iff'.2 ⟨by rintro rfl; rw [zOt0], fun _ => ?_⟩
  --> x✝ : ¬S = 0  ⊢ (if S = 1 then zOt1 p q else zOr S p q) = zOr S p q
  refine ite_eq_iff'.2 ⟨by rintro rfl; rw [zOt1], fun _ => ?_⟩
  --> x✝ : ¬S = 1  ⊢ zOr S p q = zOr S p q
  rfl
lemma zR_ (S k p q:ℕ) : zR S k p q = zRr S k p q := by
  unfold zR
  --> ⊢ (if S = 0 then zRt0 k p q else if S = 1 then zRt1 k p q else zRr S k p q) = zRr S k p q
  refine ite_eq_iff'.2 ⟨by rintro rfl; rw [zRt0], fun _ => ?_⟩
  --> x✝ : ¬S = 0  ⊢ (if S = 1 then zRt1 k p q else zRr S k p q) = zRr S k p q
  refine ite_eq_iff'.2 ⟨by rintro rfl; rw [zRt1], fun _ => ?_⟩
  --> x✝ : ¬S = 1  ⊢ zRr S k p q = zRr S k p q
  rfl
lemma zD_ (S p q:ℕ) : zD S p q = zDr S p q := by
  unfold zD
  --> ⊢ (if S = 0 then zDt0 p q else if S = 1 then zDt1 p q else zDr S p q) = zDr S p q
  refine ite_eq_iff'.2 ⟨by rintro rfl; rw [zDt0], fun _ => ?_⟩
  --> x✝ : ¬S = 0  ⊢ (if S = 1 then zDt1 p q else zDr S p q) = zDr S p q
  refine ite_eq_iff'.2 ⟨by rintro rfl; rw [zDt1], fun _ => ?_⟩
  --> x✝ : ¬S = 1  ⊢ zDr S p q = zDr S p q
  rfl
lemma zQe (S k l a b c d p q:ℕ):zQ S k l a b c d p q=ZQ S k l a b c d:=by
  unfold zQ;split_ifs with h
  --> h : q < 78 ∧ zO S p q = 1 ∧ pI 2 (zB S q) p = a ∧ pJ 2 (zB S q) p = b ∧ ts q = c ∧ tu q = d
  --> ⊢ zR S k p q * zR S l p q * zD S p q = ZQ S k l a b c d
  · obtain ⟨_,h,A,B,C,D⟩:=h
    --> left✝ : q < 78;  h : zO S p q = 1;  A : pI 2 (zB S q) p = a;  B : pJ 2 (zB S q) p = b;  C : ts q = c
    --> D : tu q = d
    simp only [zR_,zRr,zD_,zDr,if_pos h,A,B,C,D,ZQ];split_ifs with e
    --> e : k = l
    --> ⊢ ZR S k a b c d * ZR S l a b c d * (1 / dp S a b c d) = ZR S k a b c d * ZR S k a b c d / dp S a b c d
    · subst e;/-> ⊢ ZR S k a b c d * ZR S k a b c d * (1 / dp S a b c d) = ZR S k a b c d * ZR S k a b c d / dp S a b c d -/ ring
    --> e : ¬k = l
    --> ⊢ ZR S k a b c d * ZR S l a b c d * (1 / dp S a b c d) = ZR S k a b c d * ZR S l a b c d / dp S a b c d
    · ring
  --> h : ¬(q < 78 ∧ zO S p q = 1 ∧ pI 2 (zB S q) p = a ∧ pJ 2 (zB S q) p = b ∧ ts q = c ∧ tu q = d)
  --> ⊢ ZQ S k l a b c d = ZQ S k l a b c d
  · rfl
lemma ZBfe (S a k l:ℕ):ZBf S a k l=ZBr S a k l:=by
  simp only [ZBf,ZBr,ZA,zQe];/-> ⊢ (if l ≤ k then ∑ x ∈ range a, ∑ x_1 ∈ range (min x (min (lm S k) (lm S l))), ∑ x_2 ∈ range x_1, if zL a x = xo (S + 1) (zL x_1 x_2) then ZQ S k l a x x_1 x_2 else 0 else 0) = if l ≤ k then ∑ b ∈ range a, ∑ c ∈ range (min b (min (lm S k) (lm S l))), ∑ d ∈ range c, if lb 2 a b = xo (S + 1) (lb 2 c d) then ZQ S k l a b c d else 0 else 0 -/ rfl
lemma ZB_ (S a k l:ℕ) : ZB S a k l = ZBr S a k l := by
  unfold ZB
  --> ⊢ (if S = 0 then ZBt0 a k l else if S = 1 then ZBt1 a k l else ZBr S a k l) = ZBr S a k l
  refine ite_eq_iff'.2 ⟨by rintro rfl; rw [ZBt0,ZBfe], fun _ => ?_⟩
  --> x✝ : ¬S = 0  ⊢ (if S = 1 then ZBt1 a k l else ZBr S a k l) = ZBr S a k l
  refine ite_eq_iff'.2 ⟨by rintro rfl; rw [ZBt1,ZBfe], fun _ => ?_⟩
  --> x✝ : ¬S = 1  ⊢ ZBr S a k l = ZBr S a k l
  rfl
lemma qNe (u b i j:ℕ):qN u b i j=∑m∈range (bn u b),qC u b i m*qC u b j m:=by
  unfold qN
  --> ⊢ (if u = 1 ∧ b = 0 then ∑ m ∈ range (bn u b), qCt10 i m * qCt10 j m else if u = 1 ∧ b = 1 then ∑ m ∈ range (bn u b), qCt11 i m * qCt11 j m else if u = 1 ∧ b = 2 then ∑ m ∈ range (bn u b), qCt12 i m * qCt12 j m else if u = 1 ∧ b = 3 then ∑ m ∈ range (bn u b), qCt13 i m * qCt13 j m else …) = ∑ m ∈ range (bn u b), qC u b i m * qC u b j m
  refine ite_eq_iff'.2 ⟨by rintro ⟨rfl,rfl⟩;simp [qC],fun _=>?_⟩
  --> x✝ : ¬(u = 1 ∧ b = 0)  ⊢ (if u = 1 ∧ b = 1 then … else …) = …
  refine ite_eq_iff'.2 ⟨by rintro ⟨rfl,rfl⟩;simp [qC],fun _=>?_⟩
  --> x✝ : ¬(u = 1 ∧ b = 1)  ⊢ (if u = 1 ∧ b = 2 then … else …) = …
  refine ite_eq_iff'.2 ⟨by rintro ⟨rfl,rfl⟩;simp [qC],fun _=>?_⟩
  --> x✝ : ¬(u = 1 ∧ b = 2)  ⊢ (if u = 1 ∧ b = 3 then … else …) = …
  refine ite_eq_iff'.2 ⟨by rintro ⟨rfl,rfl⟩;simp [qC],fun _=>?_⟩
  --> x✝ : ¬(u = 1 ∧ b = 3)
  --> ⊢ ∑ m ∈ range (bn u b), qC u b i m * qC u b j m = ∑ m ∈ range (bn u b), qC u b i m * qC u b j m
  rfl
lemma qPe (u b i j:ℕ):qP u b i j=∑m∈range (bn u b),(qh u*qC u b i m-qR u)*(qh u*qC u b j m-qR u):=by
  have e (x y:ℝ):(qh u*x-qR u)*(qh u*y-qR u)=qh u*(qh u*(x*y)-qR u*(x+y))+qR u^2:=by ring
  simp only [e,qP,qNe,qS_,qSr,sum_add_distrib,←mul_sum,sum_sub_distrib,sum_const,card_range,nsmul_eq_mul,Nat.cast_sum,Nat.cast_mul]
lemma qpert (n:ℕ) (A B:ℕ→ℕ→ℝ) (e:ℝ) (h:Numerics.psd n A) (l:∀i< n,∀j< n,|B i j-A i j-(if i=j then n*e else 0)|≤(if j≤ i then tri i j else 0)*e):Numerics.psd n B:=by
  intro x
  let t (i j:ℕ):ℝ:=if j≤ i then tri i j else 0
  have T (i j):t i j+t j i=2:=by simp only [t,tri];/-> ⊢ ((if j ≤ i then ↑(if i = j then 1 else 2) else 0) + if i ≤ j then ↑(if j = i then 1 else 2) else 0) = 2 -/ split_ifs <;> first | omega | norm_num
  have a:∑i∈range n,∑j∈range n,(x i*A i j*x j+(if i=j then n*e*x i^2 else 0))≤∑i∈range n,∑j∈range n,(x i*B i j*x j+(t i j*(e*x i^2/2)+t i j*(e*x j^2/2))):=by
    refine sum_le_sum fun i I=>sum_le_sum fun j J=>?_
    --> i : ℕ;  I : i ∈ range n;  j : ℕ;  J : j ∈ range n  ⊢ … ≤ x i * B i j * x j + …
    obtain ⟨a,b⟩:=abs_le.1 (l i (mem_range.1 I) j (mem_range.1 J))
    --> a : -((if j ≤ i then tri i j else 0) * e) ≤ B i j - A i j - if i = j then ↑n * e else 0
    --> b : (B i j - A i j - if i = j then ↑n * e else 0) ≤ (if j ≤ i then tri i j else 0) * e
    have c:(if i=j then n*e*x i^2 else 0)=(if i=j then n*e else 0)*x i*x j:=by split_ifs with h <;> simp [h,sq,mul_assoc]
    rw [c];dsimp only [t];/-> ⊢ x i * A i j * x j + (if i = j then ↑n * e else 0) * x i * x j ≤ x i * B i j * x j + ((if j ≤ i then tri i j else 0) * (e * x i ^ 2 / 2) + (if j ≤ i then tri i j else 0) * (e * x j ^ 2 / 2)) -/ linarith [mul_le_mul_of_nonneg_right a (sq_nonneg (x i+x j)),mul_le_mul_of_nonneg_right b (sq_nonneg (x i-x j))]
  have b:∑i∈range n,∑j∈range n,t i j*(e*x i^2/2)+∑i∈range n,∑j∈range n,t i j*(e*x j^2/2)=∑i∈range n,∑j∈range n,(if i=j then n*e*x i^2 else 0):=by
    rw [sum_comm (f:=fun i j=>t i j*(e*x j^2/2)),←sum_add_distrib];refine sum_congr rfl fun i I=>?_
    --> i : ℕ;  I : i ∈ range n  ⊢ … + ∑ x_1 ∈ range n, t x_1 i * (e * x i ^ 2 / 2) = …
    simp only [←sum_add_distrib,←add_mul,T,sum_ite_eq,if_pos I,sum_const,card_range,nsmul_eq_mul];/-> ⊢ ↑n * (2 * (e * x i ^ 2 / 2)) = ↑n * e * x i ^ 2 -/ ring
  simp only [sum_add_distrib] at a;/-> a : (∑ x_1 ∈ range n, ∑ x_2 ∈ range n, x x_1 * A x_1 x_2 * x x_2 + ∑ x_1 ∈ range n, ∑ x_2 ∈ range n, if x_1 = x_2 then ↑n * e * x x_1 ^ 2 else 0) ≤ ∑ x_1 ∈ range n, ∑ x_2 ∈ range n, x x_1 * B x_1 x_2 * x x_2 + (∑ x_1 ∈ range n, ∑ x_2 ∈ range n, t x_1 x_2 * (e * x x_1 ^ 2 / 2) + ∑ x_1 ∈ range n, ∑ x_2 ∈ range n, t x_1 x_2 * (e * x x_2 ^ 2 / 2)) -/ linarith [h x]
lemma qerr (n:ℕ) (a b c d:ℕ→ℝ) (e L:ℝ) (E:0≤e) (h:(∀m< n,|a m-c m|≤e)∧∑m∈range n,(|a m|+e)≤L) (k:(∀m< n,|b m-d m|≤e)∧∑m∈range n,(|b m|+e)≤L):|∑m∈range n,a m*b m-∑m∈range n,c m*d m|≤2*e*L:=by
  rw [←sum_sub_distrib];refine (abs_sum_le_sum_abs _ _).trans ((sum_le_sum (g:=fun m=>(|a m|+e)*e+(|b m|+e)*e) fun m M=>?_).trans ?_)
  --> m : ℕ;  M : m ∈ range n  ⊢ |a m * b m - c m * d m| ≤ (|a m| + e) * e + (|b m| + e) * e
  · have p:=h.1 m (mem_range.1 M);have q:=k.1 m (mem_range.1 M)
    --> p : |a m - c m| ≤ e;  q : |b m - d m| ≤ e
    rw [show a m*b m-c m*d m=a m*(b m-d m)+d m*(a m-c m) by ring]
    --> ⊢ |a m * (b m - d m) + d m * (a m - c m)| ≤ (|a m| + e) * e + (|b m| + e) * e
    refine (abs_add_le _ _).trans ?_;rw [abs_mul,abs_mul]
    --> ⊢ |a m| * |b m - d m| + |d m| * |a m - c m| ≤ (|a m| + e) * e + (|b m| + e) * e
    have r:|d m|≤|b m|+e:=by linarith [abs_sub_abs_le_abs_sub (d m) (b m),abs_sub_comm (d m) (b m)]
    have s:|a m|≤|a m|+e:=by linarith
    gcongr
  --> ⊢ ∑ i ∈ range n, ((|a i| + e) * e + (|b i| + e) * e) ≤ 2 * e * L
  · rw [sum_add_distrib,←sum_mul,←sum_mul];/-> ⊢ (∑ i ∈ range n, (|a i| + e)) * e + (∑ i ∈ range n, (|b i| + e)) * e ≤ 2 * e * L -/ nlinarith [h.2,k.2]

-- Left out here: 33 repetitive declarations (f1, f2, f3, …, Bd).
section
variable {α β ι κ:Type} [MeasurableSpace α] [MeasurableSpace β] {μ:Measure α} {ν:Measure β} {f g h:α→ℝ}
@[fun_prop] structure Gd (μ:Measure α) (f:α→ℝ):Prop where
  b : Bd f
  i : Integrable f μ
@[fun_prop] lemma Gd.bd {α:Type} [MeasureSpace α] {f:α→ℝ} (h:Gd volume f):Bd f := h.1
@[fun_prop] lemma Bd.const (c:ℝ):Bd (fun _:α=>c) := ⟨measurable_const,|c|,fun _=>le_rfl⟩
@[fun_prop] lemma Bd.add (a:Bd f) (b:Bd g):Bd (fun x=>f x+g x) := …  -- left out, as it's much like another proof
@[fun_prop] lemma Bd.mul (a:Bd f) (b:Bd g):Bd (fun x=>f x*g x) := …  -- left out, as it's much like another proof
@[fun_prop] lemma Bd.neg (a:Bd f):Bd (fun x=> -f x) := by simpa using (Bd.const (-1)).mul a
@[fun_prop] lemma Bd.sub (a:Bd f) (b:Bd g):Bd (fun x=>f x-g x) := a.add b.neg
@[fun_prop] lemma Bd.pow (a:Bd f) (n:ℕ):Bd (fun x=>f x^n) := …  -- left out, as it's much like another proof
lemma Bd.cmp (a:Bd f) {m:β→α} (b:Measurable m):Bd (fun x=>f (m x)) := ⟨a.1.comp b,a.2.imp fun _ h _=>h _⟩
lemma Bd.sum' {s:Finset ι} {f:ι→α→ℝ} (a:∀i∈s,Bd (f i)):Bd (fun x=>∑i∈s,f i x) := by
  rw [←Finset.sum_fn];/-> ⊢ Bd (∑ c ∈ s, f c) -/ exact sum_induction _ Bd (fun _ _=>Bd.add) (Bd.const 0) a
@[fun_prop] lemma Bd.sum {s:Finset ι} {f:ι→α→ℝ} (a:∀i,Bd (f i)):Bd (fun x=>∑i∈s,f i x) := Bd.sum' fun i _=>a i
@[fun_prop] lemma Bd.prod {s:Finset ι} {f:ι→α→ℝ} (a:∀i,Bd (f i)):Bd (fun x=>∏i∈s,f i x) := by
  rw [←Finset.prod_fn];exact prod_induction _ Bd (fun _ _=>Bd.mul) (Bd.const 1) fun i _=>a i
lemma Bd.gd [IsFiniteMeasure μ] (a:Bd f):Gd μ f := ⟨a,a.2.elim fun C c=>.of_bound a.1.aestronglyMeasurable C (ae_of_all _ c)⟩
@[fun_prop] lemma Gd.add (a:Gd μ f) (b:Gd μ g):Gd μ (fun x=>f x+g x) := ⟨a.1.add b.1,a.2.add b.2⟩
@[fun_prop] lemma Gd.sub (a:Gd μ f) (b:Gd μ g):Gd μ (fun x=>f x-g x) := ⟨a.1.sub b.1,a.2.sub b.2⟩
@[fun_prop] lemma Gd.mul (a:Bd f) (b:Gd μ g):Gd μ (fun x=>f x*g x) := ⟨a.mul b.1,a.2.elim fun _ c=>b.2.bdd_mul a.1.aestronglyMeasurable (ae_of_all _ c)⟩
@[fun_prop] lemma Gd.sq (a:Gd μ f):Gd μ (fun x=>f x^2) := by simpa only [pow_two] using Gd.mul a.1 a
lemma Gd.sum' {s:Finset ι} {f:ι→α→ℝ} (a:∀i∈s,Gd μ (f i)):Gd μ (fun x=>∑i∈s,f i x) := ⟨.sum' fun i h=>(a i h).1,integrable_finset_sum _ fun i h=>(a i h).2⟩
@[fun_prop] lemma Gd.sum {s:Finset ι} {f:ι→α→ℝ} (a:∀i,Gd μ (f i)):Gd μ (fun x=>∑i∈s,f i x) := .sum' fun i _=>a i
lemma Gd.l2 (a:Gd μ f):MemLp f 2 μ := (memLp_two_iff_integrable_sq a.2.1).2 a.sq.2
def ip (μ:Measure α) (f g:α→ℝ):ℝ := ∫x,f x*g x ∂μ
def lc (s:Finset ι) (c:ι→ℝ) (e:ι→α→ℝ) (x:α):ℝ := ∑i∈s,c i*e i x
variable {s:Finset ι} {c:ι→ℝ} {e:ι→α→ℝ}
@[fun_prop] lemma glc (a:∀i,Gd μ (e i)):Gd μ (lc s c e) := .sum fun i=>.mul (.const _) (a i)
lemma ipc (f g:α→ℝ):ip μ f g=ip μ g f := by simp only [ip,mul_comm]
lemma ip0 (μ:Measure α) (f:α→ℝ):0≤ ip μ f f := integral_nonneg fun _=>mul_self_nonneg _
lemma ipsq (f:α→ℝ):ip μ f f=∫x,f x^2 ∂μ := by simp only [ip,sq]
lemma ipw (w f g:α→ℝ):ip μ (fun x=>w x*f x) g=ip μ f (fun x=>w x*g x) := by unfold ip;congr 1;ext x;/-> x : α  ⊢ (fun x => w x * f x) x * g x = f x * (fun x => w x * g x) x -/ ring
lemma ipk (w:ℝ) (f g:α→ℝ):ip μ (fun x=>w*f x) g=w*ip μ f g := by simp only [ip,mul_assoc,integral_const_mul]
lemma ipk' (w:ℝ) (f g:α→ℝ):ip μ f (fun x=>w*g x)=w*ip μ f g := by rw [ipc,ipk,ipc]
lemma ipl2 (a:∀i,MemLp (e i) 2 μ) (b:MemLp f 2 μ):ip μ (lc s c e) f=∑i∈s,c i*ip μ (e i) f := by
  simp only [ip,lc,sum_mul,mul_assoc,←integral_const_mul]
  --> ⊢ ∫ (x : α), ∑ x_1 ∈ s, c x_1 * (e x_1 x * f x) ∂μ = ∑ i ∈ s, ∫ (a : α), c i * (e i a * f a) ∂μ
  exact integral_finset_sum _ fun i _=>((a i).integrable_mul b).const_mul _
lemma ipl (a:∀i,Gd μ (e i)) (b:Gd μ f):ip μ (lc s c e) f=∑i∈s,c i*ip μ (e i) f := ipl2 (fun i=>(a i).l2) b.l2
lemma ipr (a:∀i,Gd μ (e i)) (b:Gd μ f):ip μ f (lc s c e)=∑i∈s,c i*ip μ f (e i) := by simp only [ipc f,ipl a b]
lemma ips (a:MemLp f 2 μ) (b:MemLp g 2 μ) (c:MemLp h 2 μ):ip μ (fun x=>f x-g x) h=ip μ f h-ip μ g h := by
  simp only [ip,sub_mul];/-> ⊢ ∫ (x : α), f x * h x - g x * h x ∂μ = ∫ (x : α), f x * h x ∂μ - ∫ (x : α), g x * h x ∂μ -/ exact integral_sub (a.integrable_mul c) (b.integrable_mul c)
lemma ipww {w:α→ℝ} (W:Bd w) (a:Gd μ f) (b:Gd μ g):ip μ (fun x=>w x*(f x-g x)) (fun x=>f x-g x)=ip μ (fun x=>w x*f x) f-2*ip μ (fun x=>w x*g x) f+ip μ (fun x=>w x*g x) g := by
  have:=a.1;have:=b.1
  --> this✝ : Bd f;  this : Bd g
  unfold ip;rw [←integral_const_mul,←integral_sub,←integral_add]
  --> ⊢ ∫ (x : α), (fun x => w x * (f x - g x)) x * (fun x => f x - g x) x ∂μ = ∫ (a : α), (fun x => w x * f x) a * f a - 2 * ((fun x => w x * g x) a * f a) + (fun x => w x * g x) a * g a ∂μ
  · congr 1;ext x;/-> x : α  ⊢ … = (fun x => w x * f x) x * f x - 2 * ((fun x => w x * g x) x * f x) + (fun x => w x * g x) x * g x -/ ring
  --> ⊢ Integrable (fun a => (fun x => w x * f x) a * f a - 2 * ((fun x => w x * g x) a * f a)) μ
  all_goals apply Gd.i;fun_prop
lemma ipss (a:Gd μ f) (b:Gd μ g):ip μ (fun x=>f x-g x) (fun x=>f x-g x)=ip μ f f-2*ip μ g f+ip μ g g := by
  simpa using ipww (.const 1) a b
lemma ipam (a:Gd μ f) (b:Gd μ g) {t:ℝ} (h:0<t):2*ip μ g f≤t*ip μ f f+ip μ g g/t := by
  have:=ip0 μ (fun x=>t*f x-g x)
  --> this : 0 ≤ ip μ (fun x => t * f x - g x) fun x => t * f x - g x
  rw [ipss (.mul (.const t) a) b] at this;simp only [ipk,ipk'] at this
  --> this : 0 ≤ t * (t * ip μ f f) - 2 * (t * ip μ g f) + ip μ g g
  field_simp;/-> ⊢ 2 * ip μ g f * t ≤ t ^ 2 * ip μ f f + ip μ g g -/ linarith
lemma ipwl {w:α→ℝ} (W:Bd w) {t:Finset κ} {d:κ→ℝ} {k:κ→α→ℝ} (a:∀i,Gd μ (e i)) (b:∀i,Gd μ (k i)):ip μ (fun x=>w x*lc s c e x) (lc t d k)=∑i∈s,∑j∈t,c i*ip μ (fun x=>w x*e i x) (k j)*d j := by
  rw [ipw,ipl a (.mul W (glc b))];refine sum_congr rfl fun i _=>?_
  --> i : ι;  x✝ : i ∈ s
  --> ⊢ (c i * ip μ (e i) fun x => w x * lc t d k x) = ∑ j ∈ t, c i * ip μ (fun x => w x * e i x) (k j) * d j
  rw [←ipw,ipr b (.mul W (a i)),mul_sum];/-> ⊢ ∑ i_1 ∈ t, c i * (d i_1 * ip μ (fun x => w x * e i x) (k i_1)) = … -/ exact sum_congr rfl fun _ _=>by ring
lemma ipll {t:Finset κ} {d:κ→ℝ} {k:κ→α→ℝ} (a:∀i,Gd μ (e i)) (b:∀i,Gd μ (k i)):ip μ (lc s c e) (lc t d k)=∑i∈s,∑j∈t,c i*ip μ (e i) (k j)*d j := by
  simpa using ipwl (s:=s) (t:=t) (c:=c) (d:=d) (.const 1) a b
def ON [DecidableEq ι] (μ:Measure α) (s:Finset ι) (e:ι→α→ℝ) := ∀i∈s,∀j∈s,ip μ (e i) (e j)=if i=j then 1 else 0
lemma ON.co [DecidableEq ι] (o:ON μ s e) (a:∀i,Gd μ (e i)) {i} (h:i∈s):ip μ (e i) (lc s c e)=c i := by
  rw [ipr a (a i),sum_congr rfl fun j k=>by rw [o i h j k]];/-> ⊢ (∑ j ∈ s, c j * if i = j then 1 else 0) = c i -/ simp [h]
lemma ON.nn [DecidableEq ι] (o:ON μ s e) (a:∀i,Gd μ (e i)):ip μ (lc s c e) (lc s c e)=∑i∈s,c i^2 := by
  rw [ipl a (glc a)];/-> ⊢ ∑ i ∈ s, c i * ip μ (e i) (lc s c e) = ∑ i ∈ s, c i ^ 2 -/ exact sum_congr rfl fun i h=>by rw [o.co a h,sq]
def rs (μ:Measure α) (s:Finset ι) (e:ι→α→ℝ) (f:α→ℝ) := fun x=>f x-lc s (fun i=>ip μ (e i) f) e x
lemma rs2 (a:∀i,Gd μ (e i)) (b:MemLp f 2 μ):MemLp (rs μ s e f) 2 μ := b.sub (glc a).l2
lemma rsi (a:∀i,Gd μ (e i)) (b:MemLp f 2 μ) (c:MemLp g 2 μ):ip μ (rs μ s e f) g=ip μ f g-∑i∈s,ip μ (e i) f*ip μ (e i) g := by
  unfold rs;/-> ⊢ ip μ (fun x => f x - lc s (fun i => ip μ (e i) f) e x) g = ip μ f g - ∑ i ∈ s, ip μ (e i) f * ip μ (e i) g -/ rw [ips b (glc a).l2 c,ipl2 (fun i=>(a i).l2) c]
lemma ON.r0 [DecidableEq ι] (o:ON μ s e) (a:∀i,Gd μ (e i)) (b:MemLp f 2 μ) {i} (h:i∈s):ip μ (e i) (rs μ s e f)=0 := by
  unfold rs;/-> ⊢ (ip μ (e i) fun x => f x - lc s (fun i => ip μ (e i) f) e x) = 0 -/ rw [ipc,ips b (glc a).l2 (a i).l2,ipc (lc _ _ _),o.co a h,ipc,sub_self]
lemma ON.rr [DecidableEq ι] (o:ON μ s e) (a:∀i,Gd μ (e i)) (b:MemLp f 2 μ) (c:MemLp g 2 μ):ip μ (rs μ s e f) (rs μ s e g)=ip μ f g-∑i∈s,ip μ (e i) f*ip μ (e i) g := by
  rw [ipc,rsi a c (rs2 a b),sum_eq_zero fun i h=>by rw [o.r0 a b h,mul_zero],sub_zero,ipc,rsi a b c]
structure Fr (μ:Measure α) (e:ι→α→ℝ):Prop where
  l : ∀i,MemLp (e i) 2 μ
  s : ∀f,MemLp f 2 μ→ HasSum (fun i=>ip μ (e i) f^2) (ip μ f f)
lemma ipin (a b:Lp ℝ 2 μ) (h:a=ᵐ[μ]f) (k:b=ᵐ[μ]g):inner ℝ a b=ip μ f g := by
  rw [L2.inner_def];apply integral_congr_ae;filter_upwards [h,k] with x h k;/-> x : α;  h : ↑↑a x = f x;  k : ↑↑b x = g x  ⊢ inner ℝ (↑↑a x) (↑↑b x) = f x * g x -/ simp [h,k,mul_comm]
lemma frb (b:HilbertBasis ι ℝ (Lp ℝ 2 μ)) (h:∀i,b i=ᵐ[μ]e i):Fr μ e := by
  refine ⟨fun i=>(Lp.memLp _).ae_eq (h i),fun f k=>?_⟩
  --> f : α → ℝ;  k : MemLp f 2 μ  ⊢ HasSum (fun i => ip μ (e i) f ^ 2) (ip μ f f)
  have:=b.hasSum_inner_mul_inner (k.toLp f) (k.toLp f)
  --> this : HasSum (fun i => inner ℝ (MemLp.toLp f k) (b i) * inner ℝ (b i) (MemLp.toLp f k)) (inner ℝ (MemLp.toLp f k) (MemLp.toLp f k))
  have K:=k.coeFn_toLp
  --> K : ↑↑(MemLp.toLp f k) =ᵐ[μ] f
  simpa only [ipin _ _ K K,ipin _ _ K (h _),ipin _ _ (h _) K,ipc f (e _),sq] using this
lemma frex [IsSeparable μ]:∃e:ℕ→α→ℝ,Fr μ e := by
  obtain ⟨w,b,-⟩:=exists_hilbertBasis ℝ (Lp ℝ 2 μ)
  --> w : Set ↥(Lp ℝ 2 μ);  b : HilbertBasis ↑w ℝ ↥(Lp ℝ 2 μ)
  have:Fact ((2:ENNReal)≠⊤):=⟨by simp⟩
  have:Countable w:=by
    apply Pairwise.countable_of_isOpen_disjoint (s:=fun i=>Metric.ball (b i) (1/2)) _ (fun _=>Metric.isOpen_ball) (fun _=>by simp)
    --> ⊢ Pairwise (Disjoint on fun i => Metric.ball (b i) (1 / 2))
    intro i j h;apply Metric.ball_disjoint_ball
    --> i j : ↑w;  h : i ≠ j  ⊢ 1 / 2 + 1 / 2 ≤ dist (b i) (b j)
    have:=norm_sub_sq_real (b i) (b j)
    --> this : ‖b i - b j‖ ^ 2 = ‖b i‖ ^ 2 - 2 * inner ℝ (b i) (b j) + ‖b j‖ ^ 2
    rw [b.orthonormal.1,b.orthonormal.1,b.orthonormal.2 h] at this
    --> this : ‖b i - b j‖ ^ 2 = 1 ^ 2 - 2 * 0 + 1 ^ 2
    rw [dist_eq_norm];/-> ⊢ 1 / 2 + 1 / 2 ≤ ‖b i - b j‖ -/ nlinarith [norm_nonneg (b i-b j)]
  obtain ⟨k,K⟩:=exists_injective_nat w
  --> k : ↑w → ℕ;  K : Injective k
  have F:=frb b fun _=>EventuallyEq.rfl
  --> F : Fr μ fun x => ↑↑(b x)
  refine ⟨extend k (fun i=>⇑(b i)) 0,fun n=>?_,fun f h=>?_⟩
  --> n : ℕ  ⊢ MemLp (Function.extend k (fun i => ↑↑(b i)) 0 n) 2 μ
  · by_cases h:∃i,k i=n
    --> h : ∃ i, k i = n
    · obtain ⟨i,rfl⟩:=h;rw [K.extend_apply];/-> i : ↑w  ⊢ MemLp (↑↑(b i)) 2 μ -/ exact F.l i
    --> h : ¬∃ i, k i = n
    · rw [extend_apply' _ _ _ h];/-> ⊢ MemLp (0 n) 2 μ -/ exact MemLp.zero
  --> f : α → ℝ;  h : MemLp f 2 μ
  --> ⊢ HasSum (fun i => ip μ (Function.extend k (fun i => ↑↑(b i)) 0 i) f ^ 2) (ip μ f f)
  · rw [←K.hasSum_iff]
    --> ⊢ HasSum ((fun i => ip μ (Function.extend k (fun i => ↑↑(b i)) 0 i) f ^ 2) ∘ k) (ip μ f f)
    · simpa only [comp_def,K.extend_apply] using F.s f h
    --> ⊢ ∀ x ∉ Set.range k, ip μ (Function.extend k (fun i => ↑↑(b i)) 0 x) f ^ 2 = 0
    · intro n h;rw [extend_apply' _ _ _ h];/-> n : ℕ;  h : n ∉ Set.range k  ⊢ ip μ (0 n) f ^ 2 = 0 -/ simp [ip]
lemma frext [IsSeparable μ] {n:ℕ} {p:ℕ→α→ℝ} (o:ON μ (range n) p) (a:∀i,Gd μ (p i)):∃e:ℕ→α→ℝ,Fr μ e∧∀i<n,e i=p i := by
  obtain ⟨e,E⟩:=frex (μ:=μ)
  --> e : ℕ → α → ℝ;  E : Fr μ e
  refine ⟨fun i=>if i<n then p i else rs μ (range n) p (e (i-n)),⟨fun i=>?_,fun f h=>?_⟩,fun i h=>if_pos h⟩
  --> i : ℕ  ⊢ MemLp (if i < n then p i else rs μ (range n) p (e (i - n))) 2 μ
  · split_ifs;/-> h✝ : i < n  ⊢ MemLp (p i) 2 μ -/ exacts [(a i).l2,rs2 a (E.l _)]
  --> f : α → ℝ;  h : MemLp f 2 μ
  --> ⊢ HasSum (fun i => ip μ (if i < n then p i else rs μ (range n) p (e (i - n))) f ^ 2) (ip μ f f)
  rw [←hasSum_nat_add_iff' n]
  --> ⊢ HasSum (fun n_1 => ip μ (if n_1 + n < n then p (n_1 + n) else rs μ (range n) p (e (n_1 + n - n))) f ^ 2) (ip μ f f - ∑ i ∈ range n, …)
  convert! E.s _ (rs2 (s:=range n) a h) using 1
  --> ⊢ … = fun i => ip μ (e i) (rs μ (range n) p f) ^ 2
  · ext i;rw [if_neg (by omega),Nat.add_sub_cancel,ipc (e i),rsi a h (E.l i),rsi a (E.l i) h,ipc f];/-> i : ℕ  ⊢ (ip μ (e i) f - ∑ i_1 ∈ range n, ip μ (p i_1) (e i) * ip μ (p i_1) f) ^ 2 = (ip μ (e i) f - ∑ i_1 ∈ range n, ip μ (p i_1) f * ip μ (p i_1) (e i)) ^ 2 -/ simp only [mul_comm]
  --> ⊢ ip μ f f - … = ip μ (rs μ (range n) p f) (rs μ (range n) p f)
  · rw [o.rr a h h];congr 1;/-> ⊢ … = ∑ i ∈ range n, ip μ (p i) f * ip μ (p i) f -/ exact sum_congr rfl fun i h=>by rw [if_pos (mem_range.1 h),sq]
lemma fatou {F:ℕ→α→ℝ} {C:ℝ} (a:∀n,Integrable (F n) μ) (p:∀n x,0≤F n x) (b:∀n,∫x,F n x ∂μ≤C) (t:∀ᵐx∂μ,Tendsto (F · x) atTop (𝓝 (f x))):Integrable f μ∧∫x,f x ∂μ≤C := by
  have m:=aestronglyMeasurable_of_tendsto_ae _ (fun n=>(a n).1) t
  --> m : AEStronglyMeasurable f μ
  have P:0≤ᵐ[μ]f:=t.mono fun x h=>ge_of_tendsto' h (p · x)
  have:∫⁻x,.ofReal (f x) ∂μ≤.ofReal C:=by
    rw [←lintegral_congr_ae (t.mono fun x h=>(ENNReal.tendsto_ofReal h).liminf_eq)]
    --> ⊢ ∫⁻ (a : α), liminf (fun a_1 => ENNReal.ofReal (F a_1 a)) atTop ∂μ ≤ ENNReal.ofReal C
    refine (lintegral_liminf_le' fun n=>(a n).aemeasurable.ennreal_ofReal).trans (liminf_le_of_frequently_le' (.of_forall fun n=>?_))
    --> n : ℕ  ⊢ ∫⁻ (a : α), ENNReal.ofReal (F n a) ∂μ ≤ ENNReal.ofReal C
    rw [←ofReal_integral_eq_lintegral_ofReal (a n) (ae_of_all _ (p n))];/-> ⊢ ENNReal.ofReal (∫ (x : α), F n x ∂μ) ≤ ENNReal.ofReal C -/ exact ENNReal.ofReal_le_ofReal (b n)
  refine ⟨⟨m,(hasFiniteIntegral_iff_ofReal P).2 (this.trans_lt (by simp))⟩,?_⟩
  --> ⊢ ∫ (x : α), f x ∂μ ≤ C
  rw [integral_eq_lintegral_of_nonneg_ae P m];/-> ⊢ (∫⁻ (a : α), ENNReal.ofReal (f a) ∂μ).toReal ≤ C -/ exact ENNReal.toReal_le_of_le_ofReal ((integral_nonneg (p 0)).trans (b 0)) this
def tp (f:α→ℝ) (g:β→ℝ) (x:α×β) := f x.1*g x.2
variable [SigmaFinite μ] [SigmaFinite ν]
lemma gtp {g:β→ℝ} (a:Gd μ f) (b:Gd ν g):Gd (μ.prod ν) (tp f g) := ⟨(a.1.cmp measurable_fst).mul (b.1.cmp measurable_snd),a.2.mul_prod b.2⟩
lemma iptp (f h:α→ℝ) (g k:β→ℝ):ip (μ.prod ν) (tp f g) (tp h k)=ip μ f h*ip ν g k := by
  unfold ip tp;rw [←integral_prod_mul];congr 1;ext x;/-> x : α × β  ⊢ f x.1 * g x.2 * (h x.1 * k x.2) = f x.1 * h x.1 * (g x.2 * k x.2) -/ ring
lemma tp2 {g:β→ℝ} (a:MemLp f 2 μ) (b:MemLp g 2 ν):MemLp (tp f g) 2 (μ.prod ν) := by
  refine (memLp_two_iff_integrable_sq (f:=tp f g) (a.1.comp_fst.mul b.1.comp_snd)).2 ?_
  --> ⊢ Integrable (fun x => tp f g x ^ 2) (μ.prod ν)
  simpa only [tp,mul_pow] using a.integrable_sq.mul_prod b.integrable_sq
lemma sl2 {F:α×β→ℝ} (a:MemLp F 2 (μ.prod ν)):∀ᵐy∂ν,MemLp (fun x=>F (x,y)) 2 μ := by
  filter_upwards [a.integrable_sq.prod_left_ae,a.1.prodMk_right] with y h k using (memLp_two_iff_integrable_sq k).2 h
lemma co2 {F:α×β→ℝ} (a:MemLp F 2 (μ.prod ν)) (b:MemLp f 2 μ):MemLp (fun y=>ip μ f fun x=>F (x,y)) 2 ν := by
  have m:AEStronglyMeasurable (fun y=>ip μ f fun x=>F (x,y)) ν:=(b.1.comp_fst.mul a.1).prod_swap.integral_prod_right'
  refine (memLp_two_iff_integrable_sq m).2 ((a.integrable_sq.integral_prod_right.const_mul (ip μ f f)).mono' (m.pow 2) ?_)
  --> ⊢ ∀ᵐ (a : β) ∂ν, ‖(ip μ f fun x => F (x, a)) ^ 2‖ ≤ ip μ f f * ∫ (x : α), F (x, a) ^ 2 ∂μ
  filter_upwards [sl2 a] with y h
  --> y : β;  h : MemLp (fun x => F (x, y)) 2 μ
  --> ⊢ ‖(ip μ f fun x => F (x, y)) ^ 2‖ ≤ ip μ f f * ∫ (x : α), F (x, y) ^ 2 ∂μ
  have:=real_inner_mul_inner_self_le (b.toLp _) (h.toLp _)
  --> this : inner ℝ (MemLp.toLp f b) (MemLp.toLp (fun x => F (x, y)) h) * inner ℝ (MemLp.toLp f b) (MemLp.toLp (fun x => F (x, y)) h) ≤ inner ℝ (MemLp.toLp f b) (MemLp.toLp f b) * inner ℝ (MemLp.toLp (fun x => F (x, y)) h) (MemLp.toLp (fun x => F (x, y)) h)
  have B:=b.coeFn_toLp;have H:=h.coeFn_toLp
  --> B : ↑↑(MemLp.toLp f b) =ᵐ[μ] f;  H : ↑↑(MemLp.toLp (fun x => F (x, y)) h) =ᵐ[μ] fun x => F (x, y)
  rw [ipin _ _ B B,ipin _ _ B H,ipin _ _ H H] at this
  --> this : ((ip μ f fun x => F (x, y)) * ip μ f fun x => F (x, y)) ≤ ip μ f f * ip μ (fun x => F (x, y)) fun x => F (x, y)
  rwa [Real.norm_of_nonneg (sq_nonneg _),←ipsq,sq]
lemma coi {F:α×β→ℝ} {g:β→ℝ} (a:MemLp F 2 (μ.prod ν)) (b:MemLp f 2 μ) (c:MemLp g 2 ν):ip ν g (fun y=>ip μ f fun x=>F (x,y))=ip (μ.prod ν) (tp f g) F := by
  refine Eq.trans ?_ (integral_prod_symm _ ((tp2 b c).integrable_mul a)).symm
  --> ⊢ (ip ν g fun y => ip μ f fun x => F (x, y)) = ∫ (y : β), ∫ (x : α), (tp f g * F) (x, y) ∂μ ∂ν
  simp only [ip,←integral_const_mul,Pi.mul_apply,tp];congr 1;ext y;congr 1;ext x;/-> y : β;  x : α  ⊢ g y * (f x * F (x, y)) = f x * g y * F (x, y) -/ ring
lemma Fr.sl {k:κ→β→ℝ} (K:Fr ν k) {F:α×β→ℝ} (a:MemLp F 2 (μ.prod ν)) (b:MemLp f 2 μ):HasSum (fun j=>ip (μ.prod ν) (tp f (k j)) F^2) (∫y,(ip μ f fun x=>F (x,y))^2 ∂ν) := by
  simpa only [coi a b (K.l _),ipsq] using K.s _ (co2 a b)
lemma Fr.prod [Countable ι] {k:κ→β→ℝ} (E:Fr μ e) (K:Fr ν k):Fr (μ.prod ν) fun i:ι×κ=>tp (e i.1) (k i.2) := by
  refine ⟨fun i=>tp2 (E.l _) (K.l _),fun F a=>?_⟩
  --> F : α × β → ℝ;  a : MemLp F 2 (μ.prod ν)
  --> ⊢ HasSum (fun i => ip (μ.prod ν) (tp (e i.1) (k i.2)) F ^ 2) (ip (μ.prod ν) F F)
  have h:=(sl2 a).mono fun y h=>E.s _ h
  --> h : ∀ᵐ (x : β) ∂ν, HasSum (fun i => (ip μ (e i) fun x_1 => F (x_1, x)) ^ 2) (ip μ (fun x_1 => F (x_1, x)) fun x_1 => F (x_1, x))
  simp only [ipsq] at h ⊢
  --> h : ∀ᵐ (x : β) ∂ν, HasSum (fun i => (ip μ (e i) fun x_1 => F (x_1, x)) ^ 2) (∫ (x_1 : α), F (x_1, x) ^ 2 ∂μ)
  --> ⊢ HasSum (fun i => ip (μ.prod ν) (tp (e i.1) (k i.2)) F ^ 2) (∫ (x : α × β), F x ^ 2 ∂μ.prod ν)
  have A:=hasSum_integral_of_dominated_convergence (fun i y=>(ip μ (e i) fun x=>F (x,y))^2) (fun i=>(co2 a (E.l i)).integrable_sq.1) (fun i=>ae_of_all _ fun y=>by simp) (h.mono fun _ h=>h.summable) (a.integrable_sq.integral_prod_right.congr (h.mono fun _ h=>h.tsum_eq.symm)) h
  --> A : HasSum (fun n => ∫ (a : β), (ip μ (e n) fun x => F (x, a)) ^ 2 ∂ν) (∫ (a : β), ∫ (x : α), F (x, a) ^ 2 ∂μ ∂ν)
  rw [←integral_prod_symm _ a.integrable_sq] at A
  --> A : HasSum (fun n => ∫ (a : β), (ip μ (e n) fun x => F (x, a)) ^ 2 ∂ν) (∫ (z : α × β), F z ^ 2 ∂μ.prod ν)
  have B:=fun i=>K.sl a (E.l i)
  --> B : ∀ (i : ι), HasSum (fun j => ip (μ.prod ν) (tp (e i) (k j)) F ^ 2) (∫ (y : β), (ip μ (e i) fun x => F (x, y)) ^ 2 ∂ν)
  have S:Summable fun i:ι×κ=>ip (μ.prod ν) (tp (e i.1) (k i.2)) F^2:=(summable_prod_of_nonneg fun _=>sq_nonneg _).2 ⟨fun i=>(B i).summable,by simpa only [(B _).tsum_eq] using A.summable⟩
  rw [A.unique (S.hasSum.prod_fiberwise B)];/-> ⊢ HasSum … (∑' (b : ι × κ), ip (μ.prod ν) (tp (e b.1) (k b.2)) F ^ 2) -/ exact S.hasSum
end
lemma frpi (n:ℕ) (μ:Fin n→ Measure ℝ) [∀i,SigmaFinite (μ i)] (e:Fin n→ℕ→ℝ→ℝ) (E:∀i,Fr (μ i) (e i)):Fr (Measure.pi μ) fun (k:Fin n→ℕ) x=>∏i,e i (k i) (x i) := by
  induction n with
  | zero =>
    --> μ : Fin 0 → Measure ℝ;  e : Fin 0 → ℕ → ℝ → ℝ;  E : ∀ (i : Fin 0), Fr (μ i) (e i)
    rw [Measure.pi_of_empty];refine ⟨fun _=>by simpa using memLp_const (1:ℝ),fun f _=>?_⟩
    --> f : (Fin 0 → ℝ) → ℝ;  x✝ : MemLp f 2 (Measure.dirac fun a => isEmptyElim a)
    --> ⊢ HasSum (fun i => ip (Measure.dirac fun a => isEmptyElim a) (fun x => ∏ i_1, e i_1 (i i_1) (x i_1)) f ^ 2) (ip (Measure.dirac fun a => isEmptyElim a) f f)
    simp [ip,sq]
  | succ n h =>
    --> h : ∀ (μ : Fin n → Measure ℝ) [∀ (i : Fin n), SigmaFinite (μ i)] (e : Fin n → ℕ → ℝ → ℝ), (∀ (i : Fin n), Fr (μ i) (e i)) → Fr (Measure.pi μ) fun k x => ∏ i, e i (k i) (x i)
    --> μ : Fin (n + 1) → Measure ℝ;  e : Fin (n + 1) → ℕ → ℝ → ℝ;  E : ∀ (i : Fin (n + 1)), Fr (μ i) (e i)
    have F:=(E 0).prod (h (fun i=>μ i.succ) _ fun i=>E i.succ)
    --> F : Fr ((μ 0).prod (Measure.pi fun i => μ i.succ)) fun i => tp (e 0 i.1) fun x => ∏ i_1, e i_1.succ (i.2 i_1) (x i_1)
    have m:=measurePreserving_piFinSuccAbove μ 0
    --> m : MeasurePreserving (⇑(MeasurableEquiv.piFinSuccAbove (fun i => ℝ) 0)) (Measure.pi μ) ((μ 0).prod (Measure.pi fun j => μ (Fin.succAbove 0 j)))
    refine ⟨fun k=>?_,fun f h=>?_⟩
    --> k : Fin (n + 1) → ℕ  ⊢ MemLp (fun x => ∏ i, e i (k i) (x i)) 2 (Measure.pi μ)
    · simp only [Fin.prod_univ_succ];/-> ⊢ MemLp (fun x => e 0 (k 0) (x 0) * ∏ i, e i.succ (k i.succ) (x i.succ)) 2 (Measure.pi μ) -/ exact (F.l (k 0,fun i=>k i.succ)).comp_measurePreserving m
    --> f : (Fin (n + 1) → ℝ) → ℝ;  h : MemLp f 2 (Measure.pi μ)
    --> ⊢ HasSum (fun i => ip (Measure.pi μ) (fun x => ∏ i_1, e i_1 (i i_1) (x i_1)) f ^ 2) (ip (Measure.pi μ) f f)
    rw [←(Fin.consEquiv fun _=>ℕ).hasSum_iff]
    --> ⊢ HasSum (… ∘ ⇑(Fin.consEquiv fun x => ℕ)) (ip (Measure.pi μ) f f)
    have:=F.s _ (h.comp_measurePreserving m.symm)
    --> this : HasSum (fun i => ip ((μ 0).prod (Measure.pi fun i => μ i.succ)) (tp (e 0 i.1) fun x => ∏ i_1, e i_1.succ (i.2 i_1) (x i_1)) (f ∘ ⇑(MeasurableEquiv.piFinSuccAbove (fun i => ℝ) 0).symm) ^ 2) (ip ((μ 0).prod (Measure.pi fun i => μ i.succ)) (f ∘ ⇑(MeasurableEquiv.piFinSuccAbove (fun i => ℝ) 0).symm) (f ∘ ⇑(MeasurableEquiv.piFinSuccAbove (fun i => ℝ) 0).symm))
    simp only [ip,←m.symm.integral_comp']
    simpa [ip,tp,Fin.prod_univ_succ,comp_def,Fin.consEquiv] using this
abbrev X := Fin 3→ℝ
macro "sc " i:ident h:ident : tactic => `(tactic| (refine Finset.sum_congr rfl fun $i $h=>?_; try rw [Finset.mem_range] at $h:ident))
macro "gi" : tactic => `(tactic| (apply Gd.i; fun_prop))
lemma line0 (μ:Fin 3→ Measure ℝ) [∀i,SigmaFinite (μ i)] (d:Fin 3) {f:X→ℝ} (h:∀x,∫t,f (update x d t) ∂μ d=0):∫x,f x ∂Measure.pi μ=0 := by
  rw [←(measurePreserving_piFinSuccAbove μ d).symm.integral_comp']
  --> ⊢ ∫ (x : ℝ × (Fin 2 → ℝ)), f ((MeasurableEquiv.piFinSuccAbove (fun i => ℝ) d).symm x) ∂(μ d).prod (Measure.pi fun j => μ (d.succAbove j)) = 0
  by_contra k;apply k;rw [integral_prod_symm _ (Integrable.of_integral_ne_zero k)]
  --> k : ¬∫ (x : ℝ × (Fin 2 → ℝ)), f ((MeasurableEquiv.piFinSuccAbove (fun i => ℝ) d).symm x) ∂(μ d).prod (Measure.pi fun j => μ (d.succAbove j)) = 0
  --> ⊢ (∫ (y : Fin 2 → ℝ), ∫ (x : ℝ), f (… (x, y)) ∂μ d ∂Measure.pi fun j => μ (d.succAbove j)) = 0
  apply integral_eq_zero_of_ae;refine ae_of_all _ fun y=>?_
  --> y : Fin 2 → ℝ
  --> ⊢ (fun a => ∫ (x : ℝ), f ((MeasurableEquiv.piFinSuccAbove (fun i => ℝ) d).symm (x, a)) ∂μ d) y = 0 y
  simpa [Fin.insertNthEquiv] using h (d.insertNth 0 y)
def PD (d:Fin 3) (f g:X→ℝ) := ∀x t,HasDerivAt (fun t=>f (update x d t)) (g (update x d t)) t
structure Sm (μ:Measure X) (f:X→ℝ) (f':Fin 3→ X→ℝ):Prop where
  g : Gd μ f
  h : ∀d,Gd μ (f' d)
  d : ∀d,PD d f (f' d)
lemma Sm.res {μ f f'} (h:Sm μ f f') (s):Sm (μ.restrict s) f f' := ⟨⟨h.g.1,h.g.2.restrict⟩,fun d=>⟨(h.h d).1,(h.h d).2.restrict⟩,h.d⟩
lemma Sm.sub {μ f f' g g'} (h:Sm μ f f') (k:Sm μ g g'):Sm μ (fun x=>f x-g x) fun d x=>f' d x-g' d x := ⟨h.g.sub k.g,fun d=>(h.h d).sub (k.h d),fun d x t=>(h.d d x t).sub (k.d d x t)⟩
lemma Sm.mul {μ f f'} (h:Sm μ f f') (c:ℝ):Sm μ (fun x=>c*f x) fun d x=>c*f' d x := ⟨.mul (.const c) h.g,fun d=>.mul (.const c) (h.h d),fun d x t=>(h.d d x t).const_mul c⟩
lemma slc {ι:Type} {μ} {e:ι→ X→ℝ} {e':ι→ Fin 3→ X→ℝ} (h:∀i,Sm μ (e i) (e' i)) (s c):Sm μ (lc s c e) fun d=>lc s c (e' · d) := ⟨glc fun i=>(h i).g,fun d=>glc fun i=>(h i).h d,fun d x t=>HasDerivAt.fun_sum fun i _=>((h i).d d x t).const_mul _⟩
def pr (f:Fin 3→ℝ→ℝ) (x:X) := ∏d,f d (x d)
lemma pru (f:Fin 3→ℝ→ℝ) (x d t):pr f (update x d t)=f d t*∏i∈univ.erase d,f i (x i) := by
  rw [pr,←mul_prod_erase _ _ (mem_univ d),update_self];congr 1;/-> ⊢ ∏ x_1 ∈ univ.erase d, f x_1 (update x d t x_1) = ∏ i ∈ univ.erase d, f i (x i) -/ exact prod_congr rfl fun i h=>by rw [update_of_ne (ne_of_mem_erase h)]
lemma prd {f g:Fin 3→ℝ→ℝ} {d} (h:∀t,HasDerivAt (f d) (g d t) t) (k:∀i,i≠d→ g i=f i):PD d (pr f) (pr g) := by
  intro x t;simp only [pru];rw [prod_congr rfl fun i h=>congrFun (k i (ne_of_mem_erase h)) (x i)];/-> x : Fin 3 → ℝ;  t : ℝ  ⊢ HasDerivAt (fun t => f d t * ∏ i ∈ univ.erase d, f i (x i)) (g d t * ∏ i ∈ univ.erase d, f i (x i)) t -/ exact (h t).mul_const _
lemma bpr {f:Fin 3→ℝ→ℝ} (h:∀d,Bd (f d)):Bd (pr f) := Bd.prod fun d=>(h d).cmp (measurable_pi_apply d)
lemma ippr (μ:Fin 3→ Measure ℝ) [∀i,SigmaFinite (μ i)] (f g):ip (Measure.pi μ) (pr f) (pr g)=∏d,ip (μ d) (f d) (g d) := by
  simp only [ip,pr,←prod_mul_distrib];/-> ⊢ ∫ (x : Fin 3 → ℝ), ∏ x_1, f x_1 (x x_1) * g x_1 (x x_1) ∂Measure.pi μ = ∏ d, ∫ (x : ℝ), f d x * g d x ∂μ d -/ exact integral_fintype_prod_eq_prod fun d t=>f d t*g d t
lemma trs (n:ℕ) (f:ℕ→ℕ→ℝ) (h:∀i<n,∀j<n,f i j=f j i):∑i∈range n,∑j∈range (i+1),tri i j*f i j=∑i∈range n,∑j∈range n,f i j := by
  induction n with
  --> h : ∀ i < 0, ∀ j < 0, f i j = f j i
  --> ⊢ ∑ i ∈ range 0, ∑ j ∈ range (i + 1), tri i j * f i j = ∑ i ∈ range 0, ∑ j ∈ range 0, f i j
  | zero => simp
  | succ n k =>
    --> k : (∀ i < n, ∀ j < n, f i j = f j i) → ∑ i ∈ range n, ∑ j ∈ range (i + 1), tri i j * f i j = ∑ i ∈ range n, ∑ j ∈ range n, f i j
    --> h : ∀ i < n + 1, ∀ j < n + 1, f i j = f j i
    --> ⊢ ∑ i ∈ range (n + 1), ∑ j ∈ range (i + 1), tri i j * f i j = ∑ i ∈ range (n + 1), ∑ j ∈ range (n + 1), f i j
    rw [sum_range_succ,k fun i a j b=>h i (by omega) j (by omega)]
    --> ⊢ ∑ i ∈ range n, ∑ j ∈ range n, f i j + ∑ j ∈ range (n + 1), tri n j * f n j = …
    simp only [sum_range_succ,sum_add_distrib]
    --> ⊢ ∑ i ∈ range n, ∑ j ∈ range n, f i j + (∑ j ∈ range n, tri n j * f n j + tri n n * f n n) = ∑ i ∈ range n, ∑ j ∈ range n, f i j + ∑ j ∈ range n, f n j + (∑ x ∈ range n, f x n + f n n)
    have:∑j∈range n,tri n j*f n j=∑j∈range n,(f j n+f n j):=by sc j a;rw [tri,if_neg a.ne',h j (by omega) n (by omega)];/-> j : ℕ;  a : j < n  ⊢ ↑2 * f n j = f n j + f n j -/ ring
    rw [this,sum_add_distrib];simp [tri];/-> ⊢ ∑ i ∈ range n, ∑ j ∈ range n, f i j + (∑ x ∈ range n, f x n + ∑ x ∈ range n, f n x + f n n) = ∑ i ∈ range n, ∑ j ∈ range n, f i j + ∑ x ∈ range n, f n x + (∑ x ∈ range n, f x n + f n n) -/ ring
lemma scut {n m:ℕ} (h:m≤n) (f:ℕ→ℝ):∑i∈range n,(if i< m then f i else 0)=∑i∈range m,f i := by
  rw [←sum_filter];congr 1;ext i;simp;omega
lemma psdt {n} {f:ℕ→ℕ→ℝ} (p:psd n fun i j=>if j≤ i then tri i j*f i j else 0) (g:ℕ→ℕ→ℝ) (e:∀i<n,∀j≤ i,f i j=g i j) (h:∀i j,g i j=g j i):psd n g := by
  intro x;rw [←trs _ _ fun i _ j _=>by rw [h];ring];refine (p x).trans_eq ?_
  --> x : ℕ → ℝ
  --> ⊢ ∑ i ∈ range n, ∑ j ∈ range n, x i * (fun i j => if j ≤ i then tri i j * f i j else 0) i j * x j = ∑ i ∈ range n, ∑ j ∈ range (i + 1), tri i j * (x i * g i j * x j)
  sc i a;rw [←scut (show i+1≤n from a)];sc j b;simp only [Nat.lt_succ_iff];split_ifs with k
  --> i : ℕ;  a : i < n;  j : ℕ;  b : j < n;  k : j ≤ i
  --> ⊢ x i * (tri i j * f i j) * x j = tri i j * (x i * g i j * x j)
  · rw [e i a j k];/-> ⊢ x i * (tri i j * g i j) * x j = tri i j * (x i * g i j * x j) -/ ring
  --> i : ℕ;  a : i < n;  j : ℕ;  b : j < n;  k : ¬j ≤ i  ⊢ x i * 0 * x j = 0
  · simp

end
section
variable [Fact Facts]
def d2 (x z:X):ℝ := ∑d,(x d-z d)^2
def ds (x z:X):ℝ := √(d2 x z)
lemma d20 (x z):0≤d2 x z := by unfold d2;/-> ⊢ 0 ≤ ∑ d, (x d - z d) ^ 2 -/ positivity
lemma ds0 (x z):0≤ds x z := Real.sqrt_nonneg _
lemma ds2 (x z):ds x z^2=d2 x z := Real.sq_sqrt (d20 _ _)
lemma d2l (x z:X) (d):(x d-z d)^2≤d2 x z := single_le_sum (f:=fun d=>(x d-z d)^2) (fun _ _=>sq_nonneg _) (mem_univ d)
lemma dsl (x z:X) (d):|x d-z d|≤ds x z := Real.abs_le_sqrt (d2l _ _ _)
lemma dsp {x z:X} (h:x≠z):0<ds x z := by
  obtain ⟨d,h⟩:=ne_iff.1 h;/-> d : Fin 3;  h : x d ≠ z d -/ exact (abs_pos.2 (sub_ne_zero.2 h)).trans_le (dsl _ _ _)
@[fun_prop] lemma dsm {α:Type} [MeasurableSpace α] {f g:α→ X} (a:Measurable f) (b:Measurable g):Measurable fun x=>ds (f x) (g x) := by unfold ds d2;/-> ⊢ Measurable fun x => √(∑ d, (f x d - g x d) ^ 2) -/ fun_prop
lemma d2u (x z:X) (d):∃c,0≤c∧∀t,d2 (update x d t) z=(t-z d)^2+c := by
  refine ⟨∑i∈univ.erase d,(x i-z i)^2,by positivity,fun t=>?_⟩
  --> t : ℝ  ⊢ d2 (update x d t) z = (t - z d) ^ 2 + ∑ i ∈ univ.erase d, (x i - z i) ^ 2
  rw [d2,←add_sum_erase _ _ (mem_univ d),update_self];congr 1;sc i h;/-> i : Fin 3;  h : i ∈ univ.erase d  ⊢ (update x d t i - z i) ^ 2 = (x i - z i) ^ 2 -/ rw [update_of_ne (ne_of_mem_erase h)]
lemma gball {r f:X→ℝ} (z:X) (a:ℝ) (R:Measurable r) (h:∀x,ds x z≤ r x) (F:Continuous f):Gd volume fun x=>if r x<a then f x else 0 := by
  have m:MeasurableSet {x|r x<a}:=measurableSet_lt R measurable_const
  have s:{x|r x<a}⊆Metric.closedBall z a:=fun x k=>dist_pi_le_iff'.2 fun d=>((dsl x z d).trans (h x)).trans (le_of_lt k)
  have K:=isCompact_closedBall z a
  --> K : IsCompact (Metric.closedBall z a)
  obtain ⟨C,c⟩:=K.exists_bound_of_continuousOn F.continuousOn
  --> C : ℝ;  c : ∀ x ∈ Metric.closedBall z a, ‖f x‖ ≤ C
  refine ⟨⟨.ite m F.measurable measurable_const,|C|,fun x=>?_⟩,?_⟩
  --> x : X  ⊢ |if r x < a then f x else 0| ≤ |C|
  · split_ifs with k;/-> k : r x < a  ⊢ |f x| ≤ |C| -/ exacts [(c x (s k)).trans (le_abs_self _),by simp]
  --> ⊢ Integrable (fun x => if r x < a then f x else 0) volume
  · exact (((F.continuousOn.integrableOn_compact K).mono_set s).integrable_indicator m).congr (ae_of_all _ fun x=>by simp [Set.indicator])
lemma Gd.mr {α:Type} [MeasurableSpace α] {μ} {f g:α→ℝ} (a:Gd μ f) (b:Bd g):Gd μ fun x=>f x*g x := by simpa only [mul_comm] using Gd.mul b a
def hw (s m n a r:ℝ) := if r<a then (s-s^2)/r^2+2*m*(1-s)/r-(3*n+m^2-2*s*n) else 0
def ib (z:X) (a:ℝ) (x:X):ℝ := if ds x z<a then 1 else 0
lemma gib (z a):Gd volume (ib z a) := gball z a (by fun_prop) (fun _=>le_rfl) continuous_const
def HP0 (s m n a:ℝ) := 0< s∧s<1∧0< m∧0<n∧0<a∧s/a^2+m/a-n=0∧n*a≤2*m
lemma hardy0 {μ f f' s m n a} (S:Sm μ f f') (P:HP0 s m n a) (z:X) {ε:ℝ} (E:0<ε):Integrable (fun x=>hw s m n a √(d2 x z+ε)*f x^2)∧∫x,hw s m n a √(d2 x z+ε)*f x^2≤∫x,ib z a x*∑d,f' d x^2 := by
  obtain ⟨s0,s1,m0,n0,a0,ga,na⟩:=P
  --> s0 : 0 < s;  s1 : s < 1;  m0 : 0 < m;  n0 : 0 < n;  a0 : 0 < a;  ga : s / a ^ 2 + m / a - n = 0
  --> na : n * a ≤ 2 * m
  let r:=fun x=>√(d2 x z+ε)
  have p:∀x,0<d2 x z+ε:=fun x=>by linarith [d20 x z]
  have rp:∀x,0< r x:=fun x=>Real.sqrt_pos.2 (p x)
  have r2:∀x,r x^2=d2 x z+ε:=fun x=>Real.sq_sqrt (p x).le
  have rc:Continuous r:=by unfold r d2;/-> ⊢ Continuous fun x => √(∑ d, (x d - z d) ^ 2 + ε) -/ fun_prop
  have rl:∀x,ds x z≤ r x:=fun x=>Real.sqrt_le_sqrt (by linarith)
  let v:=fun x=>(r x)⁻¹
  have vc:Continuous v:=rc.inv₀ fun x=>(rp x).ne'
  let g:=fun x=>s*v x^2+m*v x-n
  let A:=fun d x=>if r x<a then (x d-z d)*g x else 0
  let B:=fun d x=>if r x<a then g x-(x d-z d)^2*(2*s*v x^4+m*v x^3) else 0
  let T:=fun d x=>B d x*f x^2+A d x*(2*f x*f' d x)
  have b:=S.g.1;have b':=fun d=>(S.h d).1
  --> b : Bd f;  b' : ∀ (d : Fin 3), Bd (f' d)
  have gT:∀d,Gd volume (T d):=fun d=>((gball z a rc.measurable rl (by fun_prop)).mr (by fun_prop)).add ((gball z a rc.measurable rl (by fun_prop)).mr (by fun_prop))
  have T0:∀d,∫x,T d x=0:=by
    intro d;refine line0 (fun _=>volume) d fun x=>?_
    --> d : Fin 3;  x : Fin 3 → ℝ  ⊢ ∫ (t : ℝ), T d (update x d t) ∂volume = 0
    obtain ⟨c,c0,hc⟩:=d2u x z d
    --> c : ℝ;  c0 : 0 ≤ c;  hc : ∀ (t : ℝ), d2 (update x d t) z = (t - z d) ^ 2 + c
    have uc:Continuous fun t:ℝ=>update x d t:=by fun_prop
    have out:∀t,a≤|t-z d|→¬r (update x d t)<a:=fun t h=>by have:=(dsl (update x d t) z d).trans (rl _);rw [update_self] at this;/-> t : ℝ;  h : a ≤ |t - z d|;  this : |t - z d| ≤ r (update x d t)  ⊢ ¬r (update x d t) < a -/ linarith
    have Ac:Continuous (A d):=by
      refine Continuous.if (fun y h=>?_) (by fun_prop) continuous_const
      --> y : X;  h : y ∈ frontier {x | r x < a}  ⊢ (y d - z d) * g y = 0
      have:r y=a:=frontier_lt_subset_eq rc continuous_const h
      simp only [g,v,this];/-> ⊢ (y d - z d) * (s * a⁻¹ ^ 2 + m * a⁻¹ - n) = 0 -/ linear_combination (y d-z d)*ga
    rw [←intervalIntegral.integral_eq_integral_of_support_subset (a:=z d-a) (b:=z d+a),integral_eq_of_hasDerivAt_off_countable (fun t=>A d (update x d t)*f (update x d t)^2) _ (s:={z d+√(a^2-c-ε),z d-√(a^2-c-ε)}) (Set.to_countable _)]
    --> ⊢ A d (update x d (z d + a)) * f (update x d (z d + a)) ^ 2 - A d (update x d (z d - a)) * f (update x d (z d - a)) ^ 2 = 0
    · simp [A,out (z d+a) (by simp [le_abs_self]),out (z d-a) (by simp [le_abs_self])]
    --> ⊢ ContinuousOn (fun t => A d (update x d t) * f (update x d t) ^ 2) (Set.uIcc (z d - a) (z d + a))
    · exact ((Ac.comp uc).mul ((continuous_iff_continuousAt.2 fun t=>(S.d d x t).continuousAt).pow 2)).continuousOn
    --> ⊢ ∀ x_1 ∈ Set.Ioo (min (z d - a) (z d + a)) (max (z d - a) (z d + a)) \ {z d + √(a ^ 2 - c - ε), z d - √(a ^ 2 - c - ε)}, HasDerivAt (fun t => A d (update x d t) * f (update x d t) ^ 2) (T d (update x d x_1)) x_1
    · rintro t ⟨-,ht⟩
      --> t : ℝ;  ht : t ∉ {z d + √(a ^ 2 - c - ε), z d - √(a ^ 2 - c - ε)}
      --> ⊢ HasDerivAt (fun t => A d (update x d t) * f (update x d t) ^ 2) (T d (update x d t)) t
      have ne:r (update x d t)≠a:=by
        intro h;apply ht;rw [←h,r2,hc,show (t-z d)^2+c+ε-c-ε=(t-z d)^2 by ring,Real.sqrt_sq_eq_abs]
        --> h : r (update x d t) = a  ⊢ t ∈ {z d + |t - z d|, z d - |t - z d|}
        rcases abs_choice (t-z d) with h|h <;> simp [h]
      have D:HasDerivAt (fun t=>A d (update x d t)) (B d (update x d t)) t:=by
        rcases ne.lt_or_gt with h|h
        --> h : r (update x d t) < a
        · have i:=(hasDerivAt_id' t).sub_const (z d)
          --> i : HasDerivAt (fun x => x - z d) 1 t
          have q:HasDerivAt (fun t=>d2 (update x d t) z+ε) (2*(t-z d)) t:=by simpa [hc] using i.fun_pow 2
          have w:HasDerivAt (fun t=>v (update x d t)) (-(2*(t-z d)/(2*r (update x d t)))/r (update x d t)^2) t:=(q.sqrt (p _).ne').inv (rp _).ne'
          refine ((i.fun_mul ((((w.fun_pow 2).const_mul s).fun_add (w.const_mul m)).sub_const n)).congr_deriv ?_).congr_of_eventuallyEq ?_
          --> ⊢ 1 * (s * v (update x d t) ^ 2 + m * v (update x d t) - n) + (t - z d) * (s * (↑2 * v (update x d t) ^ (2 - 1) * (-(2 * (t - z d) / (2 * r (update x d t))) / r (update x d t) ^ 2)) + m * (-(2 * (t - z d) / (2 * r (update x d t))) / r (update x d t) ^ 2)) = B d (update x d t)
          · simp only [B,if_pos h,g,v];norm_num;/-> ⊢ s * (r (update x d t) ^ 2)⁻¹ + m * (r (update x d t))⁻¹ - n + (t - z d) * (s * (2 * (r (update x d t))⁻¹ * …) + …) = s * (r (update x d t) ^ 2)⁻¹ + m * (r (update x d t))⁻¹ - n - (t - z d) ^ 2 * (2 * s * (r (update x d t) ^ 4)⁻¹ + m * (r (update x d t) ^ 3)⁻¹) -/ ring
          --> ⊢ (fun t => A d (update x d t)) =ᶠ[𝓝 t] fun i => (i - z d) * (s * v (update x d i) ^ 2 + m * v (update x d i) - n)
          · filter_upwards [((rc.comp uc).tendsto t).eventually_lt_const h] with u h
            --> u : ℝ;  h : (r ∘ fun t => update x d t) u < a
            --> ⊢ A d (update x d u) = (u - z d) * (s * v (update x d u) ^ 2 + m * v (update x d u) - n)
            exact (if_pos h).trans (by simp [g])
        --> h : a < r (update x d t)
        · simp only [B,if_neg h.not_gt];refine (hasDerivAt_const t (0:ℝ)).congr_of_eventuallyEq ?_
          --> ⊢ (fun t => A d (update x d t)) =ᶠ[𝓝 t] fun x => 0
          filter_upwards [((rc.comp uc).tendsto t).eventually_const_lt h] with u h using if_neg h.not_gt
      exact (D.fun_mul ((S.d d x t).fun_pow 2)).congr_deriv (by simp [T])
    --> ⊢ IntervalIntegrable (fun x_1 => T d (update x d x_1)) volume (z d - a) (z d + a)
    · exact ⟨((gT d).1.cmp uc.measurable).gd.2,((gT d).1.cmp uc.measurable).gd.2⟩
    --> ⊢ (support fun t => T d (update x d t)) ⊆ Set.Ioc (z d - a) (z d + a)
    · intro t h;by_contra k;apply h
      --> t : ℝ;  h : t ∈ support fun t => T d (update x d t);  k : t ∉ Set.Ioc (z d - a) (z d + a)
      --> ⊢ (fun t => T d (update x d t)) t = 0
      have:=out t (by rw [le_abs];simp only [Set.mem_Ioc] at k;by_contra! h;/-> k : ¬(z d - a < t ∧ t ≤ z d + a);  h : t - z d < a ∧ -(t - z d) < a  ⊢ False -/ exact k ⟨by linarith,by linarith⟩)
      --> this : ¬r (update x d t) < a
      simp [T,A,B,this]
  have I:Integrable fun x=>hw s m n a (r x)*f x^2:=((gball z a rc.measurable rl (by fun_prop (disch:=intro x;have:=rp x;positivity))).mr (b.pow 2)).2
  have J:=((gib z a).mr (g:=fun x=>∑d,f' d x^2) (by fun_prop)).2
  --> J : Integrable (fun x => ib z a x * ∑ d, f' d x ^ 2) volume
  have K:=(Gd.sum (s:=univ) gT).2
  --> K : Integrable (fun x => ∑ i, T i x) volume
  refine ⟨I,(integral_mono I (J.add K) fun x=>?_).trans_eq (by rw [integral_add' J K,integral_finset_sum _ fun d _=>(gT d).2];/-> ⊢ (∫ (a_1 : X), ib z a a_1 * ∑ d, f' d a_1 ^ 2) + ∑ i, ∫ (a : X), T i a = ∫ (x : X), ib z a x * ∑ d, f' d x ^ 2 -/ simp [T0])⟩
  --> x : X  ⊢ hw s m n a (r x) * f x ^ 2 ≤ ((fun x => ib z a x * ∑ d, f' d x ^ 2) + fun x => ∑ i, T i x) x
  simp only [Pi.add_apply,T,A,B,hw,ib]
  --> ⊢ (if r x < a then (s - s ^ 2) / r x ^ 2 + 2 * m * (1 - s) / r x - (3 * n + m ^ 2 - 2 * s * n) else 0) * f x ^ 2 ≤ (if ds x z < a then 1 else 0) * ∑ d, f' d x ^ 2 + ∑ x_1, ((if r x < a then g x - (x x_1 - z x_1) ^ 2 * (2 * s * v x ^ 4 + m * v x ^ 3) else 0) * f x ^ 2 + (if r x < a then (x x_1 - z x_1) * g x else 0) * (2 * f x * f' x_1 x))
  by_cases h:r x<a
  --> h : r x < a
  · simp only [if_pos h,if_pos ((rl x).trans_lt h)]
    --> ⊢ (… - (3 * n + m ^ 2 - 2 * s * n)) * f x ^ 2 ≤ 1 * ∑ d, f' d x ^ 2 + ∑ x_1, ((g x - …) * f x ^ 2 + (x x_1 - z x_1) * g x * (2 * f x * f' x_1 x))
    have R:=rp x;have V:0<v x:=inv_pos.2 R
    --> R : 0 < r x
    have N:0≤2*m-n*r x:=by nlinarith
    have h1:0≤∑d,(f' d x+(x d-z d)*g x*f x)^2+f x^2*(ε*(2*s*v x^4+m*v x^3+g x^2)+n*r x*(2*m-n*r x)):=by positivity
    have h2:(s-s^2)/r x^2+2*m*(1-s)/r x-(3*n+m^2-2*s*n)=3*g x-r x^2*(2*s*v x^4+m*v x^3+g x^2)-n*r x*(2*m-n*r x):=by simp only [g,v];field_simp;/-> ⊢ (1 - s) * (s + r x * 2 * m) - r x ^ 2 * (3 * n + m ^ 2 - s * 2 * n) = 3 * (s + r x * m - r x ^ 2 * n) - (s * 2 + r x * m + (s + r x * m - r x ^ 2 * n) ^ 2) - r x ^ 3 * n * (2 * m - r x * n) -/ ring
    rw [h2,r2];simp only [d2,Fin.sum_univ_three] at h1 ⊢;/-> h1 : 0 ≤ (f' 0 x + (x 0 - z 0) * g x * f x) ^ 2 + (f' 1 x + (x 1 - z 1) * g x * f x) ^ 2 + (f' 2 x + (x 2 - z 2) * g x * f x) ^ 2 + …  ⊢ (long) -/ linarith
  --> h : ¬r x < a
  · simp only [if_neg h,zero_mul,add_zero,sum_const_zero];/-> ⊢ 0 ≤ (if ds x z < a then 1 else 0) * ∑ d, f' d x ^ 2 -/ positivity
lemma hardy {μ f f' s m n a} (S:Sm μ f f') (P:HP0 s m n a) (z:X):Integrable (fun x=>hw s m n a (ds x z)*f x^2)∧∫x,hw s m n a (ds x z)*f x^2≤∫x,ib z a x*∑d,f' d x^2 := by
  have H:=fun k:ℕ=>hardy0 S P z (ε:=1/(k+1)) (by positivity)
  --> H : ∀ (k : ℕ), Integrable (fun x => hw s m n a √(d2 x z + 1 / (↑k + 1)) * f x ^ 2) volume ∧ ∫ (x : X), hw s m n a √(d2 x z + 1 / (↑k + 1)) * f x ^ 2 ≤ ∫ (x : X), ib z a x * ∑ d, f' d x ^ 2
  obtain ⟨s0,s1,m0,-⟩:=P
  --> s0 : 0 < s;  s1 : s < 1;  m0 : 0 < m
  let C:=|3*n+m^2-2*s*n|
  have J:=((gib z a).mr (S.g.1.pow 2)).2.const_mul C
  --> J : Integrable (fun x => C * (ib z a x * f x ^ 2)) volume
  have rl:∀x (k:ℕ),ds x z≤√(d2 x z+1/(k+1)):=fun x k=>Real.sqrt_le_sqrt (le_add_of_nonneg_right (by positivity))
  have:=fatou (f:=fun x=>hw s m n a (ds x z)*f x^2+C*(ib z a x*f x^2)) (fun k=>(H k).1.add J) ?_ (fun k=>(integral_add' (H k).1 J).trans_le (add_le_add (H k).2 le_rfl)) ?_
  --> this : Integrable (fun x => hw s m n a (ds x z) * f x ^ 2 + C * (ib z a x * f x ^ 2)) volume ∧ ∫ (x : X), hw s m n a (ds x z) * f x ^ 2 + C * (ib z a x * f x ^ 2) ∂volume ≤ (∫ (x : X), ib z a x * ∑ d, f' d x ^ 2) + ∫ (a_1 : X), C * (ib z a a_1 * f a_1 ^ 2)
  · have I:=(integrable_add_iff_integrable_left' J).1 this.1
    --> I : Integrable (fun x => hw s m n a (ds x z) * f x ^ 2) volume
    rw [integral_add I J] at this;/-> this : … ∧ (∫ (a_1 : X), hw s m n a (ds a_1 z) * f a_1 ^ 2) + … ≤ (∫ (x : X), ib z a x * ∑ d, f' d x ^ 2) + ∫ (a_1 : X), C * (ib z a a_1 * f a_1 ^ 2) -/ exact ⟨I,by linarith [this.2]⟩
  --> ⊢ ∀ (n_1 : ℕ) (x : X), 0 ≤ ((fun x => hw s m n a √(d2 x z + 1 / (↑n_1 + 1)) * f x ^ 2) + fun x => C * (ib z a x * f x ^ 2)) x
  · intro k x;rw [Pi.add_apply,←mul_assoc,←add_mul];refine mul_nonneg ?_ (sq_nonneg _)
    --> k : ℕ;  x : X  ⊢ 0 ≤ hw s m n a √(d2 x z + 1 / (↑k + 1)) + C * ib z a x
    have R:=rl x k;generalize √(d2 x z+1/(k+1))=r at R ⊢
    --> r : ℝ;  R : ds x z ≤ r  ⊢ 0 ≤ hw s m n a r + C * ib z a x
    have:=(ds0 x z).trans R
    --> this : 0 ≤ r
    unfold hw;split_ifs with h
    --> h : r < a
    --> ⊢ 0 ≤ (s - s ^ 2) / r ^ 2 + 2 * m * (1 - s) / r - (3 * n + m ^ 2 - 2 * s * n) + C * ib z a x
    · rw [ib,if_pos (R.trans_lt h)];have:0≤ s-s^2:=by nlinarith
      --> ⊢ 0 ≤ (s - s ^ 2) / r ^ 2 + 2 * m * (1 - s) / r - (3 * n + m ^ 2 - 2 * s * n) + C * 1
      have:0≤1-s:=by linarith
      have:0≤(s-s^2)/r^2+2*m*(1-s)/r:=by positivity
      have:_≤C:=le_abs_self _
      --> this : 3 * n + m ^ 2 - 2 * s * n ≤ C
      linarith
    --> h : ¬r < a  ⊢ 0 ≤ 0 + C * ib z a x
    · unfold ib;/-> ⊢ 0 ≤ 0 + C * if ds x z < a then 1 else 0 -/ positivity
  --> ⊢ ∀ᵐ (x : X), Tendsto (fun x_1 => ((fun x => hw s m n a √(d2 x z + 1 / (↑x_1 + 1)) * f x ^ 2) + fun x => C * (ib z a x * f x ^ 2)) x) atTop (𝓝 (hw s m n a (ds x z) * f x ^ 2 + C * (ib z a x * f x ^ 2)))
  · filter_upwards [Measure.ae_ne volume z] with x h
    --> x : X;  h : x ≠ z
    have p:=dsp h
    --> p : 0 < ds x z
    refine (Tendsto.mul_const _ ?_).add_const _
    --> ⊢ Tendsto (fun x_1 => hw s m n a √(d2 x z + 1 / (↑x_1 + 1))) atTop (𝓝 (hw s m n a (ds x z)))
    have t:Tendsto (fun k:ℕ=>√(d2 x z+1/(k+1))) atTop (𝓝 (ds x z)):=by simpa [ds] using (tendsto_one_div_add_atTop_nhds_zero_nat.const_add (d2 x z)).sqrt
    by_cases h:ds x z<a
    --> h : ds x z < a
    · rw [hw,if_pos h];/-> ⊢ Tendsto … atTop (𝓝 ((s - s ^ 2) / ds x z ^ 2 + 2 * m * (1 - s) / ds x z - (3 * n + m ^ 2 - 2 * s * n))) -/ exact (((tendsto_const_nhds.div (t.pow 2) (by positivity)).add (tendsto_const_nhds.div t p.ne')).sub_const _).congr' ((t.eventually_lt_const h).mono fun k h=>(if_pos h).symm)
    --> h : ¬ds x z < a
    · rw [hw,if_neg h];/-> ⊢ Tendsto (fun x_1 => hw s m n a √(d2 x z + 1 / (↑x_1 + 1))) atTop (𝓝 0) -/ exact tendsto_const_nhds.congr fun k=>(if_neg fun l=>h ((rl x k).trans_lt l)).symm
def nu (A:Fin 6):X := ![nuc (if A.1<2 then 0 else 1) 0,(if A.1<4 then 1 else -1)*nuc (if A.1<2 then 0 else 1) 1,(-1)^A.1*nuc 0 2]
lemma s22:√2^2=2 := by simp
lemma s33:√3^2=3 := by simp
lemma nud {x A B} (a:ds x (nu A)<1) (b:ds x (nu B)<1):A=B := by
  by_contra h
  --> h : ¬A = B  ⊢ False
  have:4≤d2 (nu A) (nu B):=by
    clear a b
    fin_cases A <;> fin_cases B <;> first | exact absurd rfl h | (simp [d2,nu,nuc,Fin.sum_univ_three];ring_nf;norm_num)
  have k:d2 (nu A) (nu B)≤2*d2 x (nu A)+2*d2 x (nu B):=by
    simp only [d2,mul_sum,←sum_add_distrib];/-> ⊢ ∑ d, (nu A d - nu B d) ^ 2 ≤ ∑ x_1, (2 * (x x_1 - nu A x_1) ^ 2 + 2 * (x x_1 - nu B x_1) ^ 2) -/ exact sum_le_sum fun d _=>by linarith [sq_nonneg (2*x d-nu A d-nu B d)]
  rw [←ds2 x,←ds2 x] at k;/-> k : d2 (nu A) (nu B) ≤ 2 * ds x (nu A) ^ 2 + 2 * ds x (nu B) ^ 2 -/ nlinarith [ds0 x (nu A),ds0 x (nu B)]
lemma hardy6 {f f' s m n a} {D:Set X} (mD:MeasurableSet D) (S:Sm (volume.restrict D) f f') (P:HP0 s m n a) (a1:a≤1) (hD:∀x A,ds x (nu A)<a→ x∈D):IntegrableOn (fun x=>(∑A,hw s m n a (ds x (nu A)))*f x^2) D∧∫x in D,(∑A,hw s m n a (ds x (nu A)))*f x^2≤∑d,ip (volume.restrict D) (f' d) (f' d) := by
  have H:=fun A=>hardy S P (nu A)
  --> H : ∀ (A : Fin 6), Integrable (fun x => hw s m n a (ds x (nu A)) * f x ^ 2) volume ∧ ∫ (x : X), hw s m n a (ds x (nu A)) * f x ^ 2 ≤ ∫ (x : X), ib (nu A) a x * ∑ d, f' d x ^ 2
  have g:=Gd.sum (s:=univ) fun d=>(S.h d).sq
  --> g : Gd (volume.restrict D) fun x => ∑ i, f' i x ^ 2
  have J:=fun A=>Gd.mul (gib (nu A) a).1 g
  --> J : ∀ (A : Fin 6), Gd (volume.restrict D) fun x => ib (nu A) a x * ∑ i, f' i x ^ 2
  simp only [sum_mul,ipsq];refine ⟨integrable_finset_sum _ fun A _=>(H A).1.restrict,?_⟩
  --> ⊢ ∫ (x : X) in D, ∑ i, hw s m n a (ds x (nu i)) * f x ^ 2 ≤ ∑ x, ∫ (x_1 : X) in D, f' x x_1 ^ 2
  rw [integral_finset_sum _ fun A _=>(H A).1.restrict,←integral_finset_sum _ fun d _=>(S.h d).sq.2]
  --> ⊢ ∑ i, ∫ (a_1 : X) in D, hw s m n a (ds a_1 (nu i)) * f a_1 ^ 2 ≤ ∫ (a : X) in D, ∑ i, f' i a ^ 2 ∂volume
  trans ∑A,∫x in D,ib (nu A) a x*∑d,f' d x^2
  --> ⊢ … ≤ ∑ A, ∫ (x : X) in D, ib (nu A) a x * ∑ d, f' d x ^ 2
  · refine sum_le_sum fun A _=>?_
    --> A : Fin 6;  x✝ : A ∈ univ
    --> ⊢ ∫ (a_1 : X) in D, hw s m n a (ds a_1 (nu A)) * f a_1 ^ 2 ≤ ∫ (x : X) in D, ib (nu A) a x * ∑ d, f' d x ^ 2
    rw [setIntegral_eq_integral_of_forall_compl_eq_zero,setIntegral_eq_integral_of_forall_compl_eq_zero];/-> ⊢ ∫ (x : X), hw s m n a (ds x (nu A)) * f x ^ 2 ≤ ∫ (x : X), ib (nu A) a x * ∑ d, f' d x ^ 2 -/ exact (H A).2
    --> ⊢ ∀ x ∉ D, ib (nu A) a x * ∑ d, f' d x ^ 2 = 0
    all_goals intro x h;simp [hw,ib,mt (hD x A) h]
  --> ⊢ ∑ A, ∫ (x : X) in D, ib (nu A) a x * ∑ d, f' d x ^ 2 ≤ ∫ (a : X) in D, ∑ i, f' i a ^ 2 ∂volume
  rw [←integral_finset_sum _ fun A _=>(J A).2];refine integral_mono (Gd.sum J).2 g.2 fun x=>?_
  --> x : X  ⊢ ∑ i, ib (nu i) a x * ∑ i, f' i x ^ 2 ≤ ∑ i, f' i x ^ 2
  simp only [←sum_mul];refine mul_le_of_le_one_left (by positivity) ?_
  --> ⊢ ∑ i, ib (nu i) a x ≤ 1
  simp only [ib,sum_boole,Nat.cast_le_one,card_le_one,mem_filter]
  --> ⊢ ∀ (a_1 : Fin 6), a_1 ∈ univ ∧ ds x (nu a_1) < a → ∀ (b : Fin 6), b ∈ univ ∧ ds x (nu b) < a → a_1 = b
  exact fun A a B b=>nud (a.2.trans_le a1) (b.2.trans_le a1)
lemma cell (e:ℕ→ℝ) (n:ℕ) {r} (a:e 0≤ r) (b:r<e n):∃i<n,e i≤ r∧r<e (i+1) := by
  induction n with
  --> b : r < e 0  ⊢ ∃ i < 0, e i ≤ r ∧ r < e (i + 1)
  | zero => linarith
  | succ n h =>
    --> h : r < e n → ∃ i < n, e i ≤ r ∧ r < e (i + 1);  b : r < e (n + 1)
    --> ⊢ ∃ i < n + 1, e i ≤ r ∧ r < e (i + 1)
    rcases lt_or_ge r (e n) with k|k
    --> k : r < e n
    · obtain ⟨i,a,b⟩:=h k;/-> i : ℕ;  a : i < n;  b : e i ≤ r ∧ r < e (i + 1) -/ exact ⟨i,by omega,b⟩
    --> k : e n ≤ r
    · exact ⟨n,by omega,k,b⟩
lemma kem {u r s} (U:u<4) (a:0≤ r) (b:r≤ s):if u=2 then Numerics.ker u r≤Numerics.ker u s else Numerics.ker u s≤Numerics.ker u r := by
  obtain ⟨-,z,h⟩:=f2 u U
  --> z : kt u 0 = 0;  h : ∀ j < nk u, 0 ≤ kt u j ∧ (j = 0 ∨ 0 ≤ if u = 2 then -kw u j else kw u j)
  split_ifs with k <;> refine sum_le_sum fun j J=>?_ <;> obtain ⟨t,rfl|w⟩:=h j (mem_range.1 J)
  --> k : u = 2;  J : 0 ∈ range (nk u);  t : 0 ≤ kt u 0
  --> ⊢ kw u 0 * Real.exp (-kt u 0 * r ^ 2) ≤ kw u 0 * Real.exp (-kt u 0 * s ^ 2)
  any_goals (simp [z];done)
  --> k : u = 2;  j : ℕ;  J : j ∈ range (nk u);  t : 0 ≤ kt u j;  w : 0 ≤ if u = 2 then -kw u j else kw u j
  --> ⊢ kw u j * Real.exp (-kt u j * r ^ 2) ≤ kw u j * Real.exp (-kt u j * s ^ 2)
  all_goals
    have:Real.exp (-kt u j*s^2)≤Real.exp (-kt u j*r^2):=by simp only [neg_mul];gcongr
    first | rw [if_pos k] at w | rw [if_neg k] at w
    nlinarith
lemma rcell {r} (h:0≤ r):rg NR≤ r∨∃i<NR,rg i≤ r∧r< rg (i+1) := (le_or_gt _ _).imp_right (cell rg NR (f1.2.2.1.trans_le h))
lemma rg0:0≤ rg NR := zero_le_one.trans f1.2.2.2
lemma ker1 {r} (h:0< r):Numerics.ker 1 r≤1/r := by
  rw [le_div_iff₀ h]
  --> ⊢ Numerics.ker 1 r * r ≤ 1
  obtain a|⟨i,I,a,b⟩:=rcell h.le
  --> a : rg NR ≤ r
  · have:Numerics.ker 1 r≤_:=kem (u:=1) (by simp) rg0 a
    --> this : Numerics.ker 1 r ≤ Numerics.ker 1 (rg NR)
    nlinarith [f4.1]
  --> i : ℕ;  I : i < NR;  a : rg i ≤ r;  b : r < rg (i + 1)
  · obtain ⟨p,q,-⟩:=f3 i I;have:Numerics.ker 1 r≤_:=kem (u:=1) (by simp) p a
    --> p : 0 ≤ rg i;  q : rg (i + 1) * Numerics.ker 1 (rg i) ≤ 1
    --> this : Numerics.ker 1 r ≤ Numerics.ker 1 (rg i)
    rcases le_total 0 (Numerics.ker 1 (rg i)) with k|k <;> nlinarith
lemma ker2 {r} (h:0< r):0<Numerics.ker 2 r∧1/Numerics.ker 2 r≤1/r+0.000002 := by
  have:r≤Numerics.ker 2 r*(1+0.000002*r):=by
    obtain a|⟨i,I,a,b⟩:=rcell h.le
    --> a : rg NR ≤ r
    · have:_≤Numerics.ker 2 r:=kem (u:=2) (by simp) rg0 a
      --> this : Numerics.ker 2 (rg NR) ≤ Numerics.ker 2 r
      nlinarith [f4.2]
    --> i : ℕ;  I : i < NR;  a : rg i ≤ r;  b : r < rg (i + 1)
    · obtain ⟨p,-,q⟩:=f3 i I;have:_≤Numerics.ker 2 r:=kem (u:=2) (by simp) p a
      --> p : 0 ≤ rg i;  q : rg (i + 1) ≤ Numerics.ker 2 (rg i) * (1 + 2e-6 * rg i)
      --> this : Numerics.ker 2 (rg i) ≤ Numerics.ker 2 r
      have:0≤Numerics.ker 2 r:=by by_contra!;/-> this : Numerics.ker 2 r < 0  ⊢ False -/ nlinarith
      refine (b.le.trans q).trans ?_;/-> ⊢ Numerics.ker 2 (rg i) * (1 + 2e-6 * rg i) ≤ Numerics.ker 2 r * (1 + 2e-6 * r) -/ gcongr
  have p:0<Numerics.ker 2 r:=by by_contra!;/-> this : Numerics.ker 2 r ≤ 0  ⊢ False -/ nlinarith
  refine ⟨p,?_⟩;field_simp;/-> ⊢ r ≤ Numerics.ker 2 r * (1 + r * 2e-6) -/ linarith
lemma HPc:HP0 (1/2) (25000/3) (2500000000/9) 0.00006 := by norm_num [HP0]
lemma ker0 {u r} (U:u<2) (h:0< r):1/r≤Numerics.ker (3*u) r+0.000015*hw (1/2) (25000/3) (2500000000/9) 0.00006 r := by
  obtain ⟨t,c⟩:=f5 u U
  --> t : 1 ≤ rg NR * kw (3 * u) 0
  --> c : ∀ i < NR, (rg (i + 1) < 599e-7 ∨ 1 ≤ rg i * Numerics.ker (3 * u) (rg (i + 1))) ∧ (6e-5 < rg i ∨ 60500 ≤ Numerics.ker (3 * u) (rg (i + 1)) ∨ 0 < rg i ∧ 1 / rg i ≤ Numerics.ker (3 * u) (rg (i + 1)) + cap (rg (i + 1)))
  have:=f1.2.2.2
  --> this : 1 ≤ rg NR
  obtain a|⟨i,I,a,b⟩:=rcell h.le
  --> a : rg NR ≤ r
  · obtain ⟨n,z,w⟩:=f2 (3*u) (by omega)
    --> n : 0 < nk (3 * u);  z : kt (3 * u) 0 = 0
    --> w : ∀ j < nk (3 * u), 0 ≤ kt (3 * u) j ∧ (j = 0 ∨ 0 ≤ if 3 * u = 2 then -kw (3 * u) j else kw (3 * u) j)
    have k:0≤kw (3*u) 0:=by by_contra!;/-> this : kw (3 * u) 0 < 0  ⊢ False -/ nlinarith
    have:kw (3*u) 0≤Numerics.ker (3*u) r:=by
      refine le_trans (by simp [z]) (single_le_sum (fun j J=>mul_nonneg ?_ (Real.exp_nonneg _)) (mem_range.2 n))
      --> j : ℕ;  J : j ∈ range (nk (3 * u))  ⊢ 0 ≤ kw (3 * u) j
      obtain rfl|w:=(w j (mem_range.1 J)).2;exact k;/-> w : 0 ≤ if 3 * u = 2 then -kw (3 * u) j else kw (3 * u) j -/ rwa [if_neg (by omega)] at w
    rw [hw,if_neg (by linarith),div_le_iff₀ h];/-> ⊢ 1 ≤ (Numerics.ker (3 * u) r + 15e-6 * 0) * r -/ nlinarith
  --> i : ℕ;  I : i < NR;  a : rg i ≤ r;  b : r < rg (i + 1)
  have m:=kem (u:=3*u) (by omega) h.le b.le;rw [if_neg (by omega)] at m
  --> m : Numerics.ker (3 * u) (rg (i + 1)) ≤ Numerics.ker (3 * u) r
  have p:=(f3 i I).1
  --> p : 0 ≤ rg i
  unfold hw;split_ifs with k
  --> k : r < 6e-5
  --> ⊢ 1 / r ≤ Numerics.ker (3 * u) r + 15e-6 * ((1 / 2 - (1 / 2) ^ 2) / r ^ 2 + 2 * (25000 / 3) * (1 - 1 / 2) / r - (3 * (2500000000 / 9) + (25000 / 3) ^ 2 - 2 * (1 / 2) * (2500000000 / 9)))
  · obtain q|q|⟨p,q⟩:=(c i I).2
    --> q : 6e-5 < rg i
    · linarith
    --> q : 60500 ≤ Numerics.ker (3 * u) (rg (i + 1))
    · have:=sq_nonneg (r⁻¹-350000/3);simp only [div_eq_mul_inv _ r,div_eq_mul_inv _ (r^2),←inv_pow];/-> this : 0 ≤ (r⁻¹ - 350000 / 3) ^ 2  ⊢ 1 * r⁻¹ ≤ Numerics.ker (3 * u) r + 15e-6 * ((1 / 2 - (1 / 2) ^ 2) * r⁻¹ ^ 2 + 2 * (25000 / 3) * (1 - 1 / 2) * r⁻¹ - …) -/ linarith
    --> p : 0 < rg i;  q : 1 / rg i ≤ Numerics.ker (3 * u) (rg (i + 1)) + cap (rg (i + 1))
    · have A:cap (rg (i+1))≤cap r:=by unfold cap;/-> ⊢ 375e-8 / rg (i + 1) ^ 2 + 0.125 / rg (i + 1) - 9375 ≤ 375e-8 / r ^ 2 + 0.125 / r - 9375 -/ gcongr
      have B:1/r≤1/rg i:=by gcongr
      refine (show 1/r≤Numerics.ker (3*u) r+cap r by linarith).trans_eq ?_;unfold cap;/-> ⊢ Numerics.ker (3 * u) r + (375e-8 / r ^ 2 + 0.125 / r - 9375) = … -/ ring
  --> k : ¬r < 6e-5  ⊢ 1 / r ≤ Numerics.ker (3 * u) r + 15e-6 * 0
  · obtain q|q:=(c i I).1;/-> q : rg (i + 1) < 599e-7 -/ linarith
    --> q : 1 ≤ rg i * Numerics.ker (3 * u) (rg (i + 1))
    have:0≤Numerics.ker (3*u) (rg (i+1)):=by by_contra!;/-> this : Numerics.ker (3 * u) (rg (i + 1)) < 0  ⊢ False -/ nlinarith
    rw [div_le_iff₀ h];nlinarith
lemma bex {a:ℝ} (h:0≤a) (c:ℝ):Bd fun t=>Real.exp (-a*(t-c)^2) := ⟨by fun_prop,1,fun t=>by simp;/-> ⊢ 0 ≤ a * (t - c) ^ 2 -/ positivity⟩
lemma bker {u} (U:u<4):Bd (Numerics.ker u) := Bd.sum' fun j J=>(Bd.const _).mul (by simpa using bex ((f2 u U).2.2 j (mem_range.1 J)).1 0)
def Vg (u:ℕ) (x:X) := ∑A,Numerics.ker u (ds x (nu A))
lemma bVg {u} (U:u<4):Bd (Vg u) := Bd.sum fun A=>(bker U).cmp (by fun_prop)
def gf (a:ℝ) (A d:ℕ) (t:ℝ) := (Real.exp (-a*(t-nuc A d)^2)+Real.exp (-a*(t-if d=0 then nuc A d else -nuc A d)^2))/2
lemma Vge {u} (U:u<2) (x):Vg u x=∑A∈range 2,∑j∈range 28,(2+2*(A:ℝ))*kw u j*gf (kt u j) A 0 (x 0)*gf (kt u j) A 1 (x 1)*gf (kt u j) A 2 (x 2) := by
  have:nk u=28:=by interval_cases u;/-> U : 0 < 2  ⊢ nk 0 = 28 -/ exacts [f1.1,f1.2.1]
  simp only [Vg,Numerics.ker,this,ds2];rw [sum_comm,sum_comm (s:=range 2)];sc j J
  --> j : ℕ;  J : j < 28
  --> ⊢ ∑ x_1, kw u j * Real.exp (-kt u j * d2 x (nu x_1)) = ∑ x_1 ∈ range 2, (2 + 2 * ↑x_1) * kw u j * gf (kt u j) x_1 0 (x 0) * gf (kt u j) x_1 1 (x 1) * gf (kt u j) x_1 2 (x 2)
  have a:nuc 0 1=0:=by simp [nuc]
  have b:nuc 1 2=nuc 0 2:=by simp [nuc]
  simp only [d2,Fin.sum_univ_three,mul_add,Real.exp_add]
  --> ⊢ ∑ x_1, kw u j * (Real.exp (-kt u j * (x 0 - nu x_1 0) ^ 2) * Real.exp (-kt u j * (x 1 - nu x_1 1) ^ 2) * Real.exp (-kt u j * (x 2 - nu x_1 2) ^ 2)) = …
  simp [Fin.sum_univ_six,sum_range_succ,gf,nu,a,b];norm_num;ring

end
section
variable [Fact Facts]
abbrev m1 (h:ℝ):Measure ℝ := volume.restrict (Set.Icc (-h) h)
def om (h:ℝ) (k:ℕ):ℝ := k*Real.pi/(2*h)
def cs (h:ℝ) (k:ℕ) (t:ℝ) := Real.cos (om h k*(t+h))
def nr (h:ℝ) (k:ℕ) := √((if k=0 then 1 else 2)/(2*h))
def e1 (h:ℝ) (k:ℕ) (t:ℝ) := nr h k*cs h k t
def d1 (h:ℝ) (k:ℕ) (t:ℝ) := -(nr h k*om h k)*Real.sin (om h k*(t+h))
@[fun_prop] lemma bcs (h k):Bd (cs h k) := ⟨by unfold cs;fun_prop,1,fun _=>Real.abs_cos_le_one _⟩
@[fun_prop] lemma ccs (h k):Continuous (cs h k) := by unfold cs;/-> ⊢ Continuous fun t => Real.cos (om h k * (t + h)) -/ fun_prop
lemma be1 (h k):Bd (e1 h k) := by unfold e1;/-> ⊢ Bd fun t => nr h k * cs h k t -/ fun_prop
lemma bd1 (h k):Bd (d1 h k) := (Bd.const _).mul ⟨by fun_prop,1,fun _=>Real.abs_sin_le_one _⟩
lemma de1 (h k t):HasDerivAt (e1 h k) (d1 h k t) t := ((((hasDerivAt_id' t).add_const h).const_mul (om h k)).cos.const_mul (nr h k)).congr_deriv (by unfold d1;/-> ⊢ nr h k * (-Real.sin (om h k * (t + h)) * (om h k * 1)) = -(nr h k * om h k) * Real.sin (om h k * (t + h)) -/ ring)
lemma dd1 (h k t):HasDerivAt (d1 h k) (-om h k^2*e1 h k t) t := ((((hasDerivAt_id' t).add_const h).const_mul (om h k)).sin.const_mul (-(nr h k*om h k))).congr_deriv (by unfold e1 cs;/-> ⊢ -(nr h k * om h k) * (Real.cos (om h k * (t + h)) * (om h k * 1)) = -om h k ^ 2 * (nr h k * Real.cos (om h k * (t + h))) -/ ring)
lemma csm (h a b t):cs h a t*cs h b t=(cs h (pm 0 a b) t+cs h (pm 1 a b) t)/2 := by
  wlog H:b≤a
  --> this : ∀ [Fact Facts] (h : ℝ) (a b : ℕ) (t : ℝ), b ≤ a → cs h a t * cs h b t = (cs h (pm 0 a b) t + cs h (pm 1 a b) t) / 2
  --> H : ¬b ≤ a
  · simpa [pm,mul_comm,add_comm] using this h b a t (by omega)
  --> H : b ≤ a
  simp [pm,cs,om,H,Nat.sub_eq_zero_of_le H,add_mul,sub_mul,add_div,sub_div,Real.cos_add,Real.cos_sub]
section
variable {h:ℝ} (H:0<h)
include H
lemma im1 (f:ℝ→ℝ):∫t,f t ∂m1 h=∫t in -h..h,f t := by rw [intervalIntegral.integral_of_le (by linarith),integral_Icc_eq_integral_Ioc]
lemma omh (k):om h k*(h+h)=k*Real.pi := by unfold om;field_simp;/-> ⊢ ↑k * (1 + 1) = ↑k * 2 -/ ring
lemma ics (k a b):∫t in a..b,cs h k t=if k=0 then b-a else Real.sin (om h k*(b+h))/om h k-Real.sin (om h k*(a+h))/om h k := by
  split_ifs with K
  --> K : k = 0  ⊢ ∫ (t : ℝ) in a..b, cs h k t = b - a
  · simp [K,cs,om]
  --> K : ¬k = 0
  --> ⊢ ∫ (t : ℝ) in a..b, cs h k t = Real.sin (om h k * (b + h)) / om h k - Real.sin (om h k * (a + h)) / om h k
  have:om h k≠0:=by unfold om;/-> ⊢ ↑k * Real.pi / (2 * h) ≠ 0 -/ positivity
  exact intervalIntegral.integral_eq_sub_of_hasDerivAt (fun t _=>((((hasDerivAt_id' t).add_const h).const_mul (om h k)).sin.div_const (om h k)).congr_deriv (by simp [cs,this])) ((ccs h k).intervalIntegrable _ _)
lemma on1 (a b):ip (m1 h) (e1 h a) (e1 h b)=if a=b then 1 else 0 := by
  simp only [ip,e1,mul_mul_mul_comm (nr h a) (cs h a _),csm]
  --> ⊢ ∫ (x : ℝ), nr h a * nr h b * ((cs h (pm 0 a b) x + cs h (pm 1 a b) x) / 2) ∂m1 h = if a = b then 1 else 0
  rw [integral_const_mul,integral_div,integral_add (bcs _ _).gd.i (bcs _ _).gd.i,im1 H,im1 H,ics H,ics H]
  --> ⊢ nr h a * nr h b * (((if pm 0 a b = 0 then h - -h else Real.sin (om h (pm 0 a b) * (h + h)) / om h (pm 0 a b) - Real.sin (om h (pm 0 a b) * (-h + h)) / om h (pm 0 a b)) + if pm 1 a b = 0 then h - -h else Real.sin (om h (pm 1 a b) * (h + h)) / om h (pm 1 a b) - Real.sin (om h (pm 1 a b) * (-h + h)) / om h (pm 1 a b)) / 2) = if a = b then 1 else 0
  simp only [omh H,Real.sin_nat_mul_pi]
  --> ⊢ nr h a * nr h b * (((if pm 0 a b = 0 then h - -h else 0 / om h (pm 0 a b) - …) + if pm 1 a b = 0 then h - -h else 0 / om h (pm 1 a b) - …) / 2) = if a = b then 1 else 0
  by_cases e:a=b
  --> e : a = b
  · subst e;rw [nr,Real.mul_self_sqrt (by positivity)];/-> ⊢ (if a = 0 then 1 else 2) / (2 * h) * (((if pm 0 a a = 0 then h - -h else 0 / om h (pm 0 a a) - Real.sin (om h (pm 0 a a) * (-h + h)) / om h (pm 0 a a)) + if pm 1 a a = 0 then h - -h else 0 / om h (pm 1 a a) - Real.sin (om h (pm 1 a a) * (-h + h)) / om h (pm 1 a a)) / 2) = if a = a then 1 else 0 -/ by_cases z:a=0 <;> simp [pm,z] <;> field_simp <;> ring
  --> e : ¬a = b
  · simp [e,show pm 0 a b≠0 by simp [pm];omega,show pm 1 a b≠0 by simp [pm];/-> ⊢ a - b = 0 → ¬b - a = 0 -/ omega]
lemma cos0 {f} (F:Integrable f (m1 h)) (z:∀k,∫t,cs h k t*f t ∂m1 h=0):f=ᵐ[m1 h]0 := by
  have I (g:ℝ→ℝ) (G:Continuous g):Integrable (fun t=>g t*f t) (m1 h):=IntegrableOn.continuousOn_mul G.continuousOn F isCompact_Icc
  have A (n:ℕ):∀k,∫t,cs h 1 t^n*cs h k t*f t ∂m1 h=0:=by
    induction n with
    --> ⊢ ∀ (k : ℕ), ∫ (t : ℝ), cs h 1 t ^ 0 * cs h k t * f t ∂m1 h = 0
    | zero=>simpa using z
    | succ n ih=>
      --> ih : ∀ (k : ℕ), ∫ (t : ℝ), cs h 1 t ^ n * cs h k t * f t ∂m1 h = 0
      --> ⊢ ∀ (k : ℕ), ∫ (t : ℝ), cs h 1 t ^ (n + 1) * cs h k t * f t ∂m1 h = 0
      intro k
      --> k : ℕ
      have this (t):cs h 1 t^(n+1)*cs h k t*f t=(cs h 1 t^n*cs h (pm 0 1 k) t*f t+cs h 1 t^n*cs h (pm 1 1 k) t*f t)/2:=by linear_combination cs h 1 t^n*f t*csm h 1 k t
      simp only [this];rw [integral_div,integral_add (I _ (by fun_prop)) (I _ (by fun_prop)),ih,ih];/-> ⊢ (0 + 0) / 2 = 0 -/ simp
  have B (p:Polynomial ℝ):∫t,p.eval (cs h 1 t)*f t ∂m1 h=0:=by
    induction p using Polynomial.induction_on' with
    --> q : Polynomial ℝ;  a : ∫ (t : ℝ), Polynomial.eval (cs h 1 t) p * f t ∂m1 h = 0
    --> b : ∫ (t : ℝ), Polynomial.eval (cs h 1 t) q * f t ∂m1 h = 0
    --> ⊢ ∫ (t : ℝ), Polynomial.eval (cs h 1 t) (p + q) * f t ∂m1 h = 0
    | add p q a b=>simp only [Polynomial.eval_add,add_mul];rw [integral_add (I _ (by fun_prop)) (I _ (by fun_prop)),a,b];/-> ⊢ 0 + 0 = 0 -/ simp
    --> n : ℕ;  a : ℝ  ⊢ ∫ (t : ℝ), Polynomial.eval (cs h 1 t) ((Polynomial.monomial n) a) * f t ∂m1 h = 0
    | monomial n a=>have:=A n 0;simp only [show ∀t,cs h 0 t=1 by simp [cs,om],mul_one] at this;/-> this : ∫ (t : ℝ), cs h 1 t ^ n * f t ∂m1 h = 0 -/ simp [mul_assoc,integral_const_mul,this]
  refine ae_eq_zero_of_integral_contDiff_smul_eq_zero F.locallyIntegrable fun g G _=>?_
  --> g : ℝ → ℝ;  G : ContDiff ℝ (↑⊤) g;  x✝ : HasCompactSupport g  ⊢ ∫ (x : ℝ), g x • f x ∂m1 h = 0
  have G:=G.continuous
  --> G : Continuous g
  have C (ε:ℝ) (E:0<ε):‖∫t,g t*f t ∂m1 h‖≤ε*∫t,‖f t‖ ∂m1 h:=by
    obtain ⟨p,P⟩:=exists_polynomial_near_of_continuousOn (-1) 1 (fun y=>g (Real.arccos y/om h 1-h)) (G.comp ((Real.continuous_arccos.div_const _).sub continuous_const)).continuousOn ε E
    --> p : Polynomial ℝ
    --> P : ∀ x ∈ Set.Icc (-1) 1, |Polynomial.eval x p - g (Real.arccos x / om h 1 - h)| < ε
    rw [←sub_zero (∫t,g t*f t ∂m1 h),←B p,←integral_sub (I _ G) (I _ (by fun_prop)),←integral_const_mul]
    --> ⊢ ‖∫ (a : ℝ), g a * f a - Polynomial.eval (cs h 1 a) p * f a ∂m1 h‖ ≤ ∫ (a : ℝ), ε * ‖f a‖ ∂m1 h
    refine norm_integral_le_of_norm_le (F.norm.const_mul _) ((ae_restrict_mem measurableSet_Icc).mono fun t T=>?_)
    --> t : ℝ;  T : t ∈ Set.Icc (-h) h  ⊢ ‖g t * f t - Polynomial.eval (cs h 1 t) p * f t‖ ≤ ε * ‖f t‖
    have o:0<om h 1:=by unfold om;/-> ⊢ 0 < ↑1 * Real.pi / (2 * h) -/ positivity
    have w:=omh H 1
    --> w : om h 1 * (h + h) = ↑1 * Real.pi
    have:=P (cs h 1 t) (Real.cos_mem_Icc _)
    --> this : |Polynomial.eval (cs h 1 t) p - g (Real.arccos (cs h 1 t) / om h 1 - h)| < ε
    rw [cs,Real.arccos_cos (by nlinarith [T.1]) (by push_cast at w;nlinarith [T.2]),mul_div_cancel_left₀ _ o.ne',add_sub_cancel_right,abs_sub_comm] at this
    --> this : |g t - Polynomial.eval (Real.cos (om h 1 * (t + h))) p| < ε
    rw [←sub_mul,norm_mul];gcongr;/-> ⊢ ‖g t - Polynomial.eval (cs h 1 t) p‖ ≤ ε -/ exact this.le
  have:=ge_of_tendsto' ((tendsto_one_div_add_atTop_nhds_zero_nat (𝕜:=ℝ)).mul_const (∫t,‖f t‖ ∂m1 h)) fun n=>C _ (by positivity)
  --> this : ‖∫ (t : ℝ), g t * f t ∂m1 h‖ ≤ 0 * ∫ (t : ℝ), ‖f t‖ ∂m1 h
  simpa using this
lemma fr1:Fr (m1 h) (e1 h) := by
  have l (k):MemLp (e1 h k) 2 (m1 h):=(be1 h k).gd.l2
  have o:Orthonormal ℝ fun k=>(l k).toLp:=orthonormal_iff_ite.2 fun i j=>by rw [ipin _ _ (l i).coeFn_toLp (l j).coeFn_toLp,on1 H]
  refine frb (HilbertBasis.mkOfOrthogonalEqBot o ?_) fun i=>by rw [HilbertBasis.coe_mkOfOrthogonalEqBot];/-> i : ℕ  ⊢ ↑↑(MemLp.toLp (e1 h i) ⋯) =ᵐ[m1 h] e1 h i -/ exact (l i).coeFn_toLp
  --> ⊢ (Submodule.span ℝ (Set.range fun k => MemLp.toLp (e1 h k) ⋯))ᗮ = ⊥
  refine (Submodule.eq_bot_iff _).2 fun f F=>Lp.eq_zero_iff_ae_eq_zero.2 (cos0 H ((Lp.memLp f).integrable (by simp)) fun k=>?_)
  --> f : ↥(Lp ℝ 2 (m1 h));  F : f ∈ (Submodule.span ℝ (Set.range fun k => MemLp.toLp (e1 h k) ⋯))ᗮ;  k : ℕ
  --> ⊢ ∫ (t : ℝ), cs h k t * ↑↑f t ∂m1 h = 0
  have:=F _ (Submodule.subset_span ⟨k,rfl⟩)
  --> this : inner ℝ ((fun k => MemLp.toLp (e1 h k) ⋯) k) f = 0
  rw [ipin _ _ (l k).coeFn_toLp (ae_eq_refl f)] at this
  --> this : ip (m1 h) (e1 h k) ↑↑f = 0
  unfold e1 at this;rw [ipk] at this
  --> this : nr h k * ip (m1 h) (cs h k) ↑↑f = 0
  exact (mul_eq_zero.1 this).resolve_left (by unfold nr;/-> ⊢ ¬√((if k = 0 then 1 else 2) / (2 * h)) = 0 -/ positivity)
end
def in1 (a b t:ℝ):ℝ := if a≤t∧t<b then 1 else 0
@[fun_prop] lemma bin1 (a b):Bd (in1 a b) := ⟨Measurable.ite measurableSet_Ico measurable_const measurable_const,1,fun t=>by unfold in1;/-> ⊢ |if a ≤ t ∧ t < b then 1 else 0| ≤ 1 -/ split_ifs <;> simp⟩
lemma iin1 {h a b} (H:0<h) (l:a≤b) (k):∫t,in1 a b t*cs h k t ∂m1 h=ac h k b-ac h k a := by
  trans ∫t in max (-h) (min h a)..max (-h) (min h b),cs h k t
  --> ⊢ ∫ (t : ℝ), in1 a b t * cs h k t ∂m1 h = ∫ (t : ℝ) in max (-h) (min h a)..max (-h) (min h b), cs h k t
  · rw [intervalIntegral.integral_of_le (by gcongr),←integral_Ico_eq_integral_Ioc,←integral_indicator measurableSet_Icc,←integral_indicator measurableSet_Ico]
    --> ⊢ ∫ (x : ℝ), (Set.Icc (-h) h).indicator (fun t => in1 a b t * cs h k t) x ∂volume = ∫ (x : ℝ), (Set.Ico (max (-h) (min h a)) (max (-h) (min h b))).indicator (cs h k) x ∂volume
    refine integral_congr_ae ((volume.ae_ne h).mono fun t T=>?_)
    --> t : ℝ;  T : t ≠ h  ⊢ (Set.Icc (-h) h).indicator (fun t => in1 a b t * cs h k t) t = … (cs h k) t
    simp only [Set.indicator,in1,Set.mem_Icc,Set.mem_Ico];/-> ⊢ (if -h ≤ t ∧ t ≤ h then (if a ≤ t ∧ t < b then 1 else 0) * cs h k t else 0) = if max (-h) (min h a) ≤ t ∧ t < max (-h) (min h b) then cs h k t else 0 -/ grind
  --> ⊢ ∫ (t : ℝ) in max (-h) (min h a)..max (-h) (min h b), cs h k t = ac h k b - ac h k a
  rw [ics H];unfold ac om;split_ifs <;> rfl
def fo (d:ℕ) (t:ℝ) := if d=0 then t else |t|
def ind (d i:ℕ) (t:ℝ) := in1 (ed d i) (ed d (i+1)) (fo d t)
@[fun_prop] lemma bnd (d i):Bd (ind d i) := (bin1 _ _).cmp (by unfold fo;/-> ⊢ Measurable fun t => if d = 0 then t else |t| -/ split_ifs <;> fun_prop)
lemma bh0 {u d} (U:u<2) (D:d<3):0<bh u d∧bh u d≤bh 1 d := by
  obtain ⟨-,-,a,b⟩:=f6.1 d D
  --> a : bh 0 d ≤ bh 1 d;  b : ∀ A < 2, |nuc A d| + 1 < bh 0 d
  have:=b 0 (by simp);have:=abs_nonneg (nuc 0 d)
  --> this✝ : |nuc 0 d| + 1 < bh 0 d;  this : 0 ≤ |nuc 0 d|
  interval_cases u <;> constructor <;> linarith
lemma edm {d i j} (D:d<3) (l:i≤j) (J:j≤ne d):ed d i≤ed d j := by
  induction j,l using Nat.le_induction with
  --> J : i ≤ ne d  ⊢ ed d i ≤ ed d i
  | base=>rfl
  --> ih : j ≤ ne d → ed d i ≤ ed d j;  J : j + 1 ≤ ne d  ⊢ ed d i ≤ ed d (j + 1)
  | succ j _ ih=>exact (ih (by omega)).trans ((f6.1 d D).1 j J).le
lemma iind {u d i} (U:u<2) (D:d<3) (I:i<ne d) (k):∫t,ind d i t*cs (bh u d) k t ∂m1 (bh u d)=JJ u d k i := by
  have H:=(bh0 U D).1
  --> H : 0 < bh u d
  rw [JJ,←iin1 H ((f6.1 d D).1 i I).le]
  --> ⊢ … = (if d = 0 then 1 else if k % 2 = 0 then 2 else 0) * ∫ (t : ℝ), in1 (ed d i) (ed d (i + 1)) t * cs (bh u d) k t ∂m1 (bh u d)
  by_cases z:d=0
  --> z : d = 0
  · simp [ind,fo,z]
  --> z : ¬d = 0
  have p:0≤ed d i:=by have:=edm D i.zero_le I.le;have:=f6.2.2;/-> this✝ : ed d 0 ≤ ed d i;  this : ed 1 0 = 0 ∧ ed 2 0 = 0 -/ interval_cases d <;> grind
  simp only [ind,fo,if_neg z]
  --> ⊢ ∫ (t : ℝ), in1 (ed d i) (ed d (i + 1)) |t| * cs (bh u d) k t ∂m1 (bh u d) = (if k % 2 = 0 then 2 else 0) * …
  generalize bh u d=h at *;generalize ed d i=a at *;generalize ed d (i+1)=b
  --> h : ℝ;  H : 0 < h;  a : ℝ;  p : 0 ≤ a;  b : ℝ
  --> ⊢ ∫ (t : ℝ), in1 a b |t| * cs h k t ∂m1 h = (if k % 2 = 0 then 2 else 0) * ∫ (t : ℝ), in1 a b t * cs h k t ∂m1 h
  have r (t):cs h k t=(-1)^k*cs h k (-t):=by rw [cs,cs,←Real.cos_nat_mul_pi_sub,←omh H];congr 1;/-> ⊢ om h k * (t + h) = om h k * (h + h) - om h k * (-t + h) -/ ring
  have B:Bd fun t=>in1 a b t*cs h k t:=by fun_prop
  trans ∫t,in1 a b t*cs h k t+(-1)^k*(in1 a b (-t)*cs h k (-t)) ∂m1 h
  --> ⊢ … = ∫ (t : ℝ), in1 a b t * cs h k t + (-1) ^ k * (in1 a b (-t) * cs h k (-t)) ∂m1 h
  · refine integral_congr_ae (((m1 h).ae_ne 0).mono fun t T=>?_)
    --> t : ℝ;  T : t ≠ 0  ⊢ (fun t => in1 a b |t| * cs h k t) t = (fun t => …) t
    have:in1 a b |t|=in1 a b t+in1 a b (-t):=by clear r;unfold in1;/-> ⊢ (if a ≤ |t| ∧ |t| < b then 1 else 0) = (if a ≤ t ∧ t < b then 1 else 0) + if a ≤ -t ∧ -t < b then 1 else 0 -/ grind
    simp only [this,r t];/-> ⊢ (in1 a b t + in1 a b (-t)) * ((-1) ^ k * cs h k (-t)) = in1 a b t * ((-1) ^ k * cs h k (-t)) + … -/ ring
  --> ⊢ ∫ (t : ℝ), in1 a b t * cs h k t + (-1) ^ k * (in1 a b (-t) * cs h k (-t)) ∂m1 h = …
  rw [integral_add B.gd.i ((B.cmp measurable_neg).gd.i.const_mul _),integral_const_mul,im1 H,im1 H,intervalIntegral.integral_comp_neg (fun t=>in1 a b t*cs h k t),neg_neg,neg_one_pow_eq_pow_mod_two]
  --> ⊢ (∫ (t : ℝ) in -h..h, in1 a b t * cs h k t) + (-1) ^ (k % 2) * ∫ (x : ℝ) in -h..h, in1 a b x * cs h k x = (if k % 2 = 0 then 2 else 0) * ∫ (t : ℝ) in -h..h, in1 a b t * cs h k t
  rcases k.mod_two_eq_zero_or_one with e|e <;> simp [e,two_mul]
abbrev mu (u:ℕ):Measure X := Measure.pi fun d:Fin 3=>m1 (bh u d)
def bx (u:ℕ):Set X := Set.univ.pi fun d=>Set.Icc (-bh u d) (bh u d)
lemma mbx (u):MeasurableSet (bx u) := .univ_pi fun _=>measurableSet_Icc
lemma mue (u):mu u=volume.restrict (bx u) := (Measure.restrict_pi_pi _ _).symm
lemma inbx {u x}:x∈bx u↔∀d:Fin 3,|x d|≤bh u d := by simp only [bx,Set.mem_univ_pi,Set.mem_Icc,abs_le]
lemma aeb (u):∀ᵐx∂mu u,x∈bx u := mue u▸ae_restrict_mem (mbx u)
lemma bxs {u} (U:u<2):bx u⊆bx 1 := fun x h=>inbx.2 fun d=>(inbx.1 h d).trans (bh0 U d.2).2
def Eb (u:ℕ) (k:Fin 3→ℕ) := pr fun d=>e1 (bh u d) (k d)
def Ed (u:ℕ) (k:Fin 3→ℕ) (j:Fin 3) := pr fun d=>if d=j then d1 (bh u d) (k d) else e1 (bh u d) (k d)
lemma sE (u k):Sm (mu u) (Eb u k) (Ed u k) := ⟨(bpr fun _=>be1 _ _).gd,fun j=>(bpr fun d=>by split_ifs;exacts [bd1 _ _,be1 _ _]).gd,fun d=>prd (by simpa using de1 _ _) fun i h=>if_neg h⟩
def kin (μ:Measure X) (f g:Fin 3→ X→ℝ) := (∑d,ip μ (f d) (g d))/2
lemma kin0 (μ f):0≤kin μ f f := div_nonneg (sum_nonneg fun _ _=>ip0 _ _) zero_le_two
def Tb (u:ℕ) (k:Fin 3→ℕ) := bT u (k 0) (k 1) (k 2)
lemma Tbe (u k):Tb u k=(∑d:Fin 3,om (bh u d) (k d)^2)/2 := by rw [Fin.sum_univ_three];/-> ⊢ Tb u k = (om (bh u ↑0) (k 0) ^ 2 + om (bh u ↑1) (k 1) ^ 2 + om (bh u ↑2) (k 2) ^ 2) / 2 -/ rfl
lemma wE {u f f'} (U:u<2) (S:Sm (mu u) f f') (k d):ip (mu u) (Ed u k d) (f' d)=om (bh u d) (k d)^2*ip (mu u) (Eb u k) f := by
  have a:=Gd.mul ((sE u k).h d).b (S.h d)
  --> a : Gd (mu u) fun x => Ed u k d x * f' d x
  have b:=Gd.mul (.const (om (bh u d) (k d)^2)) (Gd.mul (sE u k).g.b S.g)
  --> b : Gd (mu u) fun x => om (bh u ↑d) (k d) ^ 2 * (Eb u k x * f x)
  have H:=(bh0 U d.2).1
  --> H : 0 < bh u ↑d
  rw [←sub_eq_zero,ip,ip,←integral_const_mul,←integral_sub a.i b.i]
  --> ⊢ ∫ (a : X), Ed u k d a * f' d a - om (bh u ↑d) (k d) ^ 2 * (Eb u k a * f a) ∂mu u = 0
  refine line0 _ d fun x=>?_
  --> x : Fin 3 → ℝ
  --> ⊢ ∫ (t : ℝ), Ed u k d (update x d t) * f' d (update x d t) - om (bh u ↑d) (k d) ^ 2 * (Eb u k (update x d t) * f (update x d t)) ∂m1 (bh u ↑d) = 0
  have e (t):Ed u k d (update x d t)=d1 (bh u d) (k d) t*∏i∈univ.erase d,e1 (bh u i) (k i) (x i):=by
    rw [Ed,pru,if_pos rfl];congr 1;/-> ⊢ ∏ i ∈ univ.erase d, (if i = d then d1 (bh u ↑i) (k i) else e1 (bh u ↑i) (k i)) (x i) = … -/ exact prod_congr rfl fun i h=>by rw [if_neg (ne_of_mem_erase h)]
  rw [im1 H,intervalIntegral.integral_eq_sub_of_hasDerivAt (f:=fun t=>Ed u k d (update x d t)*f (update x d t))]
  --> ⊢ Ed u k d (update x d (bh u ↑d)) * f (update x d (bh u ↑d)) - Ed u k d (update x d (-bh u ↑d)) * f (update x d (-bh u ↑d)) = 0
  · simp [e,d1,omh H]
  --> ⊢ ∀ x_1 ∈ Set.uIcc (-bh u ↑d) (bh u ↑d), HasDerivAt (fun t => Ed u k d (update x d t) * f (update x d t)) (Ed u k d (update x d x_1) * f' d (update x d x_1) - om (bh u ↑d) (k d) ^ 2 * (Eb u k (update x d x_1) * f (update x d x_1))) x_1
  · intro t _;simp only [e,Eb,pru];/-> t : ℝ;  a✝ : t ∈ Set.uIcc (-bh u ↑d) (bh u ↑d)  ⊢ HasDerivAt (fun t => (d1 (bh u ↑d) (k d) t * ∏ i ∈ univ.erase d, e1 (bh u ↑i) (k i) (x i)) * f (update x d t)) ((d1 (bh u ↑d) (k d) t * ∏ i ∈ univ.erase d, e1 (bh u ↑i) (k i) (x i)) * f' d (update x d t) - om (bh u ↑d) (k d) ^ 2 * ((e1 (bh u ↑d) (k d) t * ∏ i ∈ univ.erase d, e1 (bh u ↑i) (k i) (x i)) * f (update x d t))) t -/ exact (((dd1 _ _ t).mul_const _).mul (S.d d x t)).congr_deriv (by ring)
  --> ⊢ IntervalIntegrable (fun t => …) volume (-bh u ↑d) (bh u ↑d)
  · rw [intervalIntegrable_iff_integrableOn_Icc_of_le (by linarith)];/-> ⊢ IntegrableOn … (Set.Icc (-bh u ↑d) (bh u ↑d)) volume -/ exact ((a.sub b).b.cmp (measurable_update x)).gd.i
lemma onE {u} (U:u<2) (k l):ip (mu u) (Eb u k) (Eb u l)=if k=l then 1 else 0 := by
  rw [Eb,Eb,ippr];/-> ⊢ ∏ d, ip (m1 (bh u ↑d)) (e1 (bh u ↑d) (k d)) (e1 (bh u ↑d) (l d)) = if k = l then 1 else 0 -/ simp [fun d:Fin 3=>on1 (bh0 U d.2).1,prod_boole,funext_iff]
lemma srs {ι:Type} {u f f'} (U:u<2) (S:Sm (mu u) f f') [DecidableEq ι] {s:Finset ι} {k:ι→ Fin 3→ℕ} (o:ON (mu u) s fun i=>Eb u (k i)):∃q,Sm (mu u) (rs (mu u) s (fun i=>Eb u (k i)) f) q∧kin (mu u) f' f'=kin (mu u) q q+∑i∈s,Tb u (k i)*ip (mu u) (Eb u (k i)) f^2 := by
  have P:=slc (fun i=>sE u (k i)) s fun i=>ip (mu u) (Eb u (k i)) f
  --> P : Sm (mu u) (lc s (fun i => ip (mu u) (Eb u (k i)) f) fun i => Eb u (k i)) fun d => lc s (fun i => ip (mu u) (Eb u (k i)) f) fun x => Ed u (k x) d
  refine ⟨_,S.sub P,?_⟩
  --> ⊢ kin (mu u) f' f' = (kin (mu u) (fun d x => f' d x - lc s (fun i => ip (mu u) (Eb u (k i)) f) (fun x => Ed u (k x) d) x) fun d x => f' d x - lc s (fun i => ip (mu u) (Eb u (k i)) f) (fun x => Ed u (k x) d) x) + …
  simp only [kin,Tbe,div_mul_eq_mul_div,←sum_div,←add_div,sum_mul];rw [sum_comm (s:=s),←sum_add_distrib];congr 1;sc d D
  --> d : Fin 3;  D : d ∈ univ
  --> ⊢ ip (mu u) (f' d) (f' d) = (ip (mu u) (fun x => …) fun x => …) + ∑ x ∈ s, om (bh u ↑d) (k x d) ^ 2 * ip (mu u) (Eb u (k x)) f ^ 2
  have g:=fun i=>(sE u (k i)).h d
  --> g : ∀ (i : ι), Gd (mu u) (Ed u (k i) d)
  rw [ipss (S.h d) (P.h d),ipl g (S.h d),ipl g (P.h d),add_assoc,←sum_add_distrib,mul_sum,sub_add,eq_comm,sub_eq_self,sub_eq_zero];sc i I
  --> i : ι;  I : i ∈ s
  --> ⊢ 2 * (ip (mu u) (Eb u (k i)) f * ip (mu u) (Ed u (k i) d) (f' d)) = ip (mu u) (Eb u (k i)) f * ip (mu u) (Ed u (k i) d) (lc s (fun i => ip (mu u) (Eb u (k i)) f) fun x => Ed u (k x) d) + om (bh u ↑d) (k i d) ^ 2 * ip (mu u) (Eb u (k i)) f ^ 2
  rw [wE U S,wE U P,o.co (fun i=>(sE u _).g) I];/-> ⊢ 2 * (ip (mu u) (Eb u (k i)) f * (om (bh u ↑d) (k i d) ^ 2 * ip (mu u) (Eb u (k i)) f)) = ip (mu u) (Eb u (k i)) f * (om (bh u ↑d) (k i d) ^ 2 * ip (mu u) (Eb u (k i)) f) + … -/ ring
def Q (μ:Measure X) (θ:ℝ) (V:X→ℝ) (L:ℝ) (f:X→ℝ) (f':Fin 3→ X→ℝ) := θ*kin μ f' f'-ip μ (fun x=>V x*f x) f-L*ip μ f f
lemma boxa {ι:Type} {u f f' V} (U:u<2) (S:Sm (mu u) f f') (B:Bd V) [DecidableEq ι] {s:Finset ι} {k:ι→ Fin 3→ℕ} (o:ON (mu u) s fun i=>Eb u (k i)) (cov:∀l,bp u 0≤Tb u l∨∃i∈s,k i=l) (ap:∀f f',Sm (mu u) f f'→0≤Q (mu u) (bp u 2) V (-bp u 3) f f'):
    let c:=fun i=>ip (mu u) (Eb u (k i)) f
    let v:=fun (V:X→ℝ) i j=>ip (mu u) (fun x=>V x*Eb u (k i) x) (Eb u (k j))
    ∑i∈s,∑j∈s,c i*((if i=j then bp u 1*Tb u (k i)-bp u 4 else 0)-v V i j-(v (fun x=>V x^2) i j-∑m∈s,v V i m*v V j m)/gam u)*c j≤Q (mu u) (bp u 1) V (bp u 4) f f' := by
  intro c v
  --> c : ι → ℝ;  v : (X → ℝ) → ι → ι → ℝ
  --> ⊢ ∑ i ∈ s, ∑ j ∈ s, c i * ((if i = j then bp u 1 * Tb u (k i) - bp u 4 else 0) - v V i j - (v (fun x => V x ^ 2) i j - ∑ m ∈ s, v V i m * v V j m) / gam u) * c j ≤ Q (mu u) (bp u 1) V (bp u 4) f f'
  have g:=fun i=>(sE u (k i)).g
  --> g : ∀ (i : ι), Gd (mu u) (Eb u (k i))
  obtain ⟨q',R,K⟩:=srs U S o
  --> q' : Fin 3 → X → ℝ;  R : Sm (mu u) (rs (mu u) s (fun i => Eb u (k i)) f) q'
  --> K : kin (mu u) f' f' = kin (mu u) q' q' + ∑ i ∈ s, Tb u (k i) * ip (mu u) (Eb u (k i)) f ^ 2
  let p:=lc s c fun i=>Eb u (k i)
  have P:Gd (mu u) p:=glc g
  have W:=Gd.mul B P
  --> W : Gd (mu u) fun x => V x * p x
  have n:=o.rr g S.g.l2 S.g.l2
  --> n : ip (mu u) (rs (mu u) s (fun i => Eb u (k i)) f) (rs (mu u) s (fun i => Eb u (k i)) f) = ip (mu u) f f - ∑ i ∈ s, ip (mu u) (Eb u (k i)) f * ip (mu u) (Eb u (k i)) f
  have am:=ipam R.g (g:=rs (mu u) s (fun i=>Eb u (k i)) fun x=>V x*p x) (W.sub (glc g)) (f10 u U).1
  --> am : 2 * ip (mu u) (rs (mu u) s (fun i => Eb u (k i)) fun x => V x * p x) (rs (mu u) s (fun i => Eb u (k i)) f) ≤ gam u * ip (mu u) (rs (mu u) s (fun i => Eb u (k i)) f) (rs (mu u) s (fun i => Eb u (k i)) f) + ip (mu u) (rs (mu u) s (fun i => Eb u (k i)) fun x => V x * p x) (rs (mu u) s (fun i => Eb u (k i)) fun x => V x * p x) / gam u
  rw [o.rr g W.l2 W.l2,o.rr g W.l2 S.g.l2] at am
  --> am : 2 * (ip (mu u) (fun x => V x * p x) f - ∑ i ∈ s, (ip (mu u) (Eb u (k i)) fun x => V x * p x) * ip (mu u) (Eb u (k i)) f) ≤ … + ((ip (mu u) (fun x => V x * p x) fun x => V x * p x) - ∑ i ∈ s, (ip (mu u) (Eb u (k i)) fun x => V x * p x) * ip (mu u) (Eb u (k i)) fun x => V x * p x) / gam u
  set q:=rs (mu u) s (fun i=>Eb u (k i)) f
  have hi:bp u 0*ip (mu u) q q≤kin (mu u) q' q':=by
    refine hasSum_le_of_sum_le (((frpi 3 _ _ fun d=>fr1 (bh0 U d.2).1).s q R.g.l2).mul_left _) fun t=>?_
    --> t : Finset (Fin 3 → ℕ)
    --> ⊢ ∑ i ∈ t, bp u 0 * ip (Measure.pi fun d => m1 (bh u ↑d)) (fun x => ∏ i_1, e1 (bh u ↑i_1) (i i_1) (x i_1)) q ^ 2 ≤ kin (mu u) q' q'
    obtain ⟨r,-,e⟩:=srs U R (s:=t) (k:=fun i=>i) fun i _ j _=>onE U i j
    --> r : Fin 3 → X → ℝ;  e : kin (mu u) q' q' = kin (mu u) r r + ∑ i ∈ t, Tb u i * ip (mu u) (Eb u i) q ^ 2
    rw [e];refine le_add_of_nonneg_of_le (kin0 _ _) (sum_le_sum fun l _=>?_)
    --> l : Fin 3 → ℕ;  x✝ : l ∈ t
    --> ⊢ bp u 0 * ip (Measure.pi fun d => m1 (bh u ↑d)) (fun x => ∏ i, e1 (bh u ↑i) (l i) (x i)) q ^ 2 ≤ Tb u l * ip (mu u) (Eb u l) q ^ 2
    change _*ip (mu u) (Eb u l) q^2≤_
    --> ⊢ bp u 0 * ip (mu u) (Eb u l) q ^ 2 ≤ Tb u l * ip (mu u) (Eb u l) q ^ 2
    obtain h|⟨i,I,rfl⟩:=cov l
    --> h : bp u 0 ≤ Tb u l
    · gcongr
    --> i : ι;  I : i ∈ s;  x✝ : k i ∈ t
    --> ⊢ bp u 0 * ip (mu u) (Eb u (k i)) q ^ 2 ≤ Tb u (k i) * ip (mu u) (Eb u (k i)) q ^ 2
    · rw [o.r0 g S.g.l2 I];/-> ⊢ bp u 0 * 0 ^ 2 ≤ Tb u (k i) * 0 ^ 2 -/ simp
  have a:=ap _ _ R
  --> a : 0 ≤ Q (mu u) (bp u 2) V (-bp u 3) q q'
  have w:ip (mu u) (fun x=>V x*q x) q=_:=ipww B S.g P
  --> w : ip (mu u) (fun x => V x * q x) q = ip (mu u) (fun x => V x * f x) f - 2 * ip (mu u) (fun x => V x * lc s (fun i => ip (mu u) ((fun i => Eb u (k i)) i) f) (fun i => Eb u (k i)) x) f + ip (mu u) (fun x => V x * lc s (fun i => ip (mu u) ((fun i => Eb u (k i)) i) f) (fun i => Eb u (k i)) x) (lc s (fun i => ip (mu u) ((fun i => Eb u (k i)) i) f) fun i => Eb u (k i))
  have x:ip (mu u) p (fun x=>V x*p x)=∑i∈s,ip (mu u) (Eb u (k i)) (fun x=>V x*p x)*c i:=by rw [ipl g W];sc i I;/-> i : ι;  I : i ∈ s  ⊢ (c i * ip (mu u) (Eb u (k i)) fun x => V x * p x) = (ip (mu u) (Eb u (k i)) fun x => V x * p x) * c i -/ ring
  rw [←x,ipc p] at am
  --> am : 2 * (ip (mu u) (fun x => V x * p x) f - ip (mu u) (fun x => V x * p x) p) ≤ …
  have v1:ip (mu u) (fun x=>V x*p x) p=∑i∈s,∑j∈s,c i*v V i j*c j:=ipwl B g g
  have v2:ip (mu u) (fun x=>V x*p x) (fun x=>V x*p x)=∑i∈s,∑j∈s,c i*v (fun x=>V x^2) i j*c j:=by
    refine .trans ?_ (ipwl (B.pow 2) g g);unfold ip p;congr 1;ext x;/-> x : X  ⊢ (fun x => V x * lc s c (fun i => Eb u (k i)) x) x * (fun x => V x * lc s c (fun i => Eb u (k i)) x) x = (fun x => V x ^ 2 * lc s c (fun i => Eb u (k i)) x) x * lc s c (fun j => Eb u (k j)) x -/ ring
  have v3:∑m∈s,ip (mu u) (Eb u (k m)) (fun x=>V x*p x)*ip (mu u) (Eb u (k m)) (fun x=>V x*p x)=∑i∈s,∑j∈s,c i*(∑m∈s,v V i m*v V j m)*c j:=by
    have this (m):ip (mu u) (Eb u (k m)) (fun x=>V x*p x)=∑i∈s,c i*v V i m:=by rw [ipc,ipw,ipl g (.mul B (g m))];/-> ⊢ (∑ i ∈ s, c i * ip (mu u) (Eb u (k i)) fun x => V x * Eb u (k m) x) = ∑ i ∈ s, c i * v V i m -/ simp only [v,ipw]
    simp only [this,sum_mul_sum];rw [sum_comm];sc i I;rw [sum_comm];sc j J;rw [mul_sum,sum_mul];sc m h;/-> i : ι;  I : i ∈ s;  j : ι;  J : j ∈ s;  m : ι;  h : m ∈ s  ⊢ c i * v V i m * (c j * v V j m) = c i * (v V i m * v V j m) * c j -/ ring
  have v4:∑i∈s,∑j∈s,c i*(if i=j then bp u 1*Tb u (k i)-bp u 4 else 0)*c j=bp u 1*∑i∈s,Tb u (k i)*c i^2-bp u 4*∑i∈s,c i*c i:=by
    simp only [mul_sum,←sum_sub_distrib];sc i I;simp [I];/-> i : ι;  I : i ∈ s  ⊢ c i * (bp u 1 * Tb u (k i) - bp u 4) * c i = bp u 1 * (Tb u (k i) * c i ^ 2) - bp u 4 * (c i * c i) -/ ring
  simp only [mul_sub,sub_mul,←mul_div_assoc,div_mul_eq_mul_div,sum_sub_distrib,←sum_div]
  --> ⊢ ∑ x ∈ s, ∑ x_1 ∈ s, (c x * if x = x_1 then bp u 1 * Tb u (k x) - bp u 4 else 0) * c x_1 - ∑ x ∈ s, ∑ x_1 ∈ s, c x * v V x x_1 * c x_1 - (∑ x ∈ s, ∑ x_1 ∈ s, c x * v (fun x => V x ^ 2) x x_1 * c x_1 - ∑ x ∈ s, ∑ x_1 ∈ s, (c x * ∑ m ∈ s, v V x m * v V x_1 m) * c x_1) / gam u ≤ Q (mu u) (bp u 1) V (bp u 4) f f'
  rw [←v1,←v2,←v3,v4];unfold Q at *
  --> ap : ∀ (f : X → ℝ) (f' : Fin 3 → X → ℝ), Sm (mu u) f f' → 0 ≤ bp u 2 * kin (mu u) f' f' - ip (mu u) (fun x => V x * f x) f - -bp u 3 * ip (mu u) f f
  --> a : 0 ≤ bp u 2 * kin (mu u) q' q' - ip (mu u) (fun x => V x * q x) q - -bp u 3 * ip (mu u) q q
  --> ⊢ bp u 1 * ∑ i ∈ s, Tb u (k i) * c i ^ 2 - bp u 4 * ∑ i ∈ s, c i * c i - ip (mu u) (fun x => V x * p x) p - ((ip (mu u) (fun x => V x * p x) fun x => V x * p x) - ∑ m ∈ s, (ip (mu u) (Eb u (k m)) fun x => V x * p x) * ip (mu u) (Eb u (k m)) fun x => V x * p x) / gam u ≤ bp u 1 * kin (mu u) f' f' - ip (mu u) (fun x => V x * f x) f - bp u 4 * ip (mu u) f f
  have:=mul_le_mul_of_nonneg_left hi (sub_nonneg.2 (f10 u U).2.1)
  --> this : (bp u 1 - bp u 2) * (bp u 0 * ip (mu u) q q) ≤ (bp u 1 - bp u 2) * kin (mu u) q' q'
  unfold c;unfold gam at am ⊢
  --> am : … ≤ ((bp u 1 - bp u 2) * bp u 0 - bp u 3 - bp u 4) * ip (mu u) q q + … / ((bp u 1 - bp u 2) * bp u 0 - bp u 3 - bp u 4)
  --> ⊢ bp u 1 * ∑ i ∈ s, Tb u (k i) * ip (mu u) (Eb u (k i)) f ^ 2 - bp u 4 * ∑ i ∈ s, ip (mu u) (Eb u (k i)) f * ip (mu u) (Eb u (k i)) f - ip (mu u) (fun x => V x * p x) p - … / ((bp u 1 - bp u 2) * bp u 0 - bp u 3 - bp u 4) ≤ …
  linear_combination this+a+am-w-bp u 1*K-bp u 4*n
def Wp (p:ℕ) (x:X) := ∑i∈range (ne 0)×ˢrange (ne 1)×ˢrange (ne 2),VP i.1 i.2.1 i.2.2^(p+1)*pr (fun d=>ind d (![i.1,i.2.1,i.2.2] d)) x
lemma bW (p):Bd (Wp p) := Bd.sum fun _=>(Bd.const _).mul (bpr fun _=>bnd _ _)
def Ce (d i:ℕ) (t:ℝ) := i<ne d∧ed d i≤fo d t∧fo d t<ed d (i+1)
lemma Wc {x} (h:x∈bx 1):∃i j k,Ce 0 i (x 0)∧Ce 1 j (x 1)∧Ce 2 k (x 2)∧∀p,Wp p x=VP i j k^(p+1) := by
  have this (d:Fin 3):∃i,Ce d i (x d):=by
    have a:=inbx.1 h d;have b:=(f6.1 d d.2).2.1;have c:=f6.2
    --> a : |x d| ≤ bh 1 ↑d;  b : bh 1 ↑d < ed (↑d) (ne ↑d);  c : ed 0 0 ≤ -bh 1 0 ∧ ed 1 0 = 0 ∧ ed 2 0 = 0
    apply cell <;> fin_cases d <;> simp [fo] at * <;> grind
  choose i I using this
  --> i : Fin 3 → ℕ;  I : ∀ (d : Fin 3), Ce (↑d) (i d) (x d)
  refine ⟨_,_,_,I 0,I 1,I 2,fun p=>?_⟩
  --> p : ℕ  ⊢ Wp p x = VP (i 0) (i 1) (i 2) ^ (p + 1)
  have this (d:Fin 3) (j) (J:j<ne d):ind d j (x d)=if j=i d then 1 else 0:=by
    obtain ⟨a,b,c⟩:=I d
    --> a : i d < ne ↑d;  b : ed (↑d) (i d) ≤ fo (↑d) (x d);  c : fo (↑d) (x d) < ed (↑d) (i d + 1)
    have:=@edm _ d (j+1) (i d) d.2;have:=@edm _ d (i d+1) j d.2
    --> this✝ : j + 1 ≤ i d → i d ≤ ne ↑d → ed (↑d) (j + 1) ≤ ed (↑d) (i d)
    --> this : i d + 1 ≤ j → j ≤ ne ↑d → ed (↑d) (i d + 1) ≤ ed (↑d) j
    unfold ind in1;/-> ⊢ (if ed (↑d) j ≤ fo (↑d) (x d) ∧ fo (↑d) (x d) < ed (↑d) (j + 1) then 1 else 0) = if j = i d then 1 else 0 -/ grind
  rw [Wp,sum_eq_single_of_mem (i 0,i 1,i 2) (by simp;/-> ⊢ i 0 < ne 0 ∧ i 1 < ne 1 ∧ i 2 < ne 2 -/ exact ⟨(I 0).1,(I 1).1,(I 2).1⟩)]
  --> ⊢ VP (i 0, i 1, i 2).1 (i 0, i 1, i 2).2.1 (i 0, i 1, i 2).2.2 ^ (p + 1) * pr (fun d => ind (↑d) (![(i 0, i 1, i 2).1, (i 0, i 1, i 2).2.1, (i 0, i 1, i 2).2.2] d)) x = VP (i 0) (i 1) (i 2) ^ (p + 1)
  · rw [show ![i 0,i 1,i 2]=i by ext d;fin_cases d <;> rfl];/-> ⊢ … * pr (fun d => ind (↑d) (i d)) x = VP (i 0) (i 1) (i 2) ^ (p + 1) -/ simp [pr,fun d=>this d _ (I d).1]
  --> ⊢ ∀ b ∈ range (ne 0) ×ˢ range (ne 1) ×ˢ range (ne 2), b ≠ (i 0, i 1, i 2) → VP b.1 b.2.1 b.2.2 ^ (p + 1) * pr (fun d => ind (↑d) (![b.1, b.2.1, b.2.2] d)) x = 0
  · rintro ⟨a,b,c⟩ m n;simp at m
    --> a b c : ℕ;  n : (a, b, c) ≠ (i 0, i 1, i 2);  m : a < ne 0 ∧ b < ne 1 ∧ c < ne 2
    --> ⊢ VP (a, b, c).1 (a, b, c).2.1 (a, b, c).2.2 ^ (p + 1) * pr (fun d => ind (↑d) (![(a, b, c).1, (a, b, c).2.1, (a, b, c).2.2] d)) x = 0
    have A:=this 0 a m.1;have B:=this 1 b m.2.1;have C:=this 2 c m.2.2
    --> A : ind (↑0) a (x 0) = if a = i 0 then 1 else 0;  B : ind (↑1) b (x 1) = if b = i 1 then 1 else 0
    --> C : ind (↑2) c (x 2) = if c = i 2 then 1 else 0
    simp at A B C;simp [pr,Fin.prod_univ_three,A,B,C];/-> A : ind 0 a (x 0) = if a = i 0 then 1 else 0;  B : ind 1 b (x 1) = if b = i 1 then 1 else 0;  C : ind 2 c (x 2) = if c = i 2 then 1 else 0  ⊢ c = i 2 → b = i 1 → a = i 0 → VP a b c = 0 -/ grind
lemma Wi {u} (U:u<2) (p k l):ip (mu u) (fun x=>Wp p x*Eb u k x) (Eb u l)=bA u p (k 0) (k 1) (k 2) (l 0) (l 1) (l 2) := by
  have A (d i a b) (D:d<3) (I:i<ne d):ip (m1 (bh u d)) (fun t=>ind d i t*e1 (bh u d) a t) (e1 (bh u d) b)=cn u d a*cn u d b/2*(JJ u d (pm 0 a b) i+JJ u d (pm 1 a b) i):=by
    rw [←iind U D I,←iind U D I,←integral_add (Bd.gd (by fun_prop)).i (Bd.gd (by fun_prop)).i,←integral_const_mul,ip];congr 1;ext t
    --> t : ℝ
    --> ⊢ ind d i t * e1 (bh u d) a t * e1 (bh u d) b t = cn u d a * cn u d b / 2 * (ind d i t * cs (bh u d) (pm 0 a b) t + ind d i t * cs (bh u d) (pm 1 a b) t)
    simp only [e1,show nr (bh u d)=cn u d from rfl];/-> ⊢ ind d i t * (cn u d a * cs (bh u d) a t) * (cn u d b * cs (bh u d) b t) = … -/ linear_combination cn u d a*cn u d b*ind d i t*csm (bh u d) a b t
  have B (a b c):F3 u p a b c=∑i∈range (ne 0)×ˢrange (ne 1)×ˢrange (ne 2),VP i.1 i.2.1 i.2.2^(p+1)*JJ u 2 c i.2.2*JJ u 1 b i.2.1*JJ u 0 a i.1:=by
    simp only [F3_,F3r,F2_,F2r,F1_,F1r,sum_product];split_ifs with h
    --> h : c % 2 = 0
    --> ⊢ ∑ x ∈ range (ne 0), (∑ x_1 ∈ range (ne 1), (∑ z ∈ range (ne 2), VP x x_1 z ^ (p + 1) * JJ u 2 c z) * JJ u 1 b x_1) * JJ u 0 a x = ∑ x ∈ range (ne 0), ∑ x_1 ∈ range (ne 1), ∑ x_2 ∈ range (ne 2), VP x x_1 x_2 ^ (p + 1) * JJ u 2 c x_2 * JJ u 1 b x_1 * JJ u 0 a x
    · simp only [sum_mul]
    --> h : ¬c % 2 = 0
    --> ⊢ ∑ x ∈ range (ne 0), (∑ x ∈ range (ne 1), 0 * JJ u 1 b x) * JJ u 0 a x = ∑ x ∈ range (ne 0), ∑ x_1 ∈ range (ne 1), ∑ x_2 ∈ range (ne 2), VP x x_1 x_2 ^ (p + 1) * JJ u 2 c x_2 * JJ u 1 b x_1 * JJ u 0 a x
    · simp [JJ,h]
  have C:(fun x=>Wp p x*Eb u k x)=lc (range (ne 0)×ˢrange (ne 1)×ˢrange (ne 2)) (fun i=>VP i.1 i.2.1 i.2.2^(p+1)) fun i=>pr fun d t=>ind d (![i.1,i.2.1,i.2.2] d) t*e1 (bh u d) (k d) t:=by
    ext x;/-> x : X  ⊢ Wp p x * Eb u k x = lc … … (fun i => …) x -/ simp only [Wp,lc,sum_mul,Eb,pr,prod_mul_distrib,mul_assoc]
  rw [C,ipl (fun i=>(bpr fun d=>(bnd _ _).mul (be1 _ _)).gd) (sE u l).g]
  --> ⊢ ∑ i ∈ range (ne 0) ×ˢ range (ne 1) ×ˢ range (ne 2), VP i.1 i.2.1 i.2.2 ^ (p + 1) * ip (mu u) (pr fun d x => ind (↑d) (![i.1, i.2.1, i.2.2] d) x * e1 (bh u ↑d) (k d) x) (Eb u l) = …
  simp only [bA,sum_range_succ,sum_range_zero,zero_add];simp only [B,←sum_add_distrib,mul_sum];sc i I;simp at I
  --> i : ℕ × ℕ × ℕ;  I : i.1 < ne 0 ∧ i.2.1 < ne 1 ∧ i.2.2 < ne 2  ⊢ (long)
  rw [Eb,ippr,Fin.prod_univ_three];simp [A,I];ring
def lf (u b m:ℕ) := lc (range (bn u b)) (bv u b · m) fun i=>Eb u fun d=>bk u b i d
lemma glf (u b m):Gd (mu u) (lf u b m) := glc fun _=>(sE _ _).g
lemma boxb {u f f'} (U:u<2) (S:Sm (mu u) f f') (ap:∀f f',Sm (mu u) f f'→0≤Q (mu u) (bp u 2) (Wp 0) (-bp u 3) f f') (z:∀b<4,∀m<bm u b,ip (mu u) (lf u b m) f=0):0≤Q (mu u) (bp u 1) (Wp 0) (bp u 4) f f' := by
  refine le_trans ?_ (boxa U S (bW 0) (s:=(range 4).sigma fun b=>range (bn u b)) (k:=fun i d=>bk u i.1 i.2 d) ?_ ?_ ap)
  rotate_left
  --> ⊢ ON (mu u) ((range 4).sigma fun b => range (bn u b)) fun i => Eb u fun d => bk u i.fst i.snd ↑d
  · rintro ⟨b,i⟩ I ⟨c,j⟩ J;simp at I J;rw [onE U];refine if_congr ⟨fun h=>?_,fun h=>by rw [h]⟩ rfl rfl
    --> b i c j : ℕ;  I : b < 4 ∧ i < bn u b;  J : c < 4 ∧ j < bn u c
    --> h : (fun d => bk u ⟨b, i⟩.fst ⟨b, i⟩.snd ↑d) = fun d => bk u ⟨c, j⟩.fst ⟨c, j⟩.snd ↑d
    --> ⊢ ⟨b, i⟩ = ⟨c, j⟩
    have:=f11 u U b I.1 i I.2;have:=f11 u U c J.1 j J.2
    --> this✝ : bk u b i 1 % 2 + 2 * (bk u b i 2 % 2) = b ∧ bi u (bk u b i 0) (bk u b i 1) (bk u b i 2) = i
    --> this : bk u c j 1 % 2 + 2 * (bk u c j 2 % 2) = c ∧ bi u (bk u c j 0) (bk u c j 1) (bk u c j 2) = j
    simp [funext_iff,Fin.forall_fin_succ] at h;/-> h : bk u b i 0 = bk u c j 0 ∧ bk u b i 1 = bk u c j 1 ∧ bk u b i 2 = bk u c j 2 -/ grind
  --> ⊢ ∀ (l : Fin 3 → ℕ), bp u 0 ≤ Tb u l ∨ ∃ i ∈ (range 4).sigma fun b => range (bn u b), (fun d => bk u i.fst i.snd ↑d) = l
  · intro l;by_cases! h:∀d,l d<NB
    --> l : Fin 3 → ℕ;  h : ∀ (d : Fin 3), l d < NB
    · refine (f12 u U _ (h 0) _ (h 1) _ (h 2)).imp id fun ⟨a,b⟩=>⟨⟨l 1%2+2*(l 2%2),bi u (l 0) (l 1) (l 2)⟩,by simp [a];omega,by ext d;fin_cases d <;> simp [b]⟩
    --> l : Fin 3 → ℕ;  h : ∃ d, NB ≤ l d
    obtain ⟨d,D⟩:=h;left;have H:=(bh0 U d.2).1
    --> d : Fin 3;  D : NB ≤ l d;  H : 0 < bh u ↑d  ⊢ bp u 0 ≤ Tb u l
    have a:=(f10 u U).2.2 d d.2
    --> a : 2 * bp u 0 ≤ (↑NB * Real.pi / (2 * bh u ↑d)) ^ 2
    have b:=single_le_sum (f:=fun d:Fin 3=>om (bh u d) (l d)^2) (fun _ _=>sq_nonneg _) (mem_univ d)
    --> b : om (bh u ↑d) (l d) ^ 2 ≤ ∑ x, om (bh u ↑x) (l x) ^ 2
    have c:(NB*Real.pi/(2*bh u d))^2≤om (bh u d) (l d)^2:=by unfold om;/-> ⊢ (↑NB * Real.pi / (2 * bh u ↑d)) ^ 2 ≤ (↑(l d) * Real.pi / (2 * bh u ↑d)) ^ 2 -/ gcongr
    rw [Tbe];/-> ⊢ bp u 0 ≤ (∑ d, om (bh u ↑d) (l d) ^ 2) / 2 -/ linarith
  have A (f g:X→ℝ):ip (mu u) (fun x=>Wp 0 x^2*f x) g=ip (mu u) (fun x=>Wp 1 x*f x) g:=integral_congr_ae ((aeb u).mono fun x h=>by obtain ⟨i,j,k,-,-,-,e⟩:=Wc (bxs U h);/-> S : Sm (mu u) f✝ f';  z : ∀ b < 4, ∀ m < bm u b, ip (mu u) (lf u b m) f✝ = 0;  g : X → ℝ;  x : X;  h : x ∈ bx u;  i j k : ℕ;  e : ∀ (p : ℕ), Wp p x = VP i j k ^ (p + 1)  ⊢ (fun x => (fun x => Wp 0 x ^ 2 * f x) x * g x) x = (fun x => (fun x => Wp 1 x * f x) x * g x) x -/ simp [e])
  let v:=fun p b i c j=>bA u p (bk u b i 0) (bk u b i 1) (bk u b i 2) (bk u c j 0) (bk u c j 1) (bk u c j 2)
  have W (p b i c j):ip (mu u) (fun x=>Wp p x*Eb u (fun d=>bk u b i d) x) (Eb u fun d=>bk u c j d)=v p b i c j:=Wi U _ _ _
  have O (p) {b i c j} (B:b∈range 4) (I:i∈range (bn u b)) (C:c∈range 4) (J:j∈range (bn u c)) (n:c≠b):v p b i c j=0:=by
    rw [mem_range] at *
    --> B : b < 4;  I : i < bn u b;  C : c < 4;  J : j < bn u c
    have:=(f11 u U b B i I).1;have:=(f11 u U c C j J).1
    --> this✝ : bk u b i 1 % 2 + 2 * (bk u b i 2 % 2) = b;  this : bk u c j 1 % 2 + 2 * (bk u c j 2 % 2) = c
    refine mul_eq_zero_of_right _ (sum_eq_zero fun r _=>sum_eq_zero fun s _=>sum_eq_zero fun t _=>?_)
    --> r : ℕ;  x✝² : r ∈ range 2;  s : ℕ;  x✝¹ : s ∈ range 2;  t : ℕ;  x✝ : t ∈ range 2
    --> ⊢ F3 u p (pm r (bk u b i 0) (bk u c j 0)) (pm s (bk u b i 1) (bk u c j 1)) (pm t (bk u b i 2) (bk u c j 2)) = 0
    obtain h|h:pm s (bk u b i 1) (bk u c j 1)%2=1∨pm t (bk u b i 2) (bk u c j 2)%2=1:=by unfold pm;/-> ⊢ (if s = 0 then bk u b i 1 + bk u c j 1 else bk u b i 1 - bk u c j 1 + (bk u c j 1 - bk u b i 1)) % 2 = 1 ∨ (if t = 0 then bk u b i 2 + bk u c j 2 else bk u b i 2 - bk u c j 2 + (bk u c j 2 - bk u b i 2)) % 2 = 1 -/ split_ifs <;> omega
    all_goals simp [F3_,F3r,F2_,F2r,F1_,F1r,JJ,h]
  simp only [A,W];rw [sum_sigma];refine sum_nonneg fun b B=>?_
  --> b : ℕ;  B : b ∈ range 4  ⊢ (long)
  have sy (p i j):v p b i b j=v p b j b i:=by rw [←W,←W,ipw,ipc]
  let c:=fun i=>ip (mu u) (Eb u fun d=>bk u b i d) f
  have P:=psdt (f13 u U b (mem_range.1 B)) (fun i j=>((if i=j then bp u 1*Tb u (fun d=>bk u b i d)-bp u 4 else 0)-v 0 b i b j-(v 1 b i b j-∑m∈range (bn u b),v 0 b i b m*v 0 b j b m)/gam u)+∑m∈range (bm u b),bv u b i m*bv u b j m) (fun i _ j _=>by simp [bC_,bCr,bB,v,dl,Tb];ring) (fun i j=>by
    --> i j : ℕ
    --> ⊢ (if i = j then (bp u 1 * Tb u fun d => bk u b i ↑d) - bp u 4 else 0) - v 0 b i b j - (v 1 b i b j - ∑ m ∈ range (bn u b), v 0 b i b m * v 0 b j b m) / gam u + ∑ m ∈ range (bm u b), bv u b i m * bv u b j m = (if j = i then (bp u 1 * Tb u fun d => bk u b j ↑d) - bp u 4 else 0) - v 0 b j b i - (v 1 b j b i - ∑ m ∈ range (bn u b), v 0 b j b m * v 0 b i b m) / gam u + ∑ m ∈ range (bm u b), bv u b j m * bv u b i m
    by_cases h:i=j
    --> h : i = j
    · rw [h]
    --> h : ¬i = j
    simp only [if_neg h,if_neg (Ne.symm h),sy _ i j,mul_comm]) c
  --> ⊢ (long)
  have Z (i):∑j∈range (bn u b),c i*(∑m∈range (bm u b),bv u b i m*bv u b j m)*c j=0:=by
    simp only [mul_sum,sum_mul];rw [sum_comm];refine sum_eq_zero fun m h=>?_
    --> m : ℕ;  h : m ∈ range (bm u b)  ⊢ ∑ x ∈ range (bn u b), c i * (bv u b i m * bv u b x m) * c x = 0
    have:=z b (mem_range.1 B) m (mem_range.1 h);rw [lf,ipl (fun _=>(sE _ _).g) S.g] at this
    --> this : ∑ i ∈ range (bn u b), bv u b i m * ip (mu u) (Eb u fun d => bk u b i ↑d) f = 0
    simp only [mul_assoc,←mul_sum,c,this,mul_zero]
  simp only [mul_add,add_mul,sum_add_distrib,Z,add_zero] at P
  --> ⊢ (long)
  refine P.trans_eq (sum_congr rfl fun i I=>?_)
  --> i : ℕ;  I : i ∈ range (bn u b)  ⊢ (long)
  rw [sum_sigma,sum_eq_single_of_mem b B]
  · sc j J;rw [sum_sigma,sum_eq_single_of_mem b B fun e E n=>sum_eq_zero fun m h=>by simp [O 0 B I E h n]];/-> j : ℕ;  J : j < bn u b  ⊢ (long) -/ simp [c]
  refine fun e E n=>sum_eq_zero fun j J=>?_
  --> e : ℕ;  E : e ∈ range 4;  n : e ≠ b;  j : ℕ;  J : j ∈ range (bn u e)  ⊢ (long)
  rw [sum_eq_zero];/-> ⊢ ip (mu u) (Eb u fun d => bk u ⟨b, i⟩.fst ⟨b, i⟩.snd ↑d) f * ((if ⟨b, i⟩ = ⟨e, j⟩ then (bp u 1 * Tb u fun d => bk u ⟨b, i⟩.fst ⟨b, i⟩.snd ↑d) - bp u 4 else 0) - v 0 ⟨b, i⟩.fst ⟨b, i⟩.snd ⟨e, j⟩.fst ⟨e, j⟩.snd - (v 1 ⟨b, i⟩.fst ⟨b, i⟩.snd ⟨e, j⟩.fst ⟨e, j⟩.snd - 0) / gam u) * ip (mu u) (Eb u fun d => bk u ⟨e, j⟩.fst ⟨e, j⟩.snd ↑d) f = 0 -/ simp [O _ B I E J n,n.symm]
  --> ⊢ ∀ x ∈ (range 4).sigma fun b => range (bn u b), v 0 ⟨b, i⟩.fst ⟨b, i⟩.snd x.fst x.snd * v 0 ⟨e, j⟩.fst ⟨e, j⟩.snd x.fst x.snd = 0
  rintro ⟨a,m⟩ h;rw [mem_sigma] at h
  --> a m : ℕ;  h : ⟨a, m⟩.fst ∈ range 4 ∧ ⟨a, m⟩.snd ∈ range (bn u ⟨a, m⟩.fst)
  --> ⊢ v 0 ⟨b, i⟩.fst ⟨b, i⟩.snd ⟨a, m⟩.fst ⟨a, m⟩.snd * v 0 ⟨e, j⟩.fst ⟨e, j⟩.snd ⟨a, m⟩.fst ⟨a, m⟩.snd = 0
  by_cases q:a=b
  --> q : a = b
  · exact mul_eq_zero_of_right _ (O 0 E J h.1 h.2 (by simpa [q] using n.symm))
  --> q : ¬a = b
  · exact mul_eq_zero_of_left (O 0 B I h.1 h.2 q) _

end
section
variable [Fact Facts]
lemma Qi {μ f f' V} (S:Sm μ f f') (B:Bd V) (θ L):Integrable (fun x=>θ/2*∑d,f' d x^2-(V x+L)*f x^2) μ∧Q μ θ V L f f'=∫x,θ/2*∑d,f' d x^2-(V x+L)*f x^2 ∂μ := by
  have a:=S.g;have b:=S.h;have c:=a.b
  --> a : Gd μ f;  b : ∀ (d : Fin 3), Gd μ (f' d);  c : Bd f
  refine ⟨by gi,?_⟩
  --> ⊢ Q μ θ V L f f' = ∫ (x : X), θ / 2 * ∑ d, f' d x ^ 2 - (V x + L) * f x ^ 2 ∂μ
  simp only [add_mul];rw [integral_sub (by gi) (by gi),integral_add (by gi) (by gi),integral_const_mul,integral_const_mul,integral_finset_sum _ fun d _=>(b d).sq.i]
  --> ⊢ Q μ θ V L f f' = θ / 2 * ∑ i, ∫ (a : X), f' i a ^ 2 ∂μ - (∫ (a : X), V a * f a ^ 2 ∂μ + L * ∫ (a : X), f a ^ 2 ∂μ)
  simp only [Q,kin,ip,sq,mul_assoc];/-> ⊢ θ * ((∑ d, ∫ (x : X), f' d x * f' d x ∂μ) / 2) - ∫ (x : X), V x * (f x * f x) ∂μ - L * ∫ (x : X), f x * f x ∂μ = θ / 2 * ∑ x, ∫ (a : X), f' x a * f' x a ∂μ - (∫ (a : X), V a * (f a * f a) ∂μ + L * ∫ (a : X), f a * f a ∂μ) -/ ring
lemma Qx {μ f f' V W θ t L D} (S:Sm μ f f') (B:Bd V) (C:Bd W) (m:MeasurableSet D) (p:0≤θ) (l:t≤θ) (a:∀x∈D,V x≤W x) (b:∀ᵐx∂μ,x∉D→ V x≤ -L):Q (μ.restrict D) t W L f f'≤Q μ θ V L f f' := by
  rw [(Qi S B _ _).2,(Qi (S.res D) C _ _).2,←integral_indicator m]
  --> ⊢ ∫ (x : X), D.indicator (fun x => t / 2 * ∑ d, f' d x ^ 2 - (W x + L) * f x ^ 2) x ∂μ ≤ ∫ (x : X), θ / 2 * ∑ d, f' d x ^ 2 - (V x + L) * f x ^ 2 ∂μ
  refine integral_mono_ae ((Qi S C _ _).1.indicator m) (Qi S B _ _).1 (b.mono fun x h=>?_)
  --> x : X;  h : x ∉ D → V x ≤ -L  ⊢ … ≤ (fun x => …) x
  by_cases d:x∈D
  --> d : x ∈ D
  · rw [Set.indicator_of_mem d];have:=a x d;beta_reduce;/-> this : V x ≤ W x  ⊢ t / 2 * ∑ d, f' d x ^ 2 - (W x + L) * f x ^ 2 ≤ θ / 2 * ∑ d, f' d x ^ 2 - (V x + L) * f x ^ 2 -/ gcongr
  --> d : x ∉ D
  · rw [Set.indicator_of_notMem d];have:0≤θ/2*∑d,f' d x^2:=by positivity
    --> ⊢ 0 ≤ (fun x => θ / 2 * ∑ d, f' d x ^ 2 - (V x + L) * f x ^ 2) x
    beta_reduce;/-> ⊢ 0 ≤ θ / 2 * ∑ d, f' d x ^ 2 - (V x + L) * f x ^ 2 -/ nlinarith [h d,sq_nonneg (f x)]
lemma nub (A) (d:Fin 3):|nu A d|+1<bh 0 d := by
  have:=(f6.1 d d.2).2.2.2 (if A.1<2 then 0 else 1) (by split_ifs <;> simp)
  --> this : |nuc (if ↑A < 2 then 0 else 1) ↑d| + 1 < bh 0 ↑d
  convert this using 2
  --> ⊢ |nu A d| = |nuc (if ↑A < 2 then 0 else 1) ↑d|
  have:nuc 1 2=nuc 0 2:=by simp [nuc]
  fin_cases A <;> fin_cases d <;> simp [nu,nuc]
lemma cein {u i j k} {x:X} (a:Ce 0 i (x 0)) (b:Ce 1 j (x 1)) (c:Ce 2 k (x 2)) (h:-bh u 0<ed 0 i∧ed 0 (i+1)<bh u 0∧ed 1 (j+1)<bh u 1∧ed 2 (k+1)<bh u 2) (d:Fin 3):|x d|<bh u d := by
  fin_cases d <;> simp [Ce,fo] at * <;> grind
lemma VW {x} (h:x∈bx 1):Vg 0 x≤Wp 0 x := by
  obtain ⟨i,j,k,a,b,c,e⟩:=Wc h
  --> i j k : ℕ;  a : Ce 0 i (x 0);  b : Ce 1 j (x 1);  c : Ce 2 k (x 2)
  --> e : ∀ (p : ℕ), Wp p x = VP i j k ^ (p + 1)
  rw [e,Vge (by simp),pow_one,VP];refine sum_le_sum fun A _=>sum_le_sum fun n N=>?_
  --> A : ℕ;  x✝ : A ∈ range 2;  n : ℕ;  N : n ∈ range 28
  --> ⊢ (2 + 2 * ↑A) * kw 0 n * gf (kt 0 n) A 0 (x 0) * gf (kt 0 n) A 1 (x 1) * gf (kt 0 n) A 2 (x 2) ≤ gxy i j A n * gs 2 k A n
  obtain ⟨-,z,t⟩:=f2 0 (by simp)
  --> z : kt 0 0 = 0;  t : ∀ j < nk 0, 0 ≤ kt 0 j ∧ (j = 0 ∨ 0 ≤ if 0 = 2 then -kw 0 j else kw 0 j)
  obtain ⟨t,rfl|w⟩:=t n (by simpa [f1.1] using N)
  --> N : 0 ∈ range 28;  t : 0 ≤ kt 0 0
  --> ⊢ (2 + 2 * ↑A) * kw 0 0 * gf (kt 0 0) A 0 (x 0) * gf (kt 0 0) A 1 (x 1) * gf (kt 0 0) A 2 (x 2) ≤ gxy i j A 0 * gs 2 k A 0
  · simp [gxy,gs,gf,z]
  --> t : 0 ≤ kt 0 n;  w : 0 ≤ if 0 = 2 then -kw 0 n else kw 0 n
  have w:0≤kw 0 n:=w
  have G {d i y} (h:Ce d i y):gf (kt 0 n) A d y≤gs d i A n:=by
    have:gf (kt 0 n) A d y=gf (kt 0 n) A d (fo d y):=by
      unfold gf fo;split_ifs;rfl;rcases abs_choice y with e|e <;> rw [e];/-> h✝ : ¬d = 0;  e : |y| = -y  ⊢ (Real.exp (-kt 0 n * (y - nuc A d) ^ 2) + Real.exp (-kt 0 n * (y - -nuc A d) ^ 2)) / 2 = (Real.exp (-kt 0 n * (-y - nuc A d) ^ 2) + Real.exp (-kt 0 n * (-y - -nuc A d) ^ 2)) / 2 -/ ring_nf
    have K (c):Real.exp (-kt 0 n*(fo d y-c)^2)≤Real.exp (-kt 0 n*max 0 (max (ed d i-c) (c-ed d (i+1)))^2):=by
      rw [neg_mul,neg_mul,←sq_abs (fo d y-c)];gcongr;obtain ⟨-,p,q⟩:=h;clear * - p q;/-> p : ed d i ≤ fo d y;  q : fo d y < ed d (i + 1)  ⊢ max 0 (max (ed d i - c) (c - ed d (i + 1))) ≤ |fo d y - c| -/ grind
    rw [this];/-> ⊢ gf (kt 0 n) A d (fo d y) ≤ gs d i A n -/ exact div_le_div_of_nonneg_right (add_le_add (K _) (K _)) zero_le_two
  have P (d y):0≤gf (kt 0 n) A d y:=by unfold gf;/-> ⊢ 0 ≤ (Real.exp (-kt 0 n * (y - nuc A d) ^ 2) + Real.exp (-kt 0 n * (y - if d = 0 then nuc A d else -nuc A d) ^ 2)) / 2 -/ positivity
  have:=(P _ _).trans (G a);have:=(P _ _).trans (G b)
  --> this✝ : 0 ≤ gs 0 i A n;  this : 0 ≤ gs 1 j A n
  unfold gxy;/-> ⊢ … ≤ (2 + 2 * ↑A) * kw 0 n * gs 0 i A n * gs 1 j A n * gs 2 k A n -/ gcongr <;> first|exact P _ _|exact G ‹_›
lemma Vout {x} (h:x∉bx 1):Vg 0 x≤ -L0 := by
  let y:X:=fun d=>max (-bh 1 d) (min (bh 1 d) (x d))
  have Y:y∈bx 1:=inbx.2 fun d=>by have:=(bh0 one_lt_two d.2).1;simp only [y];/-> d : Fin 3;  this : 0 < bh 1 ↑d  ⊢ |max (-bh 1 ↑d) (min (bh 1 ↑d) (x d))| ≤ bh 1 ↑d -/ grind
  have:Vg 0 x≤Vg 0 y:=sum_le_sum fun A _=>kem (u:=0) (by simp) (ds0 y (nu A)) (s:=ds x (nu A)) (Real.sqrt_le_sqrt (sum_le_sum fun d _=>sq_le_sq.2 (by have:=nub A d;have:=(bh0 two_pos d.2).2;simp only [y];/-> A : Fin 6;  x✝¹ : A ∈ univ;  d : Fin 3;  x✝ : d ∈ univ;  this✝ : |nu A d| + 1 < bh 0 ↑d;  this : bh 0 ↑d ≤ bh 1 ↑d  ⊢ |max (-bh 1 ↑d) (min (bh 1 ↑d) (x d)) - nu A d| ≤ |x d - nu A d| -/ grind)))
  refine this.trans ((VW Y).trans ?_)
  --> ⊢ Wp 0 y ≤ -L0
  obtain ⟨i,j,k,a,b,c,e⟩:=Wc Y
  --> i j k : ℕ;  a : Ce 0 i (y 0);  b : Ce 1 j (y 1);  c : Ce 2 k (y 2)
  --> e : ∀ (p : ℕ), Wp p y = VP i j k ^ (p + 1)
  rw [e,pow_one];refine (f8 i a.1 j b.1 k c.1).resolve_right fun n=>h (inbx.2 fun d=>?_)
  --> n : -bh 1 0 < ed 0 i ∧ ed 0 (i + 1) < bh 1 0 ∧ ed 1 (j + 1) < bh 1 1 ∧ ed 2 (k + 1) < bh 1 2
  --> d : Fin 3  ⊢ |x d| ≤ bh 1 ↑d
  have:=cein a b c n d;simp only [y] at this;clear * - this;/-> this : |max (-bh 1 ↑d) (min (bh 1 ↑d) (x d))| < bh 1 ↑d -/ grind
lemma ap0 (f f') (S:Sm (mu 0) f f'):0≤Q (mu 0) (bp 0 2) (Wp 0) (-bp 0 3) f f' := by
  obtain ⟨I,H⟩:=hardy6 (s:=1/8) (m:=8) (n:=65/8) (a:=1) (mbx 0) (mue 0▸S) (by norm_num [HP0]) le_rfl fun x A h=>inbx.2 fun d=>by have:=nub A d;have:=dsl x (nu A) d;/-> x : X;  A : Fin 6;  h : ds x (nu A) < 1;  d : Fin 3;  this✝ : |nu A d| + 1 < bh 0 ↑d;  this : |x d - nu A d| ≤ ds x (nu A)  ⊢ |x d| ≤ bh 0 ↑d -/ grind
  --> I : IntegrableOn (fun x => (∑ A, hw (1 / 8) 8 (65 / 8) 1 (ds x (nu A))) * f x ^ 2) (bx 0) volume
  --> H : ∫ (x : X) in bx 0, (∑ A, hw (1 / 8) 8 (65 / 8) 1 (ds x (nu A))) * f x ^ 2 ≤ ∑ d, ip (volume.restrict (bx 0)) (f' d) (f' d)
  rw [IntegrableOn] at I;rw [←mue] at I H
  --> I : Integrable (fun x => (∑ A, hw (1 / 8) 8 (65 / 8) 1 (ds x (nu A))) * f x ^ 2) (mu 0)
  --> H : ∫ (x : X), (∑ A, hw (1 / 8) 8 (65 / 8) 1 (ds x (nu A))) * f x ^ 2 ∂mu 0 ≤ ∑ d, ip (mu 0) (f' d) (f' d)
  have K:∀ᵐx∂mu 0,Wp 0 x≤13.58+0.075*∑A,hw (1/8) 8 (65/8) 1 (ds x (nu A)):=by
    filter_upwards [aeb 0,ae_all_iff.2 fun A=>(mu 0).ae_ne (nu A)] with x h n
    --> x : X;  h : x ∈ bx 0;  n : ∀ (i : Fin 6), x ≠ nu i
    have sg (A) (h:ds x (nu A)<1):∑A,hw (1/8) 8 (65/8) 1 (ds x (nu A))=(0.008203125/ds x (nu A)^2+1.05/ds x (nu A))*(40/3)-2763/32:=by
      rw [Fintype.sum_eq_single A (f:=fun A=>hw (1/8) 8 (65/8) 1 (ds x (nu A))) fun B n=>if_neg fun k=>n (nud k h),hw,if_pos h];/-> ⊢ (1 / 8 - (1 / 8) ^ 2) / ds x (nu A) ^ 2 + 2 * 8 * (1 - 1 / 8) / ds x (nu A) - (3 * (65 / 8) + 8 ^ 2 - 2 * (1 / 8) * (65 / 8)) = … -/ ring
    have lo:7.1≤13.58+0.075*∑A,hw (1/8) 8 (65/8) 1 (ds x (nu A)):=by
      by_cases h:∃A,ds x (nu A)<1
      --> h : ∃ A, ds x (nu A) < 1
      · obtain ⟨A,h⟩:=h;rw [sg A h];have:=dsp (n A);have:0≤0.008203125/ds x (nu A)^2+1.05/ds x (nu A):=by positivity
        --> A : Fin 6;  h : ds x (nu A) < 1
        --> ⊢ 7.1 ≤ 13.58 + 75e-3 * ((8203125e-9 / ds x (nu A) ^ 2 + 1.05 / ds x (nu A)) * (40 / 3) - 2763 / 32)
        linarith
      --> h : ¬∃ A, ds x (nu A) < 1
      · norm_num [hw,not_exists.1 h]
    obtain ⟨i,j,k,a,b,c,e⟩:=Wc (bxs two_pos h)
    --> i j k : ℕ;  a : Ce 0 i (x 0);  b : Ce 1 j (x 1);  c : Ce 2 k (x 2)
    --> e : ∀ (p : ℕ), Wp p x = VP i j k ^ (p + 1)
    have G (A) (h:A<2):7.1+gain (0.00000000000001+far A 0 i+far A 1 j+far A 2 k)≤13.58+0.075*∑A,hw (1/8) 8 (65/8) 1 (ds x (nu A)):=by
      have F {d i t} (h:Ce d i t):(fo d t-nuc A d)^2≤far A d i:=by obtain ⟨-,p,q⟩:=h;clear * - p q;/-> p : ed d i ≤ fo d t;  q : fo d t < ed d (i + 1) -/ apply sq_le_sq' <;> grind
      obtain ⟨B,e⟩:∃B,d2 x (nu B)=(fo 0 (x 0)-nuc A 0)^2+(fo 1 (x 1)-nuc A 1)^2+(fo 2 (x 2)-nuc A 2)^2:=by
        use (if A=0 then 0 else if 0≤x 1 then 2 else 4)+(if 0≤x 2 then 0 else 1)
        --> ⊢ d2 x (nu ((if A = 0 then 0 else if 0 ≤ x 1 then 2 else 4) + if 0 ≤ x 2 then 0 else 1)) = …
        have ab (t:ℝ):|t|=if 0≤t then t else -t:=by clear * - t;grind
        interval_cases A <;> by_cases p:0≤x 1 <;> by_cases q:0≤x 2 <;> simp [p,q,d2,Fin.sum_univ_three,nu,fo,ab,nuc] <;> ring
      have l:d2 x (nu B)≤0.00000000000001+far A 0 i+far A 1 j+far A 2 k:=by linarith [F a,F b,F c]
      generalize 0.00000000000001+far A 0 i+far A 1 j+far A 2 k=s at *
      --> s : ℝ;  l : d2 x (nu B) ≤ s
      --> ⊢ 7.1 + gain s ≤ 13.58 + 75e-3 * ∑ A, hw (1 / 8) 8 (65 / 8) 1 (ds x (nu A))
      unfold gain;split_ifs with o;swap;/-> o : ¬s < 1  ⊢ 7.1 + 0 ≤ 13.58 + 75e-3 * ∑ A, hw (1 / 8) 8 (65 / 8) 1 (ds x (nu A)) -/ linarith
      --> o : s < 1
      --> ⊢ 7.1 + (8203125e-9 / s + 1.05 / √s) ≤ 13.58 + 75e-3 * ∑ A, hw (1 / 8) 8 (65 / 8) 1 (ds x (nu A))
      have r:ds x (nu B)≤√s:=Real.sqrt_le_sqrt l
      rw [sg B (r.trans_lt ((Real.sqrt_lt' one_pos).2 (by linarith)))];rw [←ds2] at l
      --> l : ds x (nu B) ^ 2 ≤ s
      --> ⊢ 7.1 + (8203125e-9 / s + 1.05 / √s) ≤ 13.58 + 75e-3 * ((8203125e-9 / ds x (nu B) ^ 2 + 1.05 / ds x (nu B)) * (40 / 3) - 2763 / 32)
      have:=dsp (n B)
      --> this : 0 < ds x (nu B)
      have:0.008203125/s+1.05/√s≤0.008203125/ds x (nu B)^2+1.05/ds x (nu B):=by gcongr
      linarith
    rw [e,pow_one]
    --> ⊢ VP i j k ≤ 13.58 + 75e-3 * ∑ A, hw (1 / 8) 8 (65 / 8) 1 (ds x (nu A))
    obtain h|⟨-,-,-,-,h|h⟩:=f7 i a.1 j b.1 k c.1
    --> h : VP i j k ≤ bp 1 3
    exacts [h.trans (f9.2.2.2.2.1.trans lo),h.trans (G 0 two_pos),h.trans (G 1 one_lt_two)]
  have:=integral_mono_ae (Gd.mul ((bW 0).mul S.g.b) S.g).i ((S.g.sq.i.const_mul 13.58).add (I.const_mul 0.075)) (K.mono fun x h=>by simp only [Pi.add_apply];/-> x : X;  h : Wp 0 x ≤ 13.58 + 75e-3 * ∑ A, hw (1 / 8) 8 (65 / 8) 1 (ds x (nu A))  ⊢ Wp 0 x * f x * f x ≤ 13.58 * f x ^ 2 + 75e-3 * ((∑ A, hw (1 / 8) 8 (65 / 8) 1 (ds x (nu A))) * f x ^ 2) -/ nlinarith [sq_nonneg (f x)])
  --> this : ∫ (x : X), Wp 0 x * f x * f x ∂mu 0 ≤ ∫ (x : X), ((fun x => 13.58 * f x ^ 2) + fun x => 75e-3 * ((∑ A, hw (1 / 8) 8 (65 / 8) 1 (ds x (nu A))) * f x ^ 2)) x ∂mu 0
  rw [integral_add' (S.g.sq.i.const_mul _) (I.const_mul _),integral_const_mul,integral_const_mul,←ipsq] at this
  --> this : ∫ (x : X), Wp 0 x * f x * f x ∂mu 0 ≤ 13.58 * ip (mu 0) f f + 75e-3 * ∫ (a : X), (∑ A, hw (1 / 8) 8 (65 / 8) 1 (ds a (nu A))) * f a ^ 2 ∂mu 0
  have a:=mul_le_mul_of_nonneg_right f9.1 (kin0 (mu 0) f');have b:=mul_le_mul_of_nonneg_right f9.2.1 (ip0 (mu 0) f)
  --> a : 0.15 * kin (mu 0) f' f' ≤ bp 0 2 * kin (mu 0) f' f'
  --> b : 13.58 * ip (mu 0) f f ≤ bp 0 3 * ip (mu 0) f f
  unfold Q kin ip at *;linarith
lemma count {f f'} (S:Sm volume f f') (z:∀b<4,∀m<bm 1 b,ip (mu 1) (lf 1 b m) f=0):0≤Q volume 0.99997 (Vg 0) L0 f f' := by
  obtain ⟨a,-,b,c,-,d,e,-,g⟩:=f9
  --> a : 0.15 ≤ bp 0 2;  b : bp 0 1 = bp 1 2;  c : bp 0 4 = -bp 1 3;  d : bp 1 1 ≤ 0.99997
  --> e : bp 1 4 = L0;  g : ∀ b < 4, bm 0 b = 0
  refine le_trans ?_ (Qx S (bVg (by simp)) (bW 0) (mbx 1) (by norm_num) d (fun _=>VW) (.of_forall fun _=>Vout))
  --> ⊢ 0 ≤ Q (volume.restrict (bx 1)) (bp 1 1) (Wp 0) L0 f f'
  rw [←mue,←e];refine boxb one_lt_two (mue 1▸S.res _) (fun f f' S=>?_) z
  --> S✝ : Sm volume f✝ f'✝;  z : ∀ b < 4, ∀ m < bm 1 b, ip (mu 1) (lf 1 b m) f✝ = 0;  S : Sm (mu 1) f f'
  --> ⊢ 0 ≤ Q (mu 1) (bp 1 2) (Wp 0) (-bp 1 3) f f'
  have r:(mu 1).restrict (bx 0)=mu 0:=by rw [mue,mue,Measure.restrict_restrict_of_subset (bxs two_pos)]
  refine le_trans ?_ (Qx S (bW 0) (bW 0) (mbx 0) (by linarith [(f10 0 two_pos).2.1]) le_rfl (fun _ _=>le_rfl) ((aeb 1).mono fun x h n=>?_))
  --> ⊢ 0 ≤ Q ((mu 1).restrict (bx 0)) (bp 1 2) (Wp 0) (-bp 1 3) f f'
  · rw [r,←b,←c];/-> ⊢ 0 ≤ Q (mu 0) (bp 0 1) (Wp 0) (bp 0 4) f f' -/ exact boxb two_pos (r▸S.res _) ap0 fun b B m h=>by simp [g b B] at h
  --> x : X;  h : x ∈ bx 1;  n : x ∉ bx 0  ⊢ Wp 0 x ≤ - -bp 1 3
  obtain ⟨i,j,k,a,b,c,e⟩:=Wc h
  --> i j k : ℕ;  a : Ce 0 i (x 0);  b : Ce 1 j (x 1);  c : Ce 2 k (x 2)
  --> e : ∀ (p : ℕ), Wp p x = VP i j k ^ (p + 1)
  rw [e,pow_one,neg_neg];/-> ⊢ VP i j k ≤ bp 1 3 -/ exact (f7 i a.1 j b.1 k c.1).resolve_right fun ⟨p,q,r,s,_⟩=>n (inbx.2 fun d=>(cein a b c ⟨p,q,r,s⟩ d).le)

end
section
variable [Fact Facts]
abbrev vo1:Measure ℝ := volume
lemma gmo {p:ℝ} (P:0<p) (n:ℕ):Gd volume fun t=>t^n*Real.exp (-p*t^2) := by
  refine ⟨⟨by fun_prop,n.factorial*Real.exp (1/p),fun t=>?_⟩,by simpa using integrable_rpow_mul_exp_neg_mul_sq P (s:=n) (by linarith [n.cast_nonneg (α:=ℝ)])⟩
  --> t : ℝ  ⊢ |t ^ n * Real.exp (-p * t ^ 2)| ≤ ↑n.factorial * Real.exp (1 / p)
  have:=Real.pow_div_factorial_le_exp _ (abs_nonneg t) n
  --> this : |t| ^ n / ↑n.factorial ≤ Real.exp |t|
  rw [div_le_iff₀' (by positivity)] at this
  --> this : |t| ^ n ≤ ↑n.factorial * Real.exp |t|
  rw [abs_mul,abs_pow,Real.abs_exp];grw [this];rw [mul_assoc,←Real.exp_add];gcongr
  --> ⊢ |t| + -p * t ^ 2 ≤ 1 / p
  rw [le_div_iff₀ P,←sq_abs t];/-> ⊢ (|t| + -p * |t| ^ 2) * p ≤ 1 -/ nlinarith [sq_nonneg (p*|t|-1/2)]
lemma mom {p:ℝ} (P:0<p) (n:ℕ):∫t,t^(n+1)*Real.exp (-p*t^2)=n/(2*p)*∫t,t^(n-1)*Real.exp (-p*t^2) := by
  have a:=(gmo P (n+1)).i;have b:=(gmo P (n-1)).i.const_mul (n/(2*p))
  --> a : Integrable (fun t => t ^ (n + 1) * Real.exp (-p * t ^ 2)) volume
  --> b : Integrable (fun x => ↑n / (2 * p) * (x ^ (n - 1) * Real.exp (-p * x ^ 2))) volume
  rw [←sub_eq_zero,←integral_const_mul,←integral_sub a b]
  --> ⊢ ∫ (a : ℝ), a ^ (n + 1) * Real.exp (-p * a ^ 2) - ↑n / (2 * p) * (a ^ (n - 1) * Real.exp (-p * a ^ 2)) = 0
  exact integral_eq_zero_of_hasDerivAt_of_integrable (fun t=>(((hasDerivAt_pow n t).mul ((hasDerivAt_pow 2 t).const_mul (-p)).exp).const_mul (-1/(2*p))).congr_deriv (by norm_num;field_simp;ring)) (a.sub b) ((gmo P n).i.const_mul _)
def ga (f:ℕ) (a x t:ℝ) := (if f=1 then 4*a^2*(t-x)^2-2*a else if f=2 then -2*a*(t-x) else 1)*Real.exp (-a*(t-x)^2)
lemma gga {a} (P:0<a) (f x):Gd volume (ga f a x) := by
  have g (n) (c:ℝ):Gd volume fun t=>c*((t-x)^n*Real.exp (-a*(t-x)^2)):=.mul (.const c) ⟨(gmo P n).b.cmp (measurable_sub_const x),(gmo P n).i.comp_sub_right x⟩
  unfold ga;split_ifs
  --> h✝ : f = 1  ⊢ Gd volume fun t => (4 * a ^ 2 * (t - x) ^ 2 - 2 * a) * Real.exp (-a * (t - x) ^ 2)
  · convert (g 2 (4*a^2)).sub (g 0 (2*a)) using 2;/-> ⊢ (4 * a ^ 2 * (x✝ - x) ^ 2 - 2 * a) * Real.exp (-a * (x✝ - x) ^ 2) = 4 * a ^ 2 * ((x✝ - x) ^ 2 * Real.exp (-a * (x✝ - x) ^ 2)) - 2 * a * ((x✝ - x) ^ 0 * Real.exp (-a * (x✝ - x) ^ 2)) -/ ring
  --> h✝¹ : ¬f = 1;  h✝ : f = 2  ⊢ Gd volume fun t => -2 * a * (t - x) * Real.exp (-a * (t - x) ^ 2)
  · convert g 1 (-2*a) using 2;/-> ⊢ -2 * a * (x✝ - x) * Real.exp (-a * (x✝ - x) ^ 2) = -2 * a * ((x✝ - x) ^ 1 * Real.exp (-a * (x✝ - x) ^ 2)) -/ ring
  --> h✝¹ : ¬f = 1;  h✝ : ¬f = 2  ⊢ Gd volume fun t => 1 * Real.exp (-a * (t - x) ^ 2)
  · simpa using g 0 1
lemma dga (a x t):HasDerivAt (ga 0 a x) (ga 2 a x t) t∧HasDerivAt (ga 2 a x) (ga 1 a x t) t := by
  have b:=(hasDerivAt_id' t).sub_const x;have c:=((b.fun_pow 2).const_mul (-a)).exp
  --> b : HasDerivAt (fun x_1 => x_1 - x) 1 t
  --> c : HasDerivAt (fun x_1 => Real.exp (-a * (x_1 - x) ^ 2)) (Real.exp (-a * (t - x) ^ 2) * (-a * (↑2 * (t - x) ^ (2 - 1) * 1))) t
  exact ⟨(c.const_mul 1).congr_deriv (by simp [ga];ring),((b.const_mul (-2*a)).mul c).congr_deriv (by simp [ga];/-> ⊢ -(2 * a * Real.exp (-(a * (t - x) ^ 2))) + 2 * a * (t - x) * (Real.exp (-(a * (t - x) ^ 2)) * (a * (2 * (t - x)))) = (4 * a ^ 2 * (t - x) ^ 2 - 2 * a) * Real.exp (-(a * (t - x) ^ 2)) -/ ring)⟩
lemma ig4 {f g a b s t} (F:f<2) (G:g<2) (h:0<a+b+s+t) (x y z w):ip volume (fun r=>Real.exp (-s*(r-z)^2)*ga f a x r) (fun r=>Real.exp (-t*(r-w)^2)*ga g b y r)=g4 f g a x b y s z t w := by
  unfold g4;extract_lets p P
  --> p P : ℝ
  --> ⊢ … = √(Real.pi / p) * Real.exp (p * P ^ 2 - (a * x ^ 2 + b * y ^ 2 + s * z ^ 2 + t * w ^ 2)) * (((if f = 1 then 4 * a ^ 2 * ((P - x) ^ 2 + 1 / (2 * p)) - 2 * a else 1) * if g = 1 then 4 * b ^ 2 * ((P - y) ^ 2 + 1 / (2 * p)) - 2 * b else 1) + if f = 1 ∧ g = 1 then 8 * a ^ 2 * b ^ 2 * (1 / p ^ 2 + 4 * (P - x) * (P - y) / p) else 0)
  have h:0<p:=h
  have e:p*P=a*x+b*y+s*z+t*w:=mul_div_cancel₀ _ h.ne'
  have E (r):Real.exp (-s*(r+P-z)^2)*Real.exp (-a*(r+P-x)^2)*Real.exp (-t*(r+P-w)^2)*Real.exp (-b*(r+P-y)^2)=Real.exp (p*P^2-(a*x^2+b*y^2+s*z^2+t*w^2))*Real.exp (-p*r^2):=by
    simp only [←Real.exp_add];congr 1;clear_value P;unfold p at *;/-> h : 0 < a + b + s + t;  e : (a + b + s + t) * P = a * x + b * y + s * z + t * w  ⊢ -s * (r + P - z) ^ 2 + -a * (r + P - x) ^ 2 + -t * (r + P - w) ^ 2 + -b * (r + P - y) ^ 2 = (a + b + s + t) * P ^ 2 - … + -(a + b + s + t) * r ^ 2 -/ linear_combination (-2*(r+P))*e
  clear_value P p;generalize Real.exp (p*P^2-_)=K at *
  --> K : ℝ;  E : ∀ (r : ℝ), … = K * Real.exp (-p * r ^ 2)  ⊢ … = √(Real.pi / p) * K * …
  let A:=fun (f:ℕ) (a x:ℝ)=>if f=1 then ![4*a^2*(P-x)^2-2*a,8*a^2*(P-x),4*a^2] else ![1,0,0]
  have k (f a x r) (F:f<2):ga f a x (r+P)=(∑i,A f a x i*r^i.1)*Real.exp (-a*(r+P-x)^2):=by unfold ga;congr 1;interval_cases f <;> simp [A,Fin.sum_univ_three];/-> F : 1 < 2  ⊢ 4 * a ^ 2 * (r + P - x) ^ 2 - 2 * a = 4 * a ^ 2 * (P - x) ^ 2 - 2 * a + 8 * a ^ 2 * (P - x) * r + 4 * a ^ 2 * r ^ 2 -/ ring
  rw [ip,←integral_add_right_eq_self _ P]
  --> ⊢ ∫ (x_1 : ℝ), Real.exp (-s * (x_1 + P - z) ^ 2) * ga f a x (x_1 + P) * (Real.exp (-t * (x_1 + P - w) ^ 2) * ga g b y (x_1 + P)) ∂volume = …
  trans ∫r,∑i:Fin 3×Fin 3,K*A f a x i.1*A g b y i.2*(r^(i.1.1+i.2.1)*Real.exp (-p*r^2))
  --> ⊢ … = ∫ (r : ℝ), ∑ i, K * A f a x i.1 * A g b y i.2 * (r ^ (↑i.1 + ↑i.2) * Real.exp (-p * r ^ 2))
  · congr 1;ext r;rw [k _ _ _ _ F,k _ _ _ _ G]
    --> r : ℝ
    --> ⊢ Real.exp (-s * (r + P - z) ^ 2) * ((∑ i, A f a x i * r ^ ↑i) * Real.exp (-a * (r + P - x) ^ 2)) * (Real.exp (-t * (r + P - w) ^ 2) * ((∑ i, A g b y i * r ^ ↑i) * Real.exp (-b * (r + P - y) ^ 2))) = …
    linear_combination (norm:=(simp only [Fintype.sum_prod_type,Fin.sum_univ_three,pow_add];ring)) (∑i,A f a x i*r^i.1)*(∑i,A g b y i*r^i.1)*E r
  --> ⊢ ∫ (r : ℝ), ∑ i, K * A f a x i.1 * A g b y i.2 * (r ^ (↑i.1 + ↑i.2) * Real.exp (-p * r ^ 2)) = …
  rw [integral_finset_sum _ fun i _=>(gmo h _).i.const_mul _];simp only [integral_const_mul,Fintype.sum_prod_type,Fin.sum_univ_three,Fin.val_zero,Fin.val_one,Fin.val_two,Nat.reduceAdd,mom h,Nat.reduceSub,pow_zero,one_mul,integral_gaussian]
  interval_cases f <;> interval_cases g <;> simp [A] <;> ring
def al (d k:ℕ) := if 0<pa d k then pa d k else 1
lemma al0 (d k):0<al d k := by unfold al;/-> ⊢ 0 < if 0 < pa d k then pa d k else 1 -/ split_ifs <;> simp [*]
lemma ale {d i k} (D:d<3) (I:i<NF) (K:k<fn d i):al d (fk d i k)=pa d (fk d i k) := if_pos (f14 d D i I k K).1
def gp (f d k:ℕ) := ga f (al d k) (pc d k)
@[fun_prop] lemma ggp (f d k):Gd volume (gp f d k) := gga (al0 _ _) _ _
def fF (f d i:ℕ) := lc (range (fn d i)) (fc d i) fun k=>gp f d (fk d i k)
@[fun_prop] lemma gfF (f d i):Gd volume (fF f d i) := glc fun _=>ggp _ _ _
lemma dfF (d i t):HasDerivAt (fF 0 d i) (fF 2 d i t) t∧HasDerivAt (fF 2 d i) (fF 1 d i t) t := by unfold fF lc gp; exact ⟨HasDerivAt.fun_sum fun _ _=>(dga _ _ _).1.const_mul _,HasDerivAt.fun_sum fun _ _=>(dga _ _ _).2.const_mul _⟩
lemma tt0 {u} (U:u<2) (s):0≤tt u s := by
  unfold tt;split_ifs;rfl;refine ((f2 u (by omega)).2.2 _ ?_).1;have:=f1.1;have:=f1.2.1;/-> h✝ : ¬s < 4;  this✝ : nk 0 = 28;  this : nk 1 = 28  ⊢ (s - 4) % 28 < nk u -/ interval_cases u <;> omega
def wf (u d s:ℕ) := gf (tt u s) ((s-4)/28) d
lemma bwf {u} (U:u<2) (d s):Bd (wf u d s) := ((bex (tt0 U s) _).add (bex (tt0 U s) _)).mul (.const 2⁻¹)
lemma wf1 {s} (h:s<4) (u d t):wf u d s t=1 := by simp [wf,tt,h,gf]
def opf (u d s i:ℕ) (t:ℝ) := wf u d s t*fF (if s=d+1 then 1 else 0) d i t
lemma wlc {α ι:Type} (w:α→ℝ) (s:Finset ι) (c e):(fun x=>w x*lc s c e x)=lc s c fun i x=>w x*e i x := by ext x;/-> x : α  ⊢ w x * lc s c e x = lc s c (fun i x => w x * e i x) x -/ simp only [lc,mul_sum,mul_left_comm]
lemma iop {u d i j} (U:u<2) (D:d<3) (I:i<NF) (J:j<NF) (s t):ip volume (opf u d s i) (opf u d t j)=∑k∈range (fn d i),fc d i k*∑l∈range (fn d j),fc d j l*prim u d (fk d i k) (fk d j l) s t := by
  unfold opf fF;rw [wlc,wlc,ipll (fun _=>.mul (bwf U _ _) (ggp _ _ _)) fun _=>.mul (bwf U _ _) (ggp _ _ _)];sc k K;rw [mul_sum];sc l L
  --> k : ℕ;  K : k < fn d i;  l : ℕ;  L : l < fn d j
  --> ⊢ (fc d i k * ip volume (fun x => wf u d s x * gp (if s = d + 1 then 1 else 0) d (fk d i k) x) fun x => wf u d t x * gp (if t = d + 1 then 1 else 0) d (fk d j l) x) * fc d j l = fc d i k * (fc d j l * prim u d (fk d i k) (fk d j l) s t)
  rw [mul_assoc,mul_comm _ (fc d j l)];congr 2
  --> ⊢ (ip volume … …) = prim u d (fk d i k) (fk d j l) s t
  have e (s) (g:ℝ→ℝ):(fun x=>wf u d s x*g x)=lc (range (if d=0 then 1 else 2)) (fun _=>if d=0 then 1 else 1/2) fun e x=>Real.exp (-tt u s*(x-tc d s e)^2)*g x:=by
    ext x;by_cases h:d=0 <;> simp [h,lc,wf,gf,tc,sum_range_succ];/-> x : ℝ;  h : ¬d = 0  ⊢ (Real.exp (-(tt u s * (x - nuc ((s - 4) / 28) d) ^ 2)) + Real.exp (-(tt u s * (x + nuc ((s - 4) / 28) d) ^ 2))) / 2 * g x = 2⁻¹ * (Real.exp (-(tt u s * (x - nuc ((s - 4) / 28) d) ^ 2)) * g x) + 2⁻¹ * (Real.exp (-(tt u s * (x + nuc ((s - 4) / 28) d) ^ 2)) * g x) -/ ring
  --> e : ∀ (s : ℕ) (g : ℝ → ℝ), (fun x => wf u d s x * g x) = lc (range (if d = 0 then 1 else 2)) (fun x => if d = 0 then 1 else 1 / 2) fun e x => Real.exp (-tt u s * (x - tc d s e) ^ 2) * g x
  rw [e,e,ipll (fun _=>.mul (bex (tt0 U _) _) (ggp _ _ _)) fun _=>.mul (bex (tt0 U _) _) (ggp _ _ _)];simp only [prim,sum_div,gp];sc a A;sc b B
  --> a : ℕ;  A : a < if d = 0 then 1 else 2;  b : ℕ;  B : b < if d = 0 then 1 else 2  ⊢ (long)
  rw [ig4 (by split_ifs <;> simp) (by split_ifs <;> simp) (by linarith [tt0 U s,tt0 U t,al0 d (fk d i k),al0 d (fk d j l)]),ale D I K,ale D J L]
  generalize g4 _ _ _ _ _ _ _ _ _ _=z;/-> z : ℝ  ⊢ ((if d = 0 then 1 else 1 / 2) * z * if d = 0 then 1 else 1 / 2) = z / ↑(if d = 0 then 1 else 2) ^ 2 -/ split_ifs <;> push_cast <;> ring
def ao (u i:ℕ) := pr fun d=>fF 0 d (ai u i d)
def aod (n u i:ℕ) (j:Fin 3) := pr fun d=>fF (if d=j then n else 0) d (ai u i d)
def Op (k u i s:ℕ) := pr fun d=>opf k d s (ai u i d)
def Ha (k u i:ℕ) := lc (range 60) (co k) (Op k u i)
lemma gpr {f:Fin 3→ℝ→ℝ} (h:∀d,Gd volume (f d)):Gd volume (pr f) := ⟨bpr fun d=>(h d).b,Integrable.fintype_prod fun d=>(h d).i⟩
@[fun_prop] lemma gao (u i):Gd volume (ao u i) := gpr fun _=>gfF _ _ _
lemma gad (n u i d):Gd volume (aod n u i d) := gpr fun _=>gfF _ _ _
lemma gOp {k} (K:k<2) (u i s):Gd volume (Op k u i s) := gpr fun _=>.mul (bwf K _ _) (gfF _ _ _)
lemma gHa {k} (K:k<2) (u i):Gd volume (Ha k u i) := glc (gOp K u i)
lemma Op0 (k u i):Op k u i 0=ao u i := by ext x;/-> x : X  ⊢ Op k u i 0 x = ao u i x -/ simp [Op,ao,pr,opf,wf1]
def Ok (u i:ℕ) := u<6∧i<na u
lemma Ok.n {u i} (h:Ok u i) (d:Fin 3):ai u i d<NF := (f16 u h.1 i h.2).2.2.2 d d.2
lemma iOB {k u i v j} (K:k<2) (I:Ok u i) (J:Ok v j) (s):ip volume (Op k u i s) (ao v j)=OB k u i v j s := by
  rw [←Op0 k,Op,Op,volume_pi,ippr];simp only [fun d:Fin 3=>iop K d.2 (I.n d) (J.n d)];/-> ⊢ ∏ x, ∑ k_1 ∈ range (fn (↑x) (ai u i ↑x)), fc (↑x) (ai u i ↑x) k_1 * ∑ l ∈ range (fn (↑x) (ai v j ↑x)), fc (↑x) (ai v j ↑x) l * prim k (↑x) (fk (↑x) (ai u i ↑x) k_1) (fk (↑x) (ai v j ↑x) l) s 0 = OB k u i v j s -/ simp [Fin.prod_univ_three,OB,OA_,OAr,OP_,OPr]
lemma iH1 {k u i v j} (K:k<2) (I:Ok u i) (J:Ok v j):ip volume (Ha k u i) (ao v j)=H1 k u i v j := by rw [Ha,ipl (gOp K u i) (gao _ _)];/-> ⊢ ∑ i_1 ∈ range 60, co k i_1 * ip volume (Op k u i i_1) (ao v j) = H1 k u i v j -/ simp only [iOB K I J,H1]
lemma iH2 {b i j} (I:Ok (b+2) i) (J:Ok (b+2) j):ip volume (Ha 0 (b+2) i) (Ha 0 (b+2) j)=(H2 b i j+H2 b j i)/2 := by
  let F:=fun i j s t=>co 0 s*ip volume (Op 0 (b+2) i s) (Op 0 (b+2) j t)*co 0 t
  have e {i j} (I:Ok (b+2) i) (J:Ok (b+2) j):H2 b i j=∑s∈range 60,∑t∈range (s+1),tri s t*F i j s t:=by
    simp only [H2,F];sc s S;sc t T;rw [Op,Op,volume_pi,ippr];simp only [fun d:Fin 3=>iop two_pos d.2 (I.n d) (J.n d)]
    --> s : ℕ;  S : s < 60;  t : ℕ;  T : t < s + 1
    --> ⊢ cc s t * (O2 0 (ai (b + 2) i 0) (ai (b + 2) j 0) (tr s t) * O2 1 (ai (b + 2) i 1) (ai (b + 2) j 1) (tr s t) * O2 2 (ai (b + 2) i 2) (ai (b + 2) j 2) (tr s t)) = tri s t * ((co 0 s * ∏ x, ∑ k ∈ range (fn (↑x) (ai (b + 2) i ↑x)), fc (↑x) (ai (b + 2) i ↑x) k * ∑ l ∈ range (fn (↑x) (ai (b + 2) j ↑x)), fc (↑x) (ai (b + 2) j ↑x) l * prim 0 (↑x) (fk (↑x) (ai (b + 2) i ↑x) k) (fk (↑x) (ai (b + 2) j ↑x) l) s t) * co 0 t)
    simp only [Fin.prod_univ_three,O2_,O2r,O0,f15 s (by omega) t T,cc,Fin.val_zero,Fin.val_one,Fin.val_two];ring
  have y (s t):F j i s t=F i j t s:=by simp only [F];rw [ipc];/-> ⊢ co 0 s * ip volume (Op 0 (b + 2) i t) (Op 0 (b + 2) j s) * co 0 t = co 0 t * ip volume (Op 0 (b + 2) i t) (Op 0 (b + 2) j s) * co 0 s -/ ring
  rw [e I J,e J I];simp only [←sum_add_distrib,←mul_add];conv_rhs=>enter [1,2,s,2,t,2,2];rw [y]
  --> ⊢ … = (∑ s ∈ range 60, ∑ t ∈ range (s + 1), tri s t * (F i j s t + F i j t s)) / 2
  rw [trs _ _ fun _ _ _ _=>add_comm _ _];simp only [sum_add_distrib];rw [sum_comm (f:=fun s t=>F i j t s),add_self_div_two]
  --> ⊢ ip volume (Ha 0 (b + 2) i) (Ha 0 (b + 2) j) = ∑ x ∈ range 60, ∑ x_1 ∈ range 60, F i j x x_1
  exact ipll (gOp two_pos _ _) (gOp two_pos _ _)
def th (k:ℕ):ℝ := if k=0 then 0.99997 else 1.000045
structure Wk (k:ℕ) (f:X→ℝ) (f':Fin 3→ X→ℝ) (h:X→ℝ):Prop where
  s : Sm volume f f'
  g : Gd volume h
  e : ∀{g g'},Sm volume g g'→ ip volume h g=th k*kin volume f' g'-ip volume f (fun x=>Vg k x*g x)+co k 0*ip volume f g
lemma wkl {k} (K:k<2) {f h:ℕ→ X→ℝ} {f':ℕ→ Fin 3→ X→ℝ} (W:∀i,Wk k (f i) (f' i) (h i)) (s c):Wk k (lc s c f) (fun d=>lc s c (f' · d)) (lc s c h) := by
  refine ⟨slc (fun i=>(W i).s) _ _,glc fun i=>(W i).g,fun S=>?_⟩
  --> g✝ : X → ℝ;  g'✝ : Fin 3 → X → ℝ;  S : Sm volume g✝ g'✝
  --> ⊢ ip volume (lc s c h) g✝ = (th k * kin volume (fun d => lc s c fun x => f' x d) g'✝ - ip volume (lc s c f) fun x => Vg k x * g✝ x) + co k 0 * ip volume (lc s c f) g✝
  rw [ipl (fun i=>(W i).g) S.g,ipl (fun i=>(W i).s.g) S.g,ipl (fun i=>(W i).s.g) (.mul (bVg (by omega)) S.g)]
  --> ⊢ ∑ i ∈ s, c i * ip volume (h i) g✝ = (… - ∑ i ∈ s, c i * ip volume (f i) fun x => Vg k x * g✝ x) + co k 0 * ∑ i ∈ s, c i * ip volume (f i) g✝
  simp only [fun i=>(W i).e S,kin,fun d=>ipl (s:=s) (c:=c) (fun i=>(W i).s.h d) (S.h d),Fin.sum_univ_three,←sum_add_distrib,←sum_sub_distrib,sum_div,mul_sum];sc i I;/-> i : ℕ;  I : i ∈ s  ⊢ c i * ((th k * ((ip volume (f' i 0) (g'✝ 0) + ip volume (f' i 1) (g'✝ 1) + ip volume (f' i 2) (g'✝ 2)) / 2) - …) + co k 0 * ip volume (f i) g✝) = (th k * ((c i * ip volume (f' i 0) (g'✝ 0) + c i * ip volume (f' i 1) (g'✝ 1) + c i * ip volume (f' i 2) (g'✝ 2)) / 2) - c i * ip volume (f i) fun x => Vg k x * g✝ x) + co k 0 * (c i * ip volume (f i) g✝) -/ ring
lemma wao {k} (K:k<2) (u i):Wk k (ao u i) (aod 2 u i) (Ha k u i) := by
  refine ⟨⟨gao _ _,gad _ _ _,fun d=>prd (fun t=>by simpa using (dfF _ _ t).1) fun i h=>by simp [h]⟩,gHa K _ _,fun {g g'} S=>?_⟩
  --> g : X → ℝ;  g' : Fin 3 → X → ℝ;  S : Sm volume g g'
  --> ⊢ ip volume (Ha k u i) g = (th k * kin volume (aod 2 u i) g' - ip volume (ao u i) fun x => Vg k x * g x) + co k 0 * ip volume (ao u i) g
  have A (d):ip volume (aod 1 u i d) g+ip volume (aod 2 u i d) (g' d)=0:=by
    rw [ip,ip,←integral_add ((gad _ _ _ _).mr S.g.b).i ((gad _ _ _ _).mr (S.h d).b).i]
    --> ⊢ ∫ (a : X), aod 1 u i d a * g a + aod 2 u i d a * g' d a = 0
    refine line0 (fun _=>volume) d fun x=>?_
    --> x : Fin 3 → ℝ
    --> ⊢ ∫ (t : ℝ), aod 1 u i d (update x d t) * g (update x d t) + aod 2 u i d (update x d t) * g' d (update x d t) ∂volume = 0
    have e (n t):aod n u i d (update x d t)=fF n d (ai u i d) t*∏j∈univ.erase d,fF 0 j (ai u i j) (x j):=by
      rw [aod,pru,if_pos rfl];congr 1;/-> ⊢ ∏ i_1 ∈ univ.erase d, fF (if i_1 = d then n else 0) (↑i_1) (ai u i ↑i_1) (x i_1) = … -/ exact prod_congr rfl fun i h=>by rw [if_neg (ne_of_mem_erase h)]
    have I (n) (c:ℝ) {g:X→ℝ} (G:Gd volume g):=(((gfF n d (ai u i d)).mr (.const c)).mr (G.b.cmp (measurable_update x (a:=d)))).i
    --> I : ∀ (n : ℕ) (c : ℝ) {g : X → ℝ}, Gd volume g → Integrable (fun x_1 => fF n (↑d) (ai u i ↑d) x_1 * c * g (update x d x_1)) volume
    simp only [e];/-> ⊢ ∫ (t : ℝ), (fF 1 (↑d) (ai u i ↑d) t * ∏ j ∈ univ.erase d, fF 0 (↑j) (ai u i ↑j) (x j)) * g (update x d t) + (fF 2 (↑d) (ai u i ↑d) t * ∏ j ∈ univ.erase d, fF 0 (↑j) (ai u i ↑j) (x j)) * g' d (update x d t) ∂volume = 0 -/ exact integral_eq_zero_of_hasDerivAt_of_integrable (fun t=>((dfF _ _ t).2.mul_const _).mul (S.d d x t)) ((I _ _ S.g).add (I _ _ (S.h d))) (I _ _ S.g)
  have B (d:Fin 3):aod 1 u i d=Op k u i (d+1):=by ext x;/-> x : X  ⊢ aod 1 u i d x = Op k u i (↑d + 1) x -/ simp [aod,Op,pr,opf,wf1 (show d.1+1<4 by omega),Fin.val_inj,eq_comm]
  have C:(fun x=>Vg k x*ao u i x)=lc (range 2×ˢrange 28) (fun s=> -co k (4+(28*s.1+s.2))) fun s=>Op k u i (4+(28*s.1+s.2)):=by
    ext x;simp only [Vge K,lc,sum_product,sum_mul];sc a A;sc j J
    --> x : X;  a : ℕ;  A : a < 2;  j : ℕ;  J : j < 28
    --> ⊢ (2 + 2 * ↑a) * kw k j * gf (kt k j) a 0 (x 0) * gf (kt k j) a 1 (x 1) * gf (kt k j) a 2 (x 2) * ao u i x = -co k (4 + (28 * a + j)) * Op k u i (4 + (28 * a + j)) x
    have p:(28*a+j)/28=a:=by omega
    have q (n):4+n≠1∧4+n≠2∧4+n≠3:=by omega
    simp [co,Op,ao,pr,opf,wf,tt,Fin.prod_univ_three,p,q,Nat.mod_eq_of_lt J];/-> ⊢ … * (fF 0 0 (ai u i 0) (x 0) * fF 0 1 (ai u i 1) (x 1) * fF 0 2 (ai u i 2) (x 2)) = -((-(2 * ↑a) + -2) * kw k j * (gf (kt k j) a 0 (x 0) * fF 0 0 (ai u i 0) (x 0) * (gf (kt k j) a 1 (x 1) * fF 0 1 (ai u i 1) (x 1)) * (gf (kt k j) a 2 (x 2) * fF 0 2 (ai u i 2) (x 2)))) -/ ring
  rw [←ipw,C,Ha,ipl (gOp K _ _) S.g,ipl (fun _=>gOp K _ _ _) S.g,sum_range_add _ 4 56,sum_range_add _ 28 28,sum_product]
  --> ⊢ ∑ x ∈ range 4, co k x * ip volume (Op k u i x) g + (∑ x ∈ range 28, co k (4 + x) * ip volume (Op k u i (4 + x)) g + ∑ x ∈ range 28, co k (4 + (28 + x)) * ip volume (Op k u i (4 + (28 + x))) g) = th k * kin volume (aod 2 u i) g' - ∑ x ∈ range 2, ∑ y ∈ range 28, -co k (4 + (28 * (x, y).1 + (x, y).2)) * ip volume (Op k u i (4 + (28 * (x, y).1 + (x, y).2))) g + co k 0 * ip volume (ao u i) g
  simp only [sum_range_succ _ 3,sum_range_succ _ 2,sum_range_succ _ 1,sum_range_one,kin,fun d=>eq_neg_of_add_eq_zero_right (A d),B,Fin.sum_univ_three,Op0]
  have c:co k 1= -th k/2∧co k 2= -th k/2∧co k 3= -th k/2:=by simp [co,th]
  simp [c];ring
def ph (u a:ℕ) := lc (range (na u)) (TT u a) (ao u)
@[fun_prop] lemma gph (u a):Gd volume (ph u a) := glc (gao u)
def rf (m:Fin 2×Fin 2) (x:X):X := fun d=>(-1)^(![0,m.1.1,m.2.1] d)*x d
def ch (m:Fin 2×Fin 2) (b:ℕ):ℝ := (-1)^(m.1.1*(b%2))*(-1)^(m.2.1*(b/2))
def Par (b:ℕ) (f:X→ℝ) := ∀m x,f (rf m x)=ch m b*f x
lemma mrf (m):MeasurePreserving (rf m) := volume_preserving_pi (f:=fun d (t:ℝ)=>(-1)^(![0,m.1.1,m.2.1] d)*t) fun d=>by
  --> ⊢ MeasurePreserving (fun t => (-1) ^ ![0, ↑m.1, ↑m.2] d * t) volume volume
  rcases neg_one_pow_eq_or ℝ (![0,m.1.1,m.2.1] d) with h|h <;> simp only [h,neg_mul,one_mul]
  --> h : (-1) ^ ![0, ↑m.1, ↑m.2] d = 1  ⊢ MeasurePreserving (fun t => t) volume volume
  exacts [.id _,Measure.measurePreserving_neg _]
lemma imp {α β:Type} [MeasurableSpace α] [MeasurableSpace β] {μ ν} {T:α→β} (m:MeasurePreserving T μ ν) {f:β→ℝ} (h:AEStronglyMeasurable f ν):∫x,f (T x) ∂μ=∫x,f x ∂ν := by
  rw [←integral_map m.aemeasurable (m.map_eq.symm▸h),m.map_eq]
lemma odd0 {α:Type} [MeasurableSpace α] {μ} {T:α→α} (m:MeasurePreserving T μ μ) {f g:α→ℝ} (F:Bd f) (G:Bd g) {s t:ℝ} (a:∀x,f (T x)=s*f x) (b:∀x,g (T x)=t*g x) (h:s*t= -1):ip μ f g=0 := by
  have:=imp m (F.mul G).m.aestronglyMeasurable
  --> this : ∫ (x : α), f (T x) * g (T x) ∂μ = ∫ (x : α), f x * g x ∂μ
  simp only [a,b,mul_mul_mul_comm s _ t,h,integral_const_mul] at this;unfold ip;/-> this : -1 * ∫ (a : α), f a * g a ∂μ = ∫ (x : α), f x * g x ∂μ  ⊢ ∫ (x : α), f x * g x ∂μ = 0 -/ linarith
lemma chn {b c} (B:b<4) (C:c<4) (n:b≠c):∃m,ch m b*ch m c= -1 := by
  interval_cases b <;> interval_cases c <;> simp [ch,Fin.exists_fin_two] at n ⊢
lemma Par.o {b c f g} (p:Par b f) (q:Par c g) (B:b<4) (C:c<4) (n:b≠c) (F:Gd volume f) (G:Gd volume g):ip volume f g=0 := by
  obtain ⟨m,h⟩:=chn B C n;/-> m : Fin 2 × Fin 2;  h : ch m b * ch m c = -1 -/ exact odd0 (mrf m) F.b G.b (p m) (q m) h
lemma plc {b n c e} (h:∀i<n,Par b (e i)∨c i=0):Par b (lc (range n) c e) := fun m x=>by
  --> ⊢ lc (range n) c e (rf m x) = ch m b * lc (range n) c e x
  simp only [lc,mul_sum];sc i I;/-> i : ℕ;  I : i < n  ⊢ c i * e i (rf m x) = ch m b * (c i * e i x) -/ obtain h|h:=h i I <;> rw [h] <;> ring
lemma pOp {u i} (I:Ok u i) (k s):Par (ab u i) (Op k u i s) := by
  have A (d:Fin 3) (D:d.1≠0) (t):opf k d s (ai u i d) (-t)=(-1)^fp d (ai u i d)*opf k d s (ai u i d) t:=by
    unfold opf;rw [mul_left_comm];congr 1
    --> ⊢ wf k (↑d) s (-t) = wf k (↑d) s t
    · simp only [wf,gf,if_neg D];/-> ⊢ (Real.exp (-tt k s * (-t - nuc ((s - 4) / 28) ↑d) ^ 2) + Real.exp (-tt k s * (-t - -nuc ((s - 4) / 28) ↑d) ^ 2)) / 2 = (Real.exp (-tt k s * (t - nuc ((s - 4) / 28) ↑d) ^ 2) + Real.exp (-tt k s * (t - -nuc ((s - 4) / 28) ↑d) ^ 2)) / 2 -/ ring_nf
    --> ⊢ fF (if s = ↑d + 1 then 1 else 0) (↑d) (ai u i ↑d) (-t) = (-1) ^ fp (↑d) (ai u i ↑d) * fF (if s = ↑d + 1 then 1 else 0) (↑d) (ai u i ↑d) t
    simp only [fF,lc,mul_sum];rw [←sum_range_reflect];sc j J
    --> j : ℕ;  J : j < fn (↑d) (ai u i ↑d)
    --> ⊢ fc (↑d) (ai u i ↑d) (fn (↑d) (ai u i ↑d) - 1 - j) * gp (if s = ↑d + 1 then 1 else 0) (↑d) (fk (↑d) (ai u i ↑d) (fn (↑d) (ai u i ↑d) - 1 - j)) (-t) = (-1) ^ fp (↑d) (ai u i ↑d) * (fc (↑d) (ai u i ↑d) j * gp (if s = ↑d + 1 then 1 else 0) (↑d) (fk (↑d) (ai u i ↑d) j) t)
    obtain ⟨a,b,c⟩:=(f14 d d.2 _ (I.n d) j J).2.resolve_left D
    --> a : pa (↑d) (fk (↑d) (ai u i ↑d) (fn (↑d) (ai u i ↑d) - 1 - j)) = pa (↑d) (fk (↑d) (ai u i ↑d) j)
    --> b : pc (↑d) (fk (↑d) (ai u i ↑d) (fn (↑d) (ai u i ↑d) - 1 - j)) = -pc (↑d) (fk (↑d) (ai u i ↑d) j)
    --> c : fc (↑d) (ai u i ↑d) (fn (↑d) (ai u i ↑d) - 1 - j) = (-1) ^ fp (↑d) (ai u i ↑d) * fc (↑d) (ai u i ↑d) j
    have e (c:ℝ):(-t- -c)^2=(t-c)^2:=by ring
    have n:(if s=d.1+1 then 1 else 0)≠2:=by split_ifs <;> simp
    simp only [gp,al,a,b,c,ga,e,if_neg n,mul_assoc]
  obtain ⟨-,p,q,-⟩:=f16 u I.1 i I.2
  --> p : fp 1 (ai u i 1) = ab u i % 2;  q : fp 2 (ai u i 2) = ab u i / 2
  have a:=A 1 (by simp);have b:=A 2 (by simp);simp [p,q] at a b
  --> a : ∀ (t : ℝ), opf k 1 s (ai u i 1) (-t) = (-1) ^ (ab u i % 2) * opf k 1 s (ai u i 1) t
  --> b : ∀ (t : ℝ), opf k 2 s (ai u i 2) (-t) = (-1) ^ (ab u i / 2) * opf k 2 s (ai u i 2) t
  rintro ⟨m,n⟩ x;/-> m n : Fin 2;  x : X  ⊢ Op k u i s (rf (m, n) x) = ch (m, n) (ab u i) * Op k u i s x -/ fin_cases m <;> fin_cases n <;> simp [Op,pr,Fin.prod_univ_three,rf,ch,a,b] <;> ring
lemma pao {u i} (I:Ok u i):Par (ab u i) (ao u i) := Op0 0 u i▸pOp I 0 0
lemma OBz {u i j} (I:Ok u i) (J:Ok u j):(if ab u i=ab u j then OB 0 u i u j 0 else 0)=OB 0 u i u j 0 := by
  split_ifs with h
  --> h : ab u i = ab u j  ⊢ OB 0 u i u j 0 = OB 0 u i u j 0
  · rfl
  --> h : ¬ab u i = ab u j  ⊢ 0 = OB 0 u i u j 0
  rw [←iOB two_pos I J,Op0]
  --> ⊢ 0 = ip volume (ao u i) (ao u j)
  exact ((pao I).o (pao J) (f16 u I.1 i I.2).1 (f16 u J.1 j J.2).1 h (gao _ _) (gao _ _)).symm
lemma oph {u} (U:u<2):ON volume (range (no u)) (ph u) := by
  let o:=fun a=>lc (range (na u)) (oc u a) (ao u)
  let v:=fun a=>lc (range (na u)) (UU u a) (ao u)
  have O (a):Gd volume (o a):=glc (gao u)
  have V (a):Gd volume (v a):=glc (gao u)
  have P (a) (A:a<no u):=(f18.2.2.2 u U a A).1
  --> P : ∀ a < no u, 0 < LL u a a
  have R (a) {g} (G:Gd volume g):ip volume (v a) g=ip volume (o a) g-∑k∈range a,LL u k a/LL u k k*ip volume (v k) g:=by
    simp only [v,o,ipl (gao u) G,mul_sum];rw [sum_comm,←sum_sub_distrib];sc i I;rw [UU];/-> i : ℕ;  I : i < na u  ⊢ (oc u a i - ∑ k ∈ range a, LL u k a / LL u k k * UU u k i) * ip volume (ao u i) g = oc u a i * ip volume (ao u i) g - ∑ x ∈ range a, LL u x a / LL u x x * (UU u x i * ip volume (ao u i) g) -/ simp only [sub_mul,sum_mul,mul_assoc]
  have A (a b):ip volume (v a) (o b)=LL u a b:=by
    induction a using Nat.strong_induction_on with | _ a ih=>
    --> ih : ∀ m < a, ip volume (v m) (o b) = LL u m b
    rw [R a (O b),LL];congr 1
    --> ⊢ ip volume (o a) (o b) = ∑ i ∈ range (na u), oc u a i * S1 u b i
    · rw [ipll (gao u) (gao u)];sc i I;rw [S1,mul_sum];sc j J;rw [OBz ⟨by omega,I⟩ ⟨by omega,J⟩,←iOB two_pos ⟨by omega,I⟩ ⟨by omega,J⟩,Op0];/-> i : ℕ;  I : i < na u;  j : ℕ;  J : j < na u  ⊢ oc u a i * ip volume (ao u i) (ao u j) * oc u b j = oc u a i * (oc u b j * ip volume (ao u i) (ao u j)) -/ ring
    --> ⊢ ∑ k ∈ range a, LL u k a / LL u k k * ip volume (v k) (o b) = ∑ k ∈ range a, LL u k a / LL u k k * LL u k b
    · sc k K;/-> k : ℕ;  K : k < a  ⊢ LL u k a / LL u k k * ip volume (v k) (o b) = LL u k a / LL u k k * LL u k b -/ rw [ih k K]
  have B (n):n≤no u→∀a<n,∀b<n,ip volume (v a) (v b)=if a=b then LL u a a else 0:=by
    induction n with
    --> ⊢ 0 ≤ no u → ∀ a < 0, ∀ b < 0, ip volume (v a) (v b) = if a = b then LL u a a else 0
    | zero=>simp
    | succ n ih=>
      --> ih : n ≤ no u → ∀ a < n, ∀ b < n, ip volume (v a) (v b) = if a = b then LL u a a else 0
      --> ⊢ n + 1 ≤ no u → ∀ a < n + 1, ∀ b < n + 1, ip volume (v a) (v b) = if a = b then LL u a a else 0
      intro N;have ih:=ih (by omega)
      --> N : n + 1 ≤ no u;  ih : ∀ a < n, ∀ b < n, ip volume (v a) (v b) = if a = b then LL u a a else 0
      have z (b) (B:b<n):ip volume (v n) (v b)=0:=by
        rw [R n (V b),ipc,A,sum_congr rfl fun k K=>by rw [ih k (mem_range.1 K) b B]];/-> ⊢ (LL u b n - ∑ k ∈ range n, LL u k n / LL u k k * if k = b then LL u k k else 0) = 0 -/ simp [B,(P b (by omega)).ne']
      intro a a' b b'
      --> a : ℕ;  a' : a < n + 1;  b : ℕ;  b' : b < n + 1
      obtain p|p:=Nat.lt_succ_iff_lt_or_eq.1 a' <;> obtain q|q:=Nat.lt_succ_iff_lt_or_eq.1 b'
      --> p : a < n;  q : b < n
      · exact ih a p b q
      --> p : a < n;  q : b = n
      · rw [q,ipc,z a p,if_neg p.ne]
      --> p : a = n;  q : b < n
      · rw [p,z b q,if_neg q.ne']
      --> p : a = n;  q : b = n
      · rw [p,q,R n (V n),ipc,A,sum_eq_zero fun k K=>by rw [ipc,z k (mem_range.1 K),mul_zero]];/-> ⊢ LL u n n - 0 = if n = n then LL u n n else 0 -/ simp
  have e (a):ph u a=fun x=>(√(LL u a a))⁻¹*v a x:=by ext x;simp only [ph,v,lc,mul_sum,TT];sc i I;/-> x : X;  i : ℕ;  I : i < na u  ⊢ UU u a i / √(LL u a a) * ao u i x = (√(LL u a a))⁻¹ * (UU u a i * ao u i x) -/ ring
  intro a p b q;rw [mem_range] at p q;rw [e,e,ipk,ipk',B _ le_rfl a p b q];split_ifs with h
  --> a : ℕ;  p : a < no u;  b : ℕ;  q : b < no u;  h : a = b
  --> ⊢ (√(LL u a a))⁻¹ * ((√(LL u b b))⁻¹ * LL u a a) = 1
  · subst h;/-> q : a < no u  ⊢ (√(LL u a a))⁻¹ * ((√(LL u a a))⁻¹ * LL u a a) = 1 -/ rw [←mul_assoc,←mul_inv,Real.mul_self_sqrt (P a p).le,inv_mul_cancel₀ (P a p).ne']
  --> a : ℕ;  p : a < no u;  b : ℕ;  q : b < no u;  h : ¬a = b
  --> ⊢ (√(LL u a a))⁻¹ * ((√(LL u b b))⁻¹ * 0) = 0
  · simp

end
section
variable [Fact Facts]
lemma pph {u a} (U:u<2) (A:a<no u):Par (ob u a) (ph u a) := plc fun i I=>((f18.2.2.2 u U a A).2.2 i I).imp (fun (h:ab u i=ob u a)=>h▸pao ⟨by omega,I⟩) id
lemma leh {f f'} (S:Sm volume f f'):∑a∈range M,AA a*ip volume (ph 0 a) f^2≤Q volume 0.99997 (Vg 0) La f f' := by
  have D:0<de:=sub_pos.2 f9.2.2.2.2.2.2.2.1
  let x:=fun a=>lc (range NX) (xc a) (ao (ob 0 a+2))
  let y:=fun a=>lc (range NX) (xc a) (Ha 0 (ob 0 a+2))
  let p:ℕ→ X→ℝ:=fun a=>if a<M then ph 0 a else fun _=>0
  have P (a):Gd volume (p a):=by unfold p;split_ifs;/-> h✝ : a < M  ⊢ Gd volume (ph 0 a) -/ exacts [gph _ _,⟨.const _,integrable_zero _ _ _⟩]
  have gx (a):Gd volume (x a):=glc (gao _)
  have gy (a):Gd volume (y a):=glc (gHa two_pos _)
  have o4 {a} (A:a<MC):=(f19.1 a A).1
  --> o4 : ∀ {a : ℕ}, a < MC → ob 0 a < 4
  have ok {a i} (A:a<MC) (I:i<NX):Ok (ob 0 a+2) i:=⟨by have:=o4 A;omega,(f17 _ (o4 A)).1▸I⟩
  have pa {a} (A:a<MC):Par (ob 0 a) (x a)∧Par (ob 0 a) (y a)∧Par (ob 0 a) (p a):=by
    have e:=(f17 _ (o4 A)).2
    --> e : ∀ i < NX, ab (ob 0 a + 2) i = ob 0 a
    refine ⟨plc fun i I=>.inl (by simpa only [e i I] using pao (ok A I)),plc fun i I=>.inl (plc fun s _=>.inl (by simpa only [e i I] using pOp (ok A I) 0 s)),?_⟩
    --> ⊢ Par (ob 0 a) (p a)
    unfold p;split_ifs with h;exact pph two_pos (f18.1▸h);/-> h : ¬a < M  ⊢ Par (ob 0 a) fun x => 0 -/ simp [Par]
  have E {a b} (A:a<MC) (B:b<MC):(if ob 0 a=ob 0 b then ∑i∈range NX,xc a i*KX b i else 0)=ip volume (y a) (x b)+ip volume (y a) (y b)/de-2/de*ip volume (y a) (p b):=by
    split_ifs with h
    --> h : ob 0 a = ob 0 b  ⊢ ∑ i ∈ range NX, xc a i * KX b i = …
    · rw [ipl (gHa two_pos _) (gx b),ipl (gHa two_pos _) (gy b),ipl (gHa two_pos _) (P b)];simp only [sum_div,mul_sum,←sum_add_distrib,←sum_sub_distrib,h];sc i I
      --> i : ℕ;  I : i < NX
      --> ⊢ xc a i * KX b i = xc a i * ip volume (Ha 0 (ob 0 b + 2) i) (x b) + xc a i * ip volume (Ha 0 (ob 0 b + 2) i) (y b) / de - 2 / de * (xc a i * ip volume (Ha 0 (ob 0 b + 2) i) (p b))
      have g:=gHa two_pos (ob 0 b+2) i
      --> g : Gd volume (Ha 0 (ob 0 b + 2) i)
      suffices KX b i=ip volume (Ha 0 (ob 0 b+2) i) (x b)+ip volume (Ha 0 (ob 0 b+2) i) (y b)/de-2/de*ip volume (Ha 0 (ob 0 b+2) i) (p b) by rw [this];/-> this : KX b i = ip volume (Ha 0 (ob 0 b + 2) i) (x b) + ip volume (Ha 0 (ob 0 b + 2) i) (y b) / de - 2 / de * ip volume (Ha 0 (ob 0 b + 2) i) (p b)  ⊢ xc a i * (… + … / de - 2 / de * …) = xc a i * ip volume (Ha 0 (ob 0 b + 2) i) (x b) + xc a i * ip volume (Ha 0 (ob 0 b + 2) i) (y b) / de - 2 / de * (xc a i * ip volume (Ha 0 (ob 0 b + 2) i) (p b)) -/ ring
      rw [KX];congr 1
      --> ⊢ ∑ j ∈ range NX, xc b j * KK (ob 0 b) i j = …
      · rw [ipr (gao _) g,ipr (gHa two_pos _) g,sum_div,←sum_add_distrib];sc j J;rw [KK,iH1 two_pos (ok B I) (ok B J),iH2 (ok B I) (ok B J)];/-> j : ℕ;  J : j < NX  ⊢ xc b j * (H1 0 (ob 0 b + 2) i (ob 0 b + 2) j + (H2 (ob 0 b) i j + H2 (ob 0 b) j i) / 2 / de) = xc b j * H1 0 (ob 0 b + 2) i (ob 0 b + 2) j + xc b j * ((H2 (ob 0 b) i j + H2 (ob 0 b) j i) / 2) / de -/ ring
      --> ⊢ (2 / de * if b < M then ∑ j ∈ range (na 0), TT 0 b j * HP (ob 0 b) i j else 0) = …
      congr 1;unfold p;split_ifs
      --> h✝ : b < M
      --> ⊢ ∑ j ∈ range (na 0), TT 0 b j * HP (ob 0 b) i j = ip volume (Ha 0 (ob 0 b + 2) i) (ph 0 b)
      · rw [ph,ipr (gao _) g];sc j J;/-> j : ℕ;  J : j < na 0  ⊢ TT 0 b j * HP (ob 0 b) i j = TT 0 b j * ip volume (Ha 0 (ob 0 b + 2) i) (ao 0 j) -/ rw [iH1 two_pos (ok B I) ⟨by simp,J⟩,HP]
      --> h✝ : ¬b < M  ⊢ 0 = ip volume (Ha 0 (ob 0 b + 2) i) fun x => 0
      · simp [ip]
    --> h : ¬ob 0 a = ob 0 b
    --> ⊢ 0 = ip volume (y a) (x b) + ip volume (y a) (y b) / de - 2 / de * ip volume (y a) (p b)
    · have o:=fun c g q C n=>@Par.o _ _ c _ g (pa A).2.1 q (o4 A) C n (gy a)
      --> o : ∀ (c : ℕ) (g : X → ℝ), Par c g → c < 4 → ob 0 a ≠ c → Gd volume g → ip volume (y a) g = 0
      rw [o _ _ (pa B).1 (o4 B) h (gx b),o _ _ (pa B).2.1 (o4 B) h (gy b),o _ _ (pa B).2.2 (o4 B) h (P b)];/-> ⊢ 0 = 0 + 0 / de - 2 / de * 0 -/ simp
  have pp (a b):ip volume (p a) (p b)=if a=b∧a<M then 1 else 0:=by
    by_cases A:a<M;swap;/-> A : ¬a < M -/ simp [p,A,ip]
    --> A : a < M
    by_cases B:b<M;swap;/-> B : ¬b < M -/ simp [p,B,ip,show a≠b by omega]
    --> B : b < M
    simpa [p,A,B,f18.1] using fun h=>oph two_pos a h b
  let N:=(range MC).filter (AA ·<0)
  let c:=fun a=>ip volume (p a) f
  let l:(X→ℝ)→(Σb:Fin 4,Fin (bm 1 b))→ℝ:=fun g m=>ip (mu 1) g (lf 1 m.1 m.2)
  obtain ⟨t,T,i,I⟩:=(Fintype.not_linearIndependent_iff (R:=ℝ) (v:=fun (i:Option N) m=>i.elim (l f m-∑a∈range MC,AA a*c a*l (x a) m) fun a=> -l (x a) m)).1 fun h=>by
    --> h : LinearIndependent ℝ fun i m => i.elim (l f m - ∑ a ∈ range MC, AA a * c a * l (x a) m) fun a => -l (x ↑a) m
    --> ⊢ False
    have a:=h.fintype_card_le_finrank;have b:=f19.2
    --> a : Fintype.card (Option ↥N) ≤ Module.finrank ℝ ((b : Fin 4) × Fin (bm 1 ↑b) → ℝ)
    --> b : ∑ b ∈ range 4, bm 1 b ≤ ∑ a ∈ range MC, if AA a < 0 then 1 else 0
    rw [←card_filter,sum_range] at b
    --> b : ∑ i, bm 1 ↑i ≤ #({i ∈ range MC | AA i < 0})
    simp only [Fintype.card_option,Fintype.card_coe,Module.finrank_pi,Fintype.card_sigma,Fintype.card_fin] at a;/-> a : #N + 1 ≤ ∑ x, bm 1 ↑x -/ exact absurd (a.trans b) (Nat.not_succ_le_self _)
  --> t : Option ↥N → ℝ
  --> T : (∑ i, t i • fun m => i.elim (l f m - ∑ a ∈ range MC, AA a * c a * l (x a) m) fun a => -l (x ↑a) m) = 0
  --> i : Option ↥N;  I : t i ≠ 0
  let r:=fun a=>if h:a∈N then t (some ⟨a,h⟩) else 0
  have R (F:ℕ→ℝ):∑a∈range MC,r a*F a=∑a:N,t (some a)*F a:=by
    rw [←sum_subset (s₁:=N) (filter_subset _ _) fun a _ h=>by simp [r,h],←sum_coe_sort];/-> ⊢ ∑ i, r ↑i * F ↑i = ∑ a, t (some a) * F ↑a -/ simp [r]
  let z:=fun a=>t none*(AA a*c a)+r a
  have W:Wk 0 (lc _ z x) _ (lc _ z y):=wkl two_pos (fun a=>wkl two_pos (wao two_pos (ob 0 a+2)) (range NX) (xc a)) (range MC) z
  --> W : Wk 0 (lc (range MC) z x) (fun d => lc (range MC) z fun x => lc (range NX) (xc x) fun x_1 => aod 2 (ob 0 x + 2) x_1 d) (lc (range MC) z y)
  have F:=S.mul (t none)
  --> F : Sm volume (fun x => t none * f x) fun d x => t none * f' d x
  have C:=count (F.sub W.s) fun b B m h=>by
    --> b : ℕ;  B : b < 4;  m : ℕ;  h : m < bm 1 b
    --> ⊢ (ip (mu 1) (lf 1 b m) fun x_1 => t none * f x_1 - lc (range MC) z x x_1) = 0
    have re {g} (G:Gd volume g):Gd (mu 1) g:=⟨G.b,mue 1▸G.i.restrict⟩
    rw [ipc,ips (re F.g).l2 (re W.s.g).l2 (glf _ _ _).l2,ipk,ipl (fun a=>re (gx a)) (glf _ _ _)]
    --> ⊢ t none * ip (mu 1) f (lf 1 b m) - ∑ i ∈ range MC, z i * ip (mu 1) (x i) (lf 1 b m) = 0
    have:=congrFun T ⟨⟨b,B⟩,m,h⟩
    --> this : (∑ i, t i • fun m => i.elim (l f m - ∑ a ∈ range MC, AA a * c a * l (x a) m) fun a => -l (x ↑a) m) ⟨⟨b, B⟩, ⟨m, h⟩⟩ = 0 ⟨⟨b, B⟩, ⟨m, h⟩⟩
    simp only [Finset.sum_apply,Fintype.sum_option,Pi.add_apply,Pi.smul_apply,smul_eq_mul,Option.elim,l,Pi.zero_apply,mul_neg,sum_neg_distrib] at this
    --> this : t none * (ip (mu 1) f (lf 1 b m) - ∑ x_1 ∈ range MC, AA x_1 * c x_1 * ip (mu 1) (x x_1) (lf 1 b m)) + -∑ x_1, t (some x_1) * ip (mu 1) (x ↑x_1) (lf 1 b m) = 0
    simp only [z,add_mul,sum_add_distrib,R,mul_assoc (t none),←mul_sum];/-> ⊢ t none * ip (mu 1) f (lf 1 b m) - (t none * ∑ i ∈ range MC, AA i * c i * ip (mu 1) (x i) (lf 1 b m) + ∑ a, t (some a) * ip (mu 1) (x ↑a) (lf 1 b m)) = 0 -/ linarith
  --> C : 0 ≤ Q volume 0.99997 (Vg 0) L0 (fun x_1 => t none * f x_1 - lc (range MC) z x x_1) fun d x => t none * f' d x - lc (range MC) z (fun x => lc (range NX) (xc x) fun x_1 => aod 2 (ob 0 x + 2) x_1 d) x
  have GP:Gd volume (lc (range MC) z p):=glc P
  have G:0≤∑a∈range MC,z a^2/AA a-ip volume (lc (range MC) z y) (lc (range MC) z x)-(ip volume (lc (range MC) z p) (lc (range MC) z p)-2*ip volume (lc (range MC) z y) (lc (range MC) z p)+ip volume (lc (range MC) z y) (lc (range MC) z y))/de:=by
    refine (f20 z).trans_eq ?_
    --> ⊢ ∑ i ∈ range MC, ∑ j ∈ range MC, z i * (fun a b => dl a b (1 / AA a - if a < M then 1 / de else 0) - if ob 0 a = ob 0 b then ∑ i ∈ range NX, xc a i * KX b i else 0) i j * z j = …
    rw [ipll gy gx,ipll P P,ipll gy P,ipll gy gy,show ∑a∈range MC,z a^2/AA a=∑a∈range MC,∑b∈range MC,if a=b then z a^2/AA a else 0 from sum_congr rfl fun a A=>by rw [sum_ite_eq,if_pos A]]
    --> ⊢ … = (∑ a ∈ range MC, ∑ b ∈ range MC, if a = b then z a ^ 2 / AA a else 0) - ∑ i ∈ range MC, ∑ j ∈ range MC, z i * ip volume (y i) (x j) * z j - (∑ i ∈ range MC, ∑ j ∈ range MC, z i * ip volume (p i) (p j) * z j - 2 * ∑ i ∈ range MC, ∑ j ∈ range MC, z i * ip volume (y i) (p j) * z j + ∑ i ∈ range MC, ∑ j ∈ range MC, z i * ip volume (y i) (y j) * z j) / de
    simp only [mul_sum _ _ (2:ℝ),←sum_sub_distrib,←sum_add_distrib,sum_div];sc a A;sc b B;rw [E A B,pp,dl]
    --> a : ℕ;  A : a < MC;  b : ℕ;  B : b < MC
    --> ⊢ z a * ((if a = b then 1 / AA a - if a < M then 1 / de else 0 else 0) - (ip volume (y a) (x b) + ip volume (y a) (y b) / de - 2 / de * ip volume (y a) (p b))) * z b = (if a = b then z a ^ 2 / AA a else 0) - z a * ip volume (y a) (x b) * z b - ((z a * if a = b ∧ a < M then 1 else 0) * z b - 2 * (z a * ip volume (y a) (p b) * z b) + z a * ip volume (y a) (y b) * z b) / de
    by_cases h:a=b
    --> h : a = b
    · subst h;/-> B : a < MC  ⊢ z a * ((if a = a then … else 0) - (ip volume (y a) (x a) + ip volume (y a) (y a) / de - 2 / de * ip volume (y a) (p a))) * z a = (if a = a then z a ^ 2 / AA a else 0) - z a * ip volume (y a) (x a) * z a - ((z a * if a = a ∧ a < M then 1 else 0) * z a - 2 * (z a * ip volume (y a) (p a) * z a) + z a * ip volume (y a) (y a) * z a) / de -/ by_cases h:a<M <;> simp [h] <;> ring
    --> h : ¬a = b
    · simp [h];/-> ⊢ z a * (2 / de * ip volume (y a) (p b) - (ip volume (y a) (x b) + ip volume (y a) (y b) / de)) * z b = -(z a * ip volume (y a) (x b) * z b) - (-(2 * (z a * ip volume (y a) (p b) * z b)) + z a * ip volume (y a) (y b) * z b) / de -/ ring
  have am:=ipam F.g (GP.sub W.g) D
  --> am : (2 * ip volume (fun x => lc (range MC) z p x - lc (range MC) z y x) fun x => t none * f x) ≤ (de * ip volume (fun x => t none * f x) fun x => t none * f x) + (ip volume (fun x => lc (range MC) z p x - lc (range MC) z y x) fun x => lc (range MC) z p x - lc (range MC) z y x) / de
  rw [ipss GP W.g,ips GP.l2 W.g.l2 F.g.l2,W.e F] at am
  rw [W.e W.s] at G
  --> G : 0 ≤ ∑ a ∈ range MC, z a ^ 2 / AA a - (((th 0 * kin volume (fun d => lc (range MC) z fun x => lc (range NX) (xc x) fun x_1 => aod 2 (ob 0 x + 2) x_1 d) fun d => lc (range MC) z fun x => lc (range NX) (xc x) fun x_1 => aod 2 (ob 0 x + 2) x_1 d) - ip volume (lc (range MC) z x) fun x_1 => Vg 0 x_1 * lc (range MC) z x x_1) + co 0 0 * ip volume (lc (range MC) z x) (lc (range MC) z x)) - …
  have Z:∑a∈range MC,z a^2/AA a=2*t none*ip volume (lc (range MC) z p) f-t none^2*∑a∈range M,AA a*ip volume (ph 0 a) f^2+∑a:N,t (some a)*(t (some a)/AA a):=by
    have:∑a:N,t (some a)*(t (some a)/AA a)=∑a∈range MC,r a*(r a/AA a):=by rw [R];/-> ⊢ ∑ a, t (some a) * (t (some a) / AA ↑a) = ∑ a, t (some a) * (r ↑a / AA ↑a) -/ simp [r]
    rw [this,ipl P S.g,←scut f18.2.1];simp only [mul_sum,←sum_sub_distrib,←sum_add_distrib];sc a A
    --> a : ℕ;  A : a < MC
    --> ⊢ z a ^ 2 / AA a = (2 * t none * (z a * ip volume (p a) f) - t none ^ 2 * if a < M then AA a * ip volume (ph 0 a) f ^ 2 else 0) + r a * (r a / AA a)
    have:(if a<M then AA a*ip volume (ph 0 a) f^2 else 0)=AA a*c a^2:=by simp only [c,p];/-> ⊢ … = AA a * ip volume (if a < M then ph 0 a else fun x => 0) f ^ 2 -/ split_ifs <;> simp [ip]
    rw [this];have:=(f19.1 a A).2;simp only [z,c];field_simp;/-> this : AA a ≠ 0  ⊢ (t none * AA a * ip volume (p a) f + r a) ^ 2 = t none * AA a * ip volume (p a) f * ((t none * AA a * ip volume (p a) f + r a) * 2 - t none * AA a * ip volume (p a) f) + r a ^ 2 -/ ring
  have K:0≤t none^2*(Q volume 0.99997 (Vg 0) La f f'-∑a∈range M,AA a*ip volume (ph 0 a) f^2)+∑a:N,t (some a)*(t (some a)/AA a):=by
    rw [Q,ipww (bVg (by simp)) F.g W.s.g,ipss F.g W.s.g] at C
    simp only [kin,fun d=>ipss (F.h d) (W.s.h d)] at C
    rw [←ipw (Vg 0)] at am G
    --> G : 0 ≤ ∑ a ∈ range MC, z a ^ 2 / AA a - (… - ip volume (fun x_1 => Vg 0 x_1 * lc (range MC) z x x_1) (lc (range MC) z x) + …) - …
    simp only [Q,kin,Fin.sum_univ_three,mul_left_comm (Vg 0 _) (t none),ipk,ipk',th,co,if_true] at C am G ⊢
    --> ⊢ 0 ≤ t none ^ 2 * (0.99997 * ((ip volume (f' 0) (f' 0) + ip volume (f' 1) (f' 1) + ip volume (f' 2) (f' 2)) / 2) - ip volume (fun x => Vg 0 x * f x) f - La * ip volume f f - …) + …
    unfold de at am G;linear_combination C+am+G+Z
  have n (a:N):AA a<0:=(mem_filter.1 a.2).2
  have n0 (a:N) (_:a∈univ):t (some a)*(t (some a)/AA a)≤0:=by rw [←mul_div_assoc];/-> ⊢ t (some a) * t (some a) / AA ↑a ≤ 0 -/ exact div_nonpos_of_nonneg_of_nonpos (mul_self_nonneg _) (n a).le
  by_cases h:t none=0
  --> h : t none = 0
  · obtain _|a:=i;/-> I : t none ≠ 0 -/ exact (I h).elim
    --> a : ↥N;  I : t (some a) ≠ 0
    have:=sum_neg' n0 ⟨a,mem_univ _,by rw [←mul_div_assoc];/-> ⊢ t (some a) * t (some a) / AA ↑a < 0 -/ exact div_neg_of_pos_of_neg (mul_self_pos.2 I) (n a)⟩
    --> this : ∑ i, t (some i) * (t (some i) / AA ↑i) < 0
    rw [h] at K;/-> K : 0 ≤ 0 ^ 2 * … + … -/ linarith
  --> h : ¬t none = 0
  · exact sub_nonneg.1 (nonneg_of_mul_nonneg_right (a:=t none^2) (by linarith [sum_nonpos n0]) (by positivity))

end
section
variable [Fact Facts]
lemma ig1 {p:ℝ} (P:0<p) (q r:ℝ):∫t,Real.exp (-p*t^2+2*q*t+r)=√(Real.pi/p)*Real.exp (q^2/p+r) := by
  rw [←integral_add_right_eq_self _ (q/p),←integral_gaussian,←integral_mul_const]
  --> ⊢ ∫ (x : ℝ), Real.exp (-p * (x + q / p) ^ 2 + 2 * q * (x + q / p) + r) ∂volume = ∫ (a : ℝ), Real.exp (-p * a ^ 2) * Real.exp (q ^ 2 / p + r)
  congr 1;ext t;rw [←Real.exp_add];congr 1;field_simp;/-> t : ℝ  ⊢ (p * t + q) * (-(p * t + q) + q * 2) + p * r = -(p ^ 2 * t ^ 2) + (q ^ 2 + p * r) -/ ring
def kk (t:ℝ) (z:ℝ×ℝ) := Real.exp (-t*(z.1-z.2)^2)
lemma bkk {t} (h:0≤t):Bd (kk t) := by
  unfold kk;/-> ⊢ Bd fun z => Real.exp (-t * (z.1 - z.2) ^ 2) -/ simpa using (bex h 0).cmp (m:=fun z:ℝ×ℝ=>z.1-z.2) (by fun_prop)
def I2 (t:ℝ) (f g h k:ℝ→ℝ) := ∫z:ℝ×ℝ,kk t z*(f z.1*g z.1*(h z.2*k z.2))
lemma i2i {t} (T:0≤t) {f g h k:ℝ→ℝ} (a:Gd volume f) (b:Gd volume g) (c:Gd volume h) (d:Gd volume k):Integrable fun z:ℝ×ℝ=>kk t z*(f z.1*g z.1*(h z.2*k z.2)) := (Gd.mul (bkk T) (gtp (Gd.mul a.b b) (Gd.mul c.b d))).i
lemma i2a (t f g h k):I2 t f g h k=I2 t g f h k := by unfold I2;congr 1;ext z;/-> z : ℝ × ℝ  ⊢ kk t z * (f z.1 * g z.1 * (h z.2 * k z.2)) = kk t z * (g z.1 * f z.1 * (h z.2 * k z.2)) -/ ring
lemma i2b (t f g h k):I2 t f g h k=I2 t f g k h := by unfold I2;congr 1;ext z;/-> z : ℝ × ℝ  ⊢ kk t z * (f z.1 * g z.1 * (h z.2 * k z.2)) = kk t z * (f z.1 * g z.1 * (k z.2 * h z.2)) -/ ring
lemma i2c (t f g h k):I2 t f g h k=I2 t h k f g := by
  unfold I2;rw [Measure.volume_eq_prod,←integral_prod_swap];congr 1;ext z;simp only [kk,Prod.swap];rw [sub_sq_comm];/-> z : ℝ × ℝ  ⊢ Real.exp (-t * (z.1 - z.2) ^ 2) * (f z.2 * g z.2 * (h z.1 * k z.1)) = Real.exp (-t * (z.1 - z.2) ^ 2) * (h z.1 * k z.1 * (f z.2 * g z.2)) -/ ring
lemma i2e {t} (T:0≤t) (d i j k l):I2 t (gp 0 d i) (gp 0 d j) (gp 0 d k) (gp 0 d l)=ee t (al d i) (pc d i) (al d j) (pc d j) (al d k) (pc d k) (al d l) (pc d l) := by
  refine (integral_prod _ (i2i T (ggp ..) (ggp ..) (ggp ..) (ggp ..))).trans ?_
  --> ⊢ ∫ (x : ℝ) (y : ℝ), kk t (x, y) * (gp 0 d i (x, y).1 * gp 0 d j (x, y).1 * (gp 0 d k (x, y).2 * gp 0 d l (x, y).2)) = …
  have A:=al0 d i;have B:=al0 d j;have C:=al0 d k;have E:=al0 d l
  --> A : 0 < al d i;  B : 0 < al d j;  C : 0 < al d k;  E : 0 < al d l
  unfold gp
  --> ⊢ ∫ (x : ℝ) (y : ℝ), kk t (x, y) * (ga 0 (al d i) (pc d i) (x, y).1 * ga 0 (al d j) (pc d j) (x, y).1 * (ga 0 (al d k) (pc d k) (x, y).2 * ga 0 (al d l) (pc d l) (x, y).2)) = …
  generalize al d i=a,al d j=b,al d k=c,al d l=e,pc d i=x,pc d j=y,pc d k=z,pc d l=w at *
  --> a b c e x y z w : ℝ;  A : 0 < a;  B : 0 < b;  C : 0 < c;  E : 0 < e
  --> ⊢ ∫ (x_1 : ℝ) (y_1 : ℝ), kk t (x_1, y_1) * (ga 0 a x (x_1, y_1).1 * ga 0 b y (x_1, y_1).1 * (ga 0 c z (x_1, y_1).2 * ga 0 e w (x_1, y_1).2)) = ee t a x b y c z e w
  unfold ee;extract_lets D m n
  --> D m n : ℝ
  --> ⊢ … = Real.pi / √D * Real.exp (((c + e + t) * m ^ 2 + 2 * t * m * n + (a + b + t) * n ^ 2) / D - (a * x ^ 2 + b * y ^ 2 + c * z ^ 2 + e * w ^ 2))
  have D0:0<D:=by positivity
  have P:0<c+e+t:=by positivity
  let R:=a*x^2+b*y^2+c*z^2+e*w^2
  trans ∫r,∫s,Real.exp (-(c+e+t)*s^2+2*(n+t*r)*s+(-(a+b+t)*r^2+2*m*r-R))
  --> ⊢ … = ∫ (r : ℝ) (s : ℝ), Real.exp (-(c + e + t) * s ^ 2 + 2 * (n + t * r) * s + (-(a + b + t) * r ^ 2 + 2 * m * r - R))
  · congr 1;ext r;congr 1;ext s;simp [kk,ga,←Real.exp_add,m,n,R];/-> r s : ℝ  ⊢ -(t * (r - s) ^ 2) + (-(a * (r - x) ^ 2) + -(b * (r - y) ^ 2) + (-(c * (s - z) ^ 2) + -(e * (s - w) ^ 2))) = (-t + (-e + -c)) * s ^ 2 + 2 * (c * z + e * w + t * r) * s + ((-t + (-b + -a)) * r ^ 2 + 2 * (a * x + b * y) * r - (a * x ^ 2 + b * y ^ 2 + c * z ^ 2 + e * w ^ 2)) -/ ring
  --> ⊢ ∫ (r : ℝ) (s : ℝ), Real.exp (-(c + e + t) * s ^ 2 + 2 * (n + t * r) * s + (-(a + b + t) * r ^ 2 + 2 * m * r - R)) = …
  simp only [ig1 P]
  --> ⊢ ∫ (r : ℝ), √(Real.pi / (c + e + t)) * Real.exp ((n + t * r) ^ 2 / (c + e + t) + …) = …
  trans ∫r,√(Real.pi/(c+e+t))*Real.exp (-(D/(c+e+t))*r^2+2*(m+n*t/(c+e+t))*r+(n^2/(c+e+t)-R))
  --> ⊢ … = ∫ (r : ℝ), √(Real.pi / (c + e + t)) * Real.exp (-(D / (c + e + t)) * r ^ 2 + 2 * (m + n * t / (c + e + t)) * r + (n ^ 2 / (c + e + t) - R))
  · congr 1;ext r;congr 2;simp only [D];field_simp;/-> r : ℝ  ⊢ (n + t * r) ^ 2 + (c + e + t) * (r * (-(r * (a + b + t)) + 2 * m) - R) = r * (-(r * ((c + e) * (a + b) + t * (a + b + c + e))) + 2 * ((c + e + t) * m + n * t)) + (n ^ 2 - (c + e + t) * R) -/ ring
  --> ⊢ ∫ (r : ℝ), √(Real.pi / (c + e + t)) * Real.exp (-(D / (c + e + t)) * r ^ 2 + 2 * (m + n * t / (c + e + t)) * r + (n ^ 2 / (c + e + t) - R)) = …
  rw [integral_const_mul,ig1 (by positivity),←mul_assoc,←Real.sqrt_mul (by positivity)]
  --> ⊢ √(Real.pi / (c + e + t) * (Real.pi / (D / (c + e + t)))) * Real.exp ((m + n * t / (c + e + t)) ^ 2 / (D / (c + e + t)) + (n ^ 2 / (c + e + t) - R)) = …
  congr 1
  --> ⊢ √(Real.pi / (c + e + t) * (Real.pi / (D / (c + e + t)))) = Real.pi / √D
  · rw [show Real.pi/(c+e+t)*(Real.pi/(D/(c+e+t)))=Real.pi^2/D by field_simp,Real.sqrt_div (sq_nonneg _),Real.sqrt_sq Real.pi_pos.le]
  --> ⊢ Real.exp ((m + n * t / (c + e + t)) ^ 2 / (D / (c + e + t)) + (n ^ 2 / (c + e + t) - R)) = Real.exp (((c + e + t) * m ^ 2 + 2 * t * m * n + (a + b + t) * n ^ 2) / D - (a * x ^ 2 + b * y ^ 2 + c * z ^ 2 + e * w ^ 2))
  · congr 1;change _=_-R;clear_value m n R;field_simp;simp only [D];/-> ⊢ (m * (c + e + t) + n * t) ^ 2 + ((a + b) * (c + e) + t * (a + b + c + e)) * (n ^ 2 - (c + e + t) * R) = (c + e + t) * (m * (m * (c + e + t) + n * t * 2) + n ^ 2 * (a + b + t) - ((a + b) * (c + e) + t * (a + b + c + e)) * R) -/ ring
lemma i2l {t} (T:0≤t) {g h k:ℝ→ℝ} (b:Gd volume g) (c:Gd volume h) (e:Gd volume k) (d i):I2 t (fF 0 d i) g h k=∑n∈range (fn d i),fc d i n*I2 t (gp 0 d (fk d i n)) g h k := by
  simp only [I2,←integral_const_mul]
  --> ⊢ ∫ (z : ℝ × ℝ), kk t z * (fF 0 d i z.1 * g z.1 * (h z.2 * k z.2)) = ∑ n ∈ range (fn d i), ∫ (a : ℝ × ℝ), fc d i n * (kk t a * (gp 0 d (fk d i n) a.1 * g a.1 * (h a.2 * k a.2)))
  rw [←integral_finset_sum _ fun n _=>(i2i T (ggp ..) b c e).const_mul _]
  --> ⊢ … = ∫ (a : ℝ × ℝ), ∑ i_1 ∈ range (fn d i), fc d i i_1 * (kk t a * (gp 0 d (fk d i i_1) a.1 * g a.1 * (h a.2 * k a.2)))
  congr 1;ext z;simp only [fF,lc,sum_mul,mul_sum];sc n N;/-> z : ℝ × ℝ;  n : ℕ;  N : n < fn d i  ⊢ kk t z * (fc d i n * gp 0 d (fk d i n) z.1 * g z.1 * (h z.2 * k z.2)) = fc d i n * (kk t z * (gp 0 d (fk d i n) z.1 * g z.1 * (h z.2 * k z.2))) -/ ring
lemma sxe {i j} (I:i<300) (J:j<300):ts (sx i j)=i∧tu (sx i j)=j∨ts (sx i j)=j∧tu (sx i j)=i := by
  unfold sx;split_ifs
  --> h✝ : j ≤ i  ⊢ ts (tr i j) = i ∧ tu (tr i j) = j ∨ ts (tr i j) = j ∧ tu (tr i j) = i
  exacts [.inl (f15 i I j (by omega)),.inr (f15 j J i (by omega))]
lemma iE4 {u d t} (D:d<3) (T:0≤kt (u+2) t):let V:=fun i=>e0 u d≤ i∧i<NF;∀i j k l,V i→ V j→ V k→ V l→ E4 u d (sx (i-e0 u d) (j-e0 u d)) (sx (k-e0 u d) (l-e0 u d)) t=I2 (kt (u+2) t) (fF 0 d i) (fF 0 d j) (fF 0 d k) (fF 0 d l) := by
  intro V
  --> V : ℕ → Prop
  --> ⊢ ∀ (i j k l : ℕ), V i → V j → V k → V l → E4 u d (sx (i - e0 u d) (j - e0 u d)) (sx (k - e0 u d) (l - e0 u d)) t = I2 (kt (u + 2) t) (fF 0 d i) (fF 0 d j) (fF 0 d k) (fF 0 d l)
  let P:=fun k=>k<300∧al d k=pa d k
  have p {i k} (I:i<NF) (K:k<fn d i):P (fk d i k):=⟨f23.2.2 d D i I k K,ale D I K⟩
  have h2 (q k l) (A:e0 u d+ts q<NF) (B:e0 u d+tu q<NF) (K:P k) (L:P l):E2 u d q (sx k l) t=I2 (kt (u+2) t) (gp 0 d k) (gp 0 d l) (fF 0 d (e0 u d+tu q)) (fF 0 d (e0 u d+ts q)):=by
    rw [E2_,E2r,i2c,i2l T (gfF ..) (ggp ..) (ggp ..)];sc a a'
    --> a : ℕ;  a' : a < fn d (e0 u d + tu q)
    --> ⊢ fc d (e0 u d + tu q) a * E1 u d (ts q) (fk d (e0 u d + tu q) a) (sx k l) t = fc d (e0 u d + tu q) a * I2 (kt (u + 2) t) (gp 0 d (fk d (e0 u d + tu q) a)) (fF 0 d (e0 u d + ts q)) (gp 0 d k) (gp 0 d l)
    rw [E1_,E1r,i2a,i2l T (ggp ..) (ggp ..) (ggp ..)];congr 1;sc b b'
    --> b : ℕ;  b' : b < fn d (e0 u d + ts q)
    --> ⊢ fc d (e0 u d + ts q) b * E0 u d (fk d (e0 u d + ts q) b) (fk d (e0 u d + tu q) a) (sx k l) t = fc d (e0 u d + ts q) b * I2 (kt (u + 2) t) (gp 0 d (fk d (e0 u d + ts q) b)) (gp 0 d (fk d (e0 u d + tu q) a)) (gp 0 d k) (gp 0 d l)
    rw [E0_,E0r]
    --> ⊢ fc d (e0 u d + ts q) b * ee (kt (u + 2) t) (pa d (fk d (e0 u d + ts q) b)) (pc d (fk d (e0 u d + ts q) b)) (pa d (fk d (e0 u d + tu q) a)) (pc d (fk d (e0 u d + tu q) a)) (pa d (ts (sx k l))) (pc d (ts (sx k l))) (pa d (tu (sx k l))) (pc d (tu (sx k l))) = …
    rcases sxe K.1 L.1 with h|h
    --> h : ts (sx k l) = k ∧ tu (sx k l) = l
    · rw [h.1,h.2,i2e T,K.2,L.2,(p A b').2,(p B a').2]
    --> h : ts (sx k l) = l ∧ tu (sx k l) = k
    · rw [h.1,h.2,i2b,i2e T,K.2,L.2,(p A b').2,(p B a').2]
  have h4 (q r) (A:e0 u d+ts q<NF) (B:e0 u d+tu q<NF) (K:e0 u d+ts r<NF) (L:e0 u d+tu r<NF):E4 u d q r t=I2 (kt (u+2) t) (fF 0 d (e0 u d+tu q)) (fF 0 d (e0 u d+ts q)) (fF 0 d (e0 u d+tu r)) (fF 0 d (e0 u d+ts r)):=by
    rw [E4_,E4r,i2c,i2l T (gfF ..) (gfF ..) (gfF ..)];sc a a'
    --> a : ℕ;  a' : a < fn d (e0 u d + tu r)
    --> ⊢ fc d (e0 u d + tu r) a * E3 u d q (ts r) (fk d (e0 u d + tu r) a) t = fc d (e0 u d + tu r) a * I2 (kt (u + 2) t) (gp 0 d (fk d (e0 u d + tu r) a)) (fF 0 d (e0 u d + ts r)) (fF 0 d (e0 u d + tu q)) (fF 0 d (e0 u d + ts q))
    rw [E3_,E3r,i2a,i2l T (ggp ..) (gfF ..) (gfF ..)];congr 1;sc b b'
    --> b : ℕ;  b' : b < fn d (e0 u d + ts r)
    --> ⊢ fc d (e0 u d + ts r) b * E2 u d q (sx (fk d (e0 u d + ts r) b) (fk d (e0 u d + tu r) a)) t = fc d (e0 u d + ts r) b * I2 (kt (u + 2) t) (gp 0 d (fk d (e0 u d + ts r) b)) (gp 0 d (fk d (e0 u d + tu r) a)) (fF 0 d (e0 u d + tu q)) (fF 0 d (e0 u d + ts q))
    rw [h2 _ _ _ A B (p K b') (p L a')]
  rintro i j k l ⟨a,_⟩ ⟨b,_⟩ ⟨c,_⟩ ⟨e,_⟩
  --> i j k l : ℕ;  a : e0 u d ≤ i;  right✝³ : i < NF;  b : e0 u d ≤ j;  right✝² : j < NF;  c : e0 u d ≤ k
  --> right✝¹ : k < NF;  e : e0 u d ≤ l;  right✝ : l < NF
  have:=f23.2.1
  --> this : NF ≤ 300
  rcases sxe (i:=i-e0 u d) (j:=j-e0 u d) (by omega) (by omega) with h|h <;> rcases sxe (i:=k-e0 u d) (j:=l-e0 u d) (by omega) (by omega) with g|g
  --> h : ts (sx (i - e0 u d) (j - e0 u d)) = i - e0 u d ∧ tu (sx (i - e0 u d) (j - e0 u d)) = j - e0 u d
  --> g : ts (sx (k - e0 u d) (l - e0 u d)) = k - e0 u d ∧ tu (sx (k - e0 u d) (l - e0 u d)) = l - e0 u d
  all_goals
    rw [h4 _ _ (by omega) (by omega) (by omega) (by omega)]
    simp only [h,g,Nat.add_sub_cancel',a,b,c,e] <;> (unfold I2;congr 1;ext z;ring)
def KW (u:ℕ) (z:X×X) := Numerics.ker (u+2) (ds z.1 z.2)
lemma bKW {u} (U:u<2):Bd (KW u) := (bker (by omega)).cmp (by fun_prop)
def BW (u:ℕ) (f g:X×X→ℝ) := ip volume (fun z=>KW u z*f z) g
lemma BWc (u f g):BW u f g=BW u g f := by rw [BW,ipw,ipc];/-> ⊢ ip volume (fun x => KW u x * g x) f = BW u g f -/ rfl
lemma iER {u i j k l} (U:u<2) (I:i<na u) (J:j<na u) (K:k<na u) (L:l<na u):BW u (tp (ao u i) (ao u j)) (tp (ao u k) (ao u l))=ER u i j k l := by
  have T (t) (h:t∈range (nk (u+2))):0≤kt (u+2) t:=((f2 (u+2) (by omega)).2.2 t (mem_range.1 h)).1
  let F:=fun t (d:Fin 3) (z:ℝ×ℝ)=>kk (kt (u+2) t) z*(fF 0 d (ai u i d) z.1*fF 0 d (ai u k d) z.1*(fF 0 d (ai u j d) z.2*fF 0 d (ai u l d) z.2))
  trans ∫z:Fin 3→ℝ×ℝ,∑t∈range (nk (u+2)),kw (u+2) t*∏d,F t d (z d)
  --> ⊢ … = ∫ (z : Fin 3 → ℝ × ℝ), ∑ t ∈ range (nk (u + 2)), kw (u + 2) t * ∏ d, F t d (z d)
  · rw [BW,ip,←(volume_measurePreserving_arrowProdEquivProdArrow ℝ ℝ (Fin 3)).integral_comp']
    --> ⊢ ∫ (x : Fin 3 → ℝ × ℝ), KW u ((MeasurableEquiv.arrowProdEquivProdArrow ℝ ℝ (Fin 3)) x) * tp (ao u i) (ao u j) ((MeasurableEquiv.arrowProdEquivProdArrow ℝ ℝ (Fin 3)) x) * tp (ao u k) (ao u l) ((MeasurableEquiv.arrowProdEquivProdArrow ℝ ℝ (Fin 3)) x) ∂volume = …
    congr 1;ext z
    --> z : Fin 3 → ℝ × ℝ  ⊢ KW u (… z) * tp (ao u i) (ao u j) (… z) * tp (ao u k) (ao u l) (… z) = …
    rw [show MeasurableEquiv.arrowProdEquivProdArrow ℝ ℝ (Fin 3) z=(fun d=>(z d).1,fun d=>(z d).2) from rfl]
    --> ⊢ KW u (fun d => (z d).1, fun d => (z d).2) * tp (ao u i) (ao u j) (fun d => (z d).1, fun d => (z d).2) * tp (ao u k) (ao u l) (fun d => (z d).1, fun d => (z d).2) = …
    simp only [KW,Numerics.ker,sum_mul];sc t h
    --> t : ℕ;  h : t < nk (u + 2)
    --> ⊢ kw (u + 2) t * Real.exp (-kt (u + 2) t * (ds (fun d => (z d).1) fun d => (z d).2) ^ 2) * … * … = kw (u + 2) t * ∏ d, F t d (z d)
    simp only [ds2,d2,F,kk,tp,ao,pr,Fin.sum_univ_three,Fin.prod_univ_three,mul_add,Real.exp_add];ring
  --> ⊢ ∫ (z : Fin 3 → ℝ × ℝ), ∑ t ∈ range (nk (u + 2)), kw (u + 2) t * ∏ d, F t d (z d) = ER u i j k l
  rw [integral_finset_sum]
  swap
  --> ⊢ ∀ i ∈ range (nk (u + 2)), Integrable (fun z => kw (u + 2) i * ∏ d, F i d (z d)) volume
  · exact fun t h=>(Integrable.fintype_prod (f:=F t) fun d=>i2i (T t h) (gfF ..) (gfF ..) (gfF ..) (gfF ..)).const_mul _
  --> ⊢ ∑ i ∈ range (nk (u + 2)), ∫ (a : Fin 3 → ℝ × ℝ), kw (u + 2) i * ∏ d, F i d (a d) = ER u i j k l
  refine sum_congr rfl fun t h=>?_
  --> t : ℕ;  h : t ∈ range (nk (u + 2))
  --> ⊢ ∫ (a : Fin 3 → ℝ × ℝ), kw (u + 2) t * ∏ d, F t d (a d) = kw (u + 2) t * (E4 u 0 (ex u 0 i k) (ex u 0 j l) t * E4 u 1 (ex u 1 i k) (ex u 1 j l) t * E4 u 2 (ex u 2 i k) (ex u 2 j l) t)
  have e (d:Fin 3):∫z,F t d z=E4 u d (ex u d i k) (ex u d j l) t:=by
    have v {i} (I:i<na u):=And.intro (f23.1 u U i I d d.2) (Ok.n ⟨by omega,I⟩ d)
    --> v : ∀ {i : ℕ}, i < na u → e0 u ↑d ≤ ai u i ↑d ∧ ai u i ↑d < NF
    rw [ex_,ex_];/-> ⊢ ∫ (z : ℝ × ℝ), F t d z = E4 u (↑d) (exr u (↑d) i k) (exr u (↑d) j l) t -/ exact (iE4 d.2 (T t h) _ _ _ _ (v I) (v K) (v J) (v L)).symm
  rw [integral_const_mul,integral_fintype_prod_volume_eq_prod,Fin.prod_univ_three,e,e,e];/-> ⊢ kw (u + 2) t * (E4 u (↑0) (ex u (↑0) i k) (ex u (↑0) j l) t * E4 u (↑1) (ex u (↑1) i k) (ex u (↑1) j l) t * E4 u (↑2) (ex u (↑2) i k) (ex u (↑2) j l) t) = … -/ rfl
def wd (f g:X→ℝ) (z:X×X) := tp f g z-tp g f z
@[fun_prop] lemma gt2 {f g:X→ℝ} (a:Gd volume f) (b:Gd volume g):Gd volume (tp f g) := gtp a b
lemma gwd {f g:X→ℝ} (a:Gd volume f) (b:Gd volume g):Gd volume (wd f g) := (gtp a b).sub (gtp b a)
lemma BWw {u} (U:u<2) {f g h k:X→ℝ} (a:Gd volume f) (b:Gd volume g) (c:Gd volume h) (d:Gd volume k):BW u (wd f g) (wd h k)=2*(BW u (tp f g) (tp h k)-BW u (tp f g) (tp k h)) := by
  have s (f g h k):BW u (tp f g) (tp h k)=BW u (tp g f) (tp k h):=by
    unfold BW ip;rw [Measure.volume_eq_prod,←integral_prod_swap];congr 1;ext z
    --> z : X × X
    --> ⊢ (fun z => KW u z * tp f g z) z.swap * tp h k z.swap = (fun z => KW u z * tp g f z) z * tp k h z
    simp only [KW,tp,Prod.swap,ds,d2,sub_sq_comm (z.2 _)];/-> ⊢ Numerics.ker (u + 2) √(∑ x, (z.1 x - z.2 x) ^ 2) * (f z.2 * g z.1) * (h z.2 * k z.1) = Numerics.ker (u + 2) √(∑ d, (z.1 d - z.2 d) ^ 2) * (g z.1 * f z.2) * (k z.1 * h z.2) -/ ring
  have l {f g F} (a:Gd volume f) (b:Gd volume g) (c:Gd volume F):BW u (wd f g) F=BW u F (tp f g)-BW u F (tp g f):=by
    rw [BWc u F,BWc u F];unfold BW;rw [ipw,ipw,ipw];/-> ⊢ (ip volume (wd f g) fun x => KW u x * F x) = (ip volume (tp f g) fun x => KW u x * F x) - ip volume (tp g f) fun x => KW u x * F x -/ exact ips (gt2 a b).l2 (gt2 b a).l2 (Gd.mul (bKW U) c).l2
  rw [l a b (gwd c d),l c d (gt2 a b),l c d (gt2 b a),s g f,s g f];/-> ⊢ BW u (tp f g) (tp h k) - BW u (tp f g) (tp k h) - (BW u (tp f g) (tp k h) - BW u (tp f g) (tp h k)) = … -/ ring
lemma xo4 (a b):xo a b<4 := by unfold xo;omega
lemma xoc (a b):xo a b=xo b a := by unfold xo;/-> ⊢ (a + b) % 2 + 2 * ((a / 2 + b / 2) % 2) = (b + a) % 2 + 2 * ((b / 2 + a / 2) % 2) -/ omega
lemma lb4 (u a b):lb u a b<4 := by unfold lb;/-> ⊢ (if u < 2 then xo (ab u a) (ab u b) else xo (ob (u - 2) a) (ob (u - 2) b)) < 4 -/ split_ifs <;> apply xo4
lemma lbc (u a b):lb u a b=lb u b a := by unfold lb;/-> ⊢ (if u < 2 then xo (ab u a) (ab u b) else xo (ob (u - 2) a) (ob (u - 2) b)) = if u < 2 then xo (ab u b) (ab u a) else xo (ob (u - 2) b) (ob (u - 2) a) -/ split_ifs <;> apply xoc
lemma lb2 (u a b):lb (u+2) a b=xo (ob u a) (ob u b) := by simp [lb]
lemma ln2 (u):ln (u+2)=no u := by simp [ln]
lemma sq2 (n) (f:ℕ→ℕ→ℝ):∑a∈range n,∑b∈range n,f a b=∑a∈range n,∑b∈range a,(f a b+f b a)+∑a∈range n,f a a := by
  induction n with
  --> ⊢ ∑ a ∈ range 0, ∑ b ∈ range 0, f a b = ∑ a ∈ range 0, ∑ b ∈ range a, (f a b + f b a) + ∑ a ∈ range 0, f a a
  | zero=>simp
  --> h : ∑ a ∈ range n, ∑ b ∈ range n, f a b = ∑ a ∈ range n, ∑ b ∈ range a, (f a b + f b a) + ∑ a ∈ range n, f a a
  --> ⊢ ∑ a ∈ range (n + 1), ∑ b ∈ range (n + 1), f a b = ∑ a ∈ range (n + 1), ∑ b ∈ range a, (f a b + f b a) + ∑ a ∈ range (n + 1), f a a
  | succ n h=>simp only [sum_range_succ,sum_add_distrib] at *;/-> h : ∑ a ∈ range n, ∑ b ∈ range n, f a b = ∑ x ∈ range n, ∑ x_1 ∈ range x, f x x_1 + ∑ x ∈ range n, ∑ x_1 ∈ range x, f x_1 x + ∑ a ∈ range n, f a a  ⊢ ∑ x ∈ range n, ∑ b ∈ range n, f x b + ∑ b ∈ range n, f n b + (∑ x ∈ range n, f x n + f n n) = ∑ x ∈ range n, ∑ x_1 ∈ range x, f x x_1 + ∑ b ∈ range n, f n b + (∑ x ∈ range n, ∑ x_1 ∈ range x, f x_1 x + ∑ x ∈ range n, f x n) + (∑ a ∈ range n, f a a + f n n) -/ linarith
lemma psum {u B} (U:u<4) (b:B<4) (f:ℕ→ℕ→ℝ):∑p∈range (pn u B),f (pI u B p) (pJ u B p)=∑a∈range (ln u),∑b∈range a,if lb u a b=B then f a b else 0 := by
  rw [sum_sigma',←sum_filter]
  --> ⊢ … = ∑ a ∈ (range (ln u)).sigma range with lb u a.fst a.snd = B, f a.fst a.snd
  refine sum_nbij' (fun p=>⟨pI u B p,pJ u B p⟩) (fun x=>px u x.1 x.2) ?_ ?_ ?_ ?_ (fun _ _=>rfl) <;> simp only [mem_filter,mem_sigma,mem_range]
  --> ⊢ ∀ a < pn u B, (pI u B a < ln u ∧ pJ u B a < pI u B a) ∧ lb u (pI u B a) (pJ u B a) = B
  · intro p h;have:=f21 u U B b p h;/-> p : ℕ;  h : p < pn u B;  this : pI u B p < ln u ∧ pJ u B p < pI u B p ∧ lb u (pI u B p) (pJ u B p) = B ∧ px u (pI u B p) (pJ u B p) = p  ⊢ (pI u B p < ln u ∧ pJ u B p < pI u B p) ∧ lb u (pI u B p) (pJ u B p) = B -/ tauto
  --> ⊢ ∀ (a : (_ : ℕ) × ℕ), (a.fst < ln u ∧ a.snd < a.fst) ∧ lb u a.fst a.snd = B → px u a.fst a.snd < pn u B
  · rintro x ⟨h,rfl⟩;/-> x : (_ : ℕ) × ℕ;  h : x.fst < ln u ∧ x.snd < x.fst;  b : lb u x.fst x.snd < 4  ⊢ px u x.fst x.snd < pn u (lb u x.fst x.snd) -/ exact (f22 u U _ h.1 _ h.2).1
  --> ⊢ ∀ a < pn u B, px u (pI u B a) (pJ u B a) = a
  · intro p h;/-> p : ℕ;  h : p < pn u B  ⊢ px u (pI u B p) (pJ u B p) = p -/ exact (f21 u U B b p h).2.2.2
  --> ⊢ ∀ (a : (_ : ℕ) × ℕ), (a.fst < ln u ∧ a.snd < a.fst) ∧ lb u a.fst a.snd = B → ⟨pI u B (px u a.fst a.snd), pJ u B (px u a.fst a.snd)⟩ = a
  · rintro x ⟨h,rfl⟩;have:=(f22 u U _ h.1 _ h.2).2;/-> x : (_ : ℕ) × ℕ;  h : x.fst < ln u ∧ x.snd < x.fst;  b : lb u x.fst x.snd < 4;  this : pI u (lb u x.fst x.snd) (px u x.fst x.snd) = x.fst ∧ pJ u (lb u x.fst x.snd) (px u x.fst x.snd) = x.snd  ⊢ ⟨pI u (lb u x.fst x.snd) (px u x.fst x.snd), pJ u (lb u x.fst x.snd) (px u x.fst x.snd)⟩ = x -/ rw [this.1,this.2]
lemma psum4 {u} (U:u<4) (f:ℕ→ℕ→ℝ):∑a∈range (ln u),∑b∈range a,f a b=∑B∈range 4,∑p∈range (pn u B),f (pI u B p) (pJ u B p) := by
  symm;rw [sum_congr rfl fun B h=>psum U (mem_range.1 h) f,sum_comm];sc a h;rw [sum_comm];/-> a : ℕ;  h : a < ln u  ⊢ (∑ y ∈ range a, ∑ x ∈ range 4, if lb u a y = x then f a y else 0) = ∑ b ∈ range a, f a b -/ simp [lb4]
lemma asum {u B} (U:u<4) (b:B<4) (A g:ℕ→ℕ→ℝ) (h:∀a<ln u,∀b<ln u,A b a= -A a b∧(lb u a b≠B→ A a b=0)):∑a∈range (ln u),∑b∈range (ln u),A a b*g a b=∑p∈range (pn u B),A (pI u B p) (pJ u B p)*(g (pI u B p) (pJ u B p)-g (pJ u B p) (pI u B p)) := by
  rw [psum U b fun a b=>A a b*(g a b-g b a),sq2,←sum_add_distrib];sc a H
  --> a : ℕ;  H : a < ln u
  --> ⊢ ∑ b ∈ range a, (A a b * g a b + A b a * g b a) + A a a * g a a = ∑ b ∈ range a, if lb u a b = B then A a b * (g a b - g b a) else 0
  rw [show A a a=0 by linarith [(h a H a H).1],zero_mul,add_zero];sc c C
  --> c : ℕ;  C : c < a
  --> ⊢ A a c * g a c + A c a * g c a = if lb u a c = B then A a c * (g a c - g c a) else 0
  have:=h a H c (C.trans H);rw [this.1];split_ifs with k
  --> this : A c a = -A a c ∧ (lb u a c ≠ B → A a c = 0);  k : lb u a c = B
  --> ⊢ A a c * g a c + -A a c * g c a = A a c * (g a c - g c a)
  · ring
  --> this : A c a = -A a c ∧ (lb u a c ≠ B → A a c = 0);  k : ¬lb u a c = B
  --> ⊢ A a c * g a c + -A a c * g c a = 0
  · simp [this.2 k]
def pf (u B n:ℕ) := lc (range (pn (u+2) B)) (GG u B n) fun p=>wd (ph u (pI (u+2) B p)) (ph u (pJ (u+2) B p))
lemma gpf (u B n):Gd volume (pf u B n) := glc fun _=>gwd (gph ..) (gph ..)
lemma sw22 (s t:Finset ℕ) (f:ℕ→ℕ→ℕ→ℕ→ℝ):∑a∈s,∑b∈s,∑c∈t,∑d∈t,f a b c d=∑c∈t,∑d∈t,∑a∈s,∑b∈s,f a b c d := by
  simpa only [sum_product] using sum_comm (s:=s×ˢs) (t:=t×ˢt) (f:=fun x y=>f x.1 x.2 y.1 y.2)
lemma pfa {u B} (U:u<2) (b:B<4) (n):pf u B n=lc (range (pn u B)) (G2 u B n) fun p=>wd (ao u (pI u B p)) (ao u (pJ u B p)) := by
  ext z
  --> z : X × X
  --> ⊢ pf u B n z = lc (range (pn u B)) (G2 u B n) (fun p => wd (ao u (pI u B p)) (ao u (pJ u B p))) z
  have an (a b):GM u B n b a= -GM u B n a b:=by
    unfold GM;rw [lbc _ b a];/-> ⊢ (if lb (u + 2) a b = B then if a < b then GG u B n (px (u + 2) b a) else if b < a then -GG u B n (px (u + 2) a b) else 0 else 0) = -if lb (u + 2) a b = B then if b < a then GG u B n (px (u + 2) a b) else if a < b then -GG u B n (px (u + 2) b a) else 0 else 0 -/ split_ifs <;> first|omega|simp
  have O:=f18.2.2.2 u U
  --> O : ∀ a < no u, 0 < LL u a a ∧ ob u a < 4 ∧ ∀ i < na u, ab u i = ob u a ∨ TT u a i = 0
  let A:=fun i j=>∑a∈range (no u),∑b∈range (no u),TT u a i*(GM u B n a b*TT u b j)
  have h1:=asum (u:=u+2) (by omega) b (GM u B n) (fun a b=>tp (ph u a) (ph u b) z) fun a _ b _=>⟨an a b,fun h=>if_neg h⟩
  --> h1 : ∑ a ∈ range (ln (u + 2)), ∑ b ∈ range (ln (u + 2)), GM u B n a b * tp (ph u a) (ph u b) z = ∑ p ∈ range (pn (u + 2) B), GM u B n (pI (u + 2) B p) (pJ (u + 2) B p) * (tp (ph u (pI (u + 2) B p)) (ph u (pJ (u + 2) B p)) z - tp (ph u (pJ (u + 2) B p)) (ph u (pI (u + 2) B p)) z)
  have L:ln u=na u:=if_pos U
  have h2:=asum (u:=u) (by omega) b A (fun a b=>tp (ao u a) (ao u b) z) (by
    --> ⊢ ∀ a < ln u, ∀ b < ln u, A b a = -A a b ∧ (lb u a b ≠ B → A a b = 0)
    rw [L];intro i I j J;constructor
    --> i : ℕ;  I : i < na u;  j : ℕ;  J : j < na u  ⊢ A j i = -A i j
    · simp only [A,←sum_neg_distrib];rw [sum_comm];sc a h;sc b k;rw [an];/-> a : ℕ;  h : a < no u;  b : ℕ;  k : b < no u  ⊢ TT u b j * (-GM u B n a b * TT u a i) = -(TT u a i * (GM u B n a b * TT u b j)) -/ ring
    --> i : ℕ;  I : i < na u;  j : ℕ;  J : j < na u  ⊢ lb u i j ≠ B → A i j = 0
    intro h;refine sum_eq_zero fun a a'=>sum_eq_zero fun b b'=>?_
    --> h : lb u i j ≠ B;  a : ℕ;  a' : a ∈ range (no u);  b : ℕ;  b' : b ∈ range (no u)
    --> ⊢ TT u a i * (GM u B n a b * TT u b j) = 0
    rcases (O a (mem_range.1 a')).2.2 i I with p|p
    --> p : ab u i = ob u a
    · rcases (O b (mem_range.1 b')).2.2 j J with q|q
      --> q : ab u j = ob u b
      · rw [lb,if_pos U,p,q] at h;/-> h : xo (ob u a) (ob u b) ≠ B -/ simp [GM,lb2,h]
      --> q : TT u b j = 0
      · simp [q]
    --> p : TT u a i = 0
    · simp [p])
  --> h2 : ∑ a ∈ range (ln u), ∑ b ∈ range (ln u), A a b * tp (ao u a) (ao u b) z = ∑ p ∈ range (pn u B), A (pI u B p) (pJ u B p) * (tp (ao u (pI u B p)) (ao u (pJ u B p)) z - tp (ao u (pJ u B p)) (ao u (pI u B p)) z)
  refine Eq.trans ?_ (h1.symm.trans (Eq.trans ?_ (h2.trans ?_)))
  --> ⊢ pf u B n z = ∑ p ∈ range (pn (u + 2) B), GM u B n (pI (u + 2) B p) (pJ (u + 2) B p) * (tp (ph u (pI (u + 2) B p)) (ph u (pJ (u + 2) B p)) z - tp (ph u (pJ (u + 2) B p)) (ph u (pI (u + 2) B p)) z)
  · unfold pf lc;sc p P;have:=f21 (u+2) (by omega) B b p P
    --> p : ℕ;  P : p < pn (u + 2) B
    --> this : pI (u + 2) B p < ln (u + 2) ∧ pJ (u + 2) B p < pI (u + 2) B p ∧ lb (u + 2) (pI (u + 2) B p) (pJ (u + 2) B p) = B ∧ px (u + 2) (pI (u + 2) B p) (pJ (u + 2) B p) = p
    --> ⊢ GG u B n p * (fun p => wd (ph u (pI (u + 2) B p)) (ph u (pJ (u + 2) B p))) p z = …
    simp only [GM,this,if_true,wd]
  --> ⊢ ∑ a ∈ range (ln (u + 2)), ∑ b ∈ range (ln (u + 2)), GM u B n a b * tp (ph u a) (ph u b) z = ∑ a ∈ range (ln u), ∑ b ∈ range (ln u), A a b * tp (ao u a) (ao u b) z
  · simp only [A,sum_mul,L,ln2];rw [sw22 (range (na u))];sc a h;sc b k
    --> a : ℕ;  h : a < no u;  b : ℕ;  k : b < no u
    --> ⊢ … = ∑ a_1 ∈ range (na u), ∑ b_1 ∈ range (na u), TT u a a_1 * (GM u B n a b * TT u b b_1) * tp (ao u a_1) (ao u b_1) z
    simp only [tp,ph,lc];rw [sum_mul_sum];simp only [mul_sum];sc i I;sc j J;/-> i : ℕ;  I : i < na u;  j : ℕ;  J : j < na u  ⊢ GM u B n a b * (TT u a i * ao u i z.1 * (TT u b j * ao u j z.2)) = TT u a i * (GM u B n a b * TT u b j) * (ao u i z.1 * ao u j z.2) -/ ring
  --> ⊢ ∑ p ∈ range (pn u B), A (pI u B p) (pJ u B p) * (tp (ao u (pI u B p)) (ao u (pJ u B p)) z - tp (ao u (pJ u B p)) (ao u (pI u B p)) z) = …
  · unfold lc;sc p P;have:=f21 u (by omega) B b p P
    --> p : ℕ;  P : p < pn u B
    --> this : pI u B p < ln u ∧ pJ u B p < pI u B p ∧ lb u (pI u B p) (pJ u B p) = B ∧ px u (pI u B p) (pJ u B p) = p
    --> ⊢ … = G2 u B n p * … p z
    congr 1;rw [G2_,G2r];sc a a';rw [←mul_sum,G1_,G1r];congr 1;split_ifs with h;/-> a : ℕ;  a' : a < no u;  h : xo (ob u a) (ab u (pJ u B p)) = B  ⊢ ∑ i ∈ range (no u), GM u B n a i * TT u i (pJ u B p) = ∑ i ∈ range (no u), GM u B n a i * TT u i (pJ u B p) -/ rfl
    --> a : ℕ;  a' : a < no u;  h : ¬xo (ob u a) (ab u (pJ u B p)) = B
    --> ⊢ ∑ i ∈ range (no u), GM u B n a i * TT u i (pJ u B p) = 0
    refine sum_eq_zero fun b b'=>?_
    --> b : ℕ;  b' : b ∈ range (no u)  ⊢ GM u B n a b * TT u b (pJ u B p) = 0
    rcases (O b (mem_range.1 b')).2.2 (pJ u B p) (by omega) with q|q
    --> q : ab u (pJ u B p) = ob u b
    · rw [q] at h;/-> h : ¬xo (ob u a) (ob u b) = B -/ simp [GM,lb2,h]
    --> q : TT u b (pJ u B p) = 0
    · simp [q]
lemma gram {u B} (U:u<2) (b:B<4) (n m):BW u (pf u B n) (pf u B m)=Gram u B n m+Gram u B m n := by
  let e:=fun p=>wd (ao u (pI u B p)) (ao u (pJ u B p))
  have ge (p):Gd volume (e p):=gwd (gao ..) (gao ..)
  have r (p q) (P:p<pn u B) (Q:q<pn u B):RR u B p q=tri p q*BW u (e p) (e q)/2:=by
    have h:=f21 u (by omega) B b;rw [ln,if_pos U] at h
    --> h : ∀ p < pn u B, pI u B p < na u ∧ pJ u B p < pI u B p ∧ lb u (pI u B p) (pJ u B p) = B ∧ px u (pI u B p) (pJ u B p) = p
    obtain ⟨a,c,_⟩:=h p P;obtain ⟨d,f,_⟩:=h q Q
    --> a : pI u B p < na u;  c : pJ u B p < pI u B p
    --> right✝¹ : lb u (pI u B p) (pJ u B p) = B ∧ px u (pI u B p) (pJ u B p) = p;  d : pI u B q < na u
    --> f : pJ u B q < pI u B q;  right✝ : lb u (pI u B q) (pJ u B q) = B ∧ px u (pI u B q) (pJ u B q) = q
    rw [BWw U (gao ..) (gao ..) (gao ..) (gao ..),iER U a (c.trans a) d (f.trans d),iER U a (c.trans a) (f.trans d) d,RR];/-> ⊢ tri p q * (ER u (pI u B p) (pJ u B p) (pI u B q) (pJ u B q) - ER u (pI u B p) (pJ u B p) (pJ u B q) (pI u B q)) = tri p q * (2 * (ER u (pI u B p) (pJ u B p) (pI u B q) (pJ u B q) - ER u (pI u B p) (pJ u B p) (pJ u B q) (pI u B q))) / 2 -/ ring
  have g (p n) (P:p<pn u B):G3 u B p n=∑q∈range (p+1),RR u B p q*G2 u B n q:=by
    simp only [G3_,G3r,RT_,RTr];split_ifs <;> sc q h
    --> h✝ : p ≤ pn u B / 2;  q : ℕ;  h : q < p + 1
    --> ⊢ (if q ≤ p then RR u B p q else RR u B (pn u B - 1 - p) (pn u B - q)) * G2 u B n q = RR u B p q * G2 u B n q
    · rw [if_pos (by omega)]
    --> h✝ : ¬p ≤ pn u B / 2;  q : ℕ;  h : q < p + 1
    --> ⊢ (if pn u B - q ≤ pn u B - 1 - p then RR u B (pn u B - 1 - p) (pn u B - q) else RR u B (pn u B - 1 - (pn u B - 1 - p)) (pn u B - (pn u B - q))) * G2 u B n q = RR u B p q * G2 u B n q
    · rw [if_neg (by omega)];/-> ⊢ RR u B (pn u B - 1 - (pn u B - 1 - p)) (pn u B - (pn u B - q)) * G2 u B n q = RR u B p q * G2 u B n q -/ congr 2 <;> omega
  let F:=fun p q=>G2 u B n p*BW u (e p) (e q)*G2 u B m q
  trans ∑p∈range (pn u B),∑q∈range (pn u B),(F p q+F q p)/2
  --> ⊢ BW u (pf u B n) (pf u B m) = ∑ p ∈ range (pn u B), ∑ q ∈ range (pn u B), (F p q + F q p) / 2
  · simp only [←sum_div,sum_add_distrib];rw [sum_comm (f:=fun p q=>F q p),add_self_div_two,pfa U b,pfa U b];/-> ⊢ BW u (lc (range (pn u B)) (G2 u B n) fun p => wd (ao u (pI u B p)) (ao u (pJ u B p))) (lc (range (pn u B)) (G2 u B m) fun p => wd (ao u (pI u B p)) (ao u (pJ u B p))) = ∑ x ∈ range (pn u B), ∑ x_1 ∈ range (pn u B), F x x_1 -/ exact ipwl (bKW U) ge ge
  --> ⊢ ∑ p ∈ range (pn u B), ∑ q ∈ range (pn u B), (F p q + F q p) / 2 = Gram u B n m + Gram u B m n
  rw [←trs _ _ fun _ _ _ _=>by ring,Gram,Gram,←sum_add_distrib];sc p P
  --> p : ℕ;  P : p < pn u B
  --> ⊢ ∑ j ∈ range (p + 1), tri p j * ((F p j + F j p) / 2) = G2 u B n p * G3 u B p m + G2 u B m p * G3 u B p n
  rw [g _ _ P,g _ _ P,mul_sum,mul_sum,←sum_add_distrib];sc q h
  --> q : ℕ;  h : q < p + 1
  --> ⊢ tri p q * ((F p q + F q p) / 2) = G2 u B n p * (RR u B p q * G2 u B m q) + G2 u B m p * (RR u B p q * G2 u B n q)
  simp only [F];rw [r p q P (by omega),BWc u (e q)];/-> ⊢ tri p q * ((G2 u B n p * BW u (e p) (e q) * G2 u B m q + G2 u B n q * BW u (e p) (e q) * G2 u B m p) / 2) = G2 u B n p * (tri p q * BW u (e p) (e q) / 2 * G2 u B m q) + G2 u B m p * (tri p q * BW u (e p) (e q) / 2 * G2 u B n q) -/ ring
lemma chx (m a b):ch m (xo a b)=ch m a*ch m b := by
  simp only [ch,←pow_add];rw [neg_one_pow_eq_pow_mod_two];symm;rw [neg_one_pow_eq_pow_mod_two];congr 1
  --> ⊢ (↑m.1 * (a % 2) + ↑m.2 * (a / 2) + (↑m.1 * (b % 2) + ↑m.2 * (b / 2))) % 2 = (↑m.1 * (xo a b % 2) + ↑m.2 * (xo a b / 2)) % 2
  rcases m with ⟨i,j⟩;unfold xo;/-> i j : Fin 2  ⊢ (↑(i, j).1 * (a % 2) + ↑(i, j).2 * (a / 2) + (↑(i, j).1 * (b % 2) + ↑(i, j).2 * (b / 2))) % 2 = (↑(i, j).1 * (((a + b) % 2 + 2 * ((a / 2 + b / 2) % 2)) % 2) + ↑(i, j).2 * (((a + b) % 2 + 2 * ((a / 2 + b / 2) % 2)) / 2)) % 2 -/ fin_cases i <;> fin_cases j <;> dsimp only <;> omega
lemma pfo {B C} (b:B<4) (c:C<4) (h:B≠C) (n k):BW 0 (pf 0 B n) (pf 0 C k)=0 := by
  obtain ⟨m,H⟩:=chn b c h
  --> m : Fin 2 × Fin 2;  H : ch m B * ch m C = -1
  have p {B} (b:B<4) (n z):pf 0 B n (Prod.map (rf m) (rf m) z)=ch m B*pf 0 B n z:=by
    simp only [pf,lc,mul_sum];sc p P
    --> p : ℕ;  P : p < pn (0 + 2) B
    --> ⊢ GG 0 B n p * wd (ph 0 (pI (0 + 2) B p)) (ph 0 (pJ (0 + 2) B p)) (Prod.map (rf m) (rf m) z) = ch m B * (GG 0 B n p * wd (ph 0 (pI (0 + 2) B p)) (ph 0 (pJ (0 + 2) B p)) z)
    obtain ⟨i,j,e,_⟩:=f21 (0+2) (by omega) B b p P
    --> i : pI (0 + 2) B p < ln (0 + 2);  j : pJ (0 + 2) B p < pI (0 + 2) B p
    --> e : lb (0 + 2) (pI (0 + 2) B p) (pJ (0 + 2) B p) = B
    --> right✝ : px (0 + 2) (pI (0 + 2) B p) (pJ (0 + 2) B p) = p
    rw [ln2] at i;have e:=congrArg (ch m) e;rw [lb2,chx] at e
    --> i : pI (0 + 2) B p < no 0;  e : ch m (ob 0 (pI (0 + 2) B p)) * ch m (ob 0 (pJ (0 + 2) B p)) = ch m B
    simp only [wd,tp,Prod.map,pph two_pos i m,pph two_pos (j.trans i) m,←e];ring
  refine odd0 ((mrf m).prod (mrf m)) ((bKW two_pos).mul (gpf ..).b) (gpf ..).b (fun z=>?_) (p c k) H
  --> z : X × X
  --> ⊢ KW 0 (Prod.map (rf m) (rf m) z) * pf 0 B n (Prod.map (rf m) (rf m) z) = ch m B * (KW 0 z * pf 0 B n z)
  rw [p b];simp only [KW,ds,d2,Prod.map,rf,←mul_sub,mul_pow,pow_right_comm (-1:ℝ) _ 2,neg_one_sq,one_pow,one_mul];/-> ⊢ Numerics.ker (0 + 2) √(∑ x, (z.1 x - z.2 x) ^ 2) * (ch m B * pf 0 B n z) = ch m B * (Numerics.ker (0 + 2) √(∑ d, (z.1 d - z.2 d) ^ 2) * pf 0 B n z) -/ ring
lemma two {F:X×X→ℝ} (g:Gd volume F) (I:Integrable fun z=>1/ds z.1 z.2*F z^2):∑B∈range 4,∑n∈range (gn 0 B),ip volume (pf 0 B n) F^2≤2*∫z,(1/ds z.1 z.2*F z^2+0.000002*F z^2) := by
  let t:=fun B n=>ip volume (pf 0 B n) F
  let u:=lc ((range 4).sigma fun B=>range (gn 0 B)) (fun i=>t i.1 i.2) fun i=>pf 0 i.1 i.2
  have G (i:(_:ℕ)×ℕ):=gpf 0 i.1 i.2
  --> G : ∀ (i : (_ : ℕ) × ℕ), Gd volume (pf 0 i.fst i.snd)
  have gu:Gd volume u:=glc G
  have a:ip volume u F=∑B∈range 4,∑n∈range (gn 0 B),t B n^2:=by rw [ipl G g,sum_sigma];/-> ⊢ ∑ a ∈ range 4, ∑ s ∈ range (gn 0 a), t ⟨a, s⟩.fst ⟨a, s⟩.snd * ip volume (pf 0 ⟨a, s⟩.fst ⟨a, s⟩.snd) F = … -/ simp only [t,sq]
  have b:ip volume (fun z=>KW 0 z*u z) u≤2*ip volume u F:=by
    rw [a,ipwl (bKW two_pos) G G];simp only [sum_sigma];rw [mul_sum];refine sum_le_sum fun B h=>?_
    --> B : ℕ;  h : B ∈ range 4
    --> ⊢ ∑ x ∈ range (gn 0 B), ∑ x_1 ∈ range 4, ∑ x_2 ∈ range (gn 0 x_1), t B x * ip volume (fun x_3 => KW 0 x_3 * pf 0 B x x_3) (pf 0 x_1 x_2) * t x_1 x_2 ≤ 2 * ∑ n ∈ range (gn 0 B), t B n ^ 2
    have b:=mem_range.1 h
    --> b : B < 4
    change ∑n∈_,∑C∈_,∑m∈_,t B n*BW 0 (pf 0 B n) (pf 0 C m)*t C m≤_
    --> ⊢ ∑ n ∈ range (gn 0 B), ∑ C ∈ range 4, ∑ m ∈ range (gn 0 C), t B n * BW 0 (pf 0 B n) (pf 0 C m) * t C m ≤ 2 * ∑ n ∈ range (gn 0 B), t B n ^ 2
    rw [sum_comm,sum_eq_single_of_mem B h fun C c k=>by simp [pfo b (mem_range.1 c) k.symm]]
    --> ⊢ ∑ x ∈ range (gn 0 B), ∑ m ∈ range (gn 0 B), t B x * BW 0 (pf 0 B x) (pf 0 B m) * t B m ≤ 2 * ∑ n ∈ range (gn 0 B), t B n ^ 2
    have p:=(f24 B b).2 (t B)
    simp only [gram two_pos b,mul_add,add_mul,sum_add_distrib,mul_sub,sub_mul,sum_sub_distrib] at p ⊢
    --> ⊢ ∑ x ∈ range (gn 0 B), ∑ x_1 ∈ range (gn 0 B), t B x * Gram 0 B x x_1 * t B x_1 + ∑ x ∈ range (gn 0 B), ∑ x_1 ∈ range (gn 0 B), t B x * Gram 0 B x_1 x * t B x_1 ≤ 2 * ∑ n ∈ range (gn 0 B), t B n ^ 2
    have e:∑n∈range (gn 0 B),∑m∈range (gn 0 B),t B n*Gram 0 B m n*t B m=∑n∈range (gn 0 B),∑m∈range (gn 0 B),t B n*Gram 0 B n m*t B m:=by rw [sum_comm];sc n N;sc m K;/-> n : ℕ;  N : n < gn 0 B;  m : ℕ;  K : m < gn 0 B  ⊢ t B m * Gram 0 B n m * t B n = t B n * Gram 0 B n m * t B m -/ ring
    have f:∑n∈range (gn 0 B),∑m∈range (gn 0 B),t B n*dl n m 1*t B m=∑n∈range (gn 0 B),t B n^2:=by sc n N;/-> n : ℕ;  N : n < gn 0 B  ⊢ ∑ m ∈ range (gn 0 B), t B n * dl n m 1 * t B m = t B n ^ 2 -/ simp [dl,N,sq]
    linarith
  have i1:=(Gd.mul gu.b g).i
  --> i1 : Integrable (fun x => u x * F x) volume
  have i2:=(Gd.mul ((bKW two_pos).mul gu.b) gu).i.div_const 4
  --> i2 : Integrable (fun x => KW 0 x * u x * u x / 4) volume
  have c:∫z,(u z*F z-KW 0 z*u z*u z/4)≤∫z,(1/ds z.1 z.2*F z^2+0.000002*F z^2):=by
    refine integral_mono_ae (i1.sub i2) (I.add (g.sq.i.const_mul _)) ?_
    --> ⊢ (fun z => u z * F z - KW 0 z * u z * u z / 4) ≤ᵐ[volume] fun z => 1 / ds z.1 z.2 * F z ^ 2 + 2e-6 * F z ^ 2
    have:∀ᵐz:X×X,z.2≠z.1:=(Measure.ae_prod_iff_ae_ae (measurableSet_eq_fun measurable_snd measurable_fst).compl).2 (.of_forall fun x=>Measure.ae_ne volume x)
    filter_upwards [this] with z h
    --> z : X × X;  h : z.2 ≠ z.1
    --> ⊢ u z * F z - KW 0 z * u z * u z / 4 ≤ 1 / ds z.1 z.2 * F z ^ 2 + 2e-6 * F z ^ 2
    obtain ⟨p,q⟩:0<KW 0 z∧1/KW 0 z≤_:=ker2 (dsp h.symm)
    --> p : 0 < KW 0 z;  q : 1 / KW 0 z ≤ 1 / ds z.1 z.2 + 2e-6
    rw [←add_mul];refine le_trans ?_ (mul_le_mul_of_nonneg_right q (sq_nonneg _))
    --> ⊢ u z * F z - KW 0 z * u z * u z / 4 ≤ 1 / KW 0 z * F z ^ 2
    rw [one_div,le_inv_mul_iff₀ p];/-> ⊢ KW 0 z * (u z * F z - KW 0 z * u z * u z / 4) ≤ F z ^ 2 -/ nlinarith [sq_nonneg (F z-KW 0 z*u z/2)]
  rw [integral_sub i1 i2,integral_div] at c
  --> c : (∫ (a : X × X), u a * F a) - (∫ (a : X × X), KW 0 a * u a * u a) / 4 ≤ …
  refine a.ge.trans ?_;unfold ip at b ⊢;/-> b : ∫ (x : X × X), (fun z => KW 0 z * u z) x * u x ≤ 2 * ∫ (x : X × X), u x * F x  ⊢ ∫ (x : X × X), u x * F x ≤ 2 * ∫ (z : X × X), 1 / ds z.1 z.2 * F z ^ 2 + 2e-6 * F z ^ 2 -/ linarith

end
section
variable [Fact Facts]
abbrev T4 := ℕ→ℕ→ℕ→ℕ→ℝ
def S4 (n:ℕ) (f:T4) := ∑a∈range n,∑b∈range a,∑c∈range b,∑d∈range c,f a b c d
def C4 (n:ℕ) (f:T4) := ∑a∈range n,∑b∈range n,∑c∈range n,∑d∈range n,f a b c d
def p3 (f:ℕ→ℕ→ℕ→ℝ) (a b c:ℕ) := f a b c+f a c b+f b a c+f c a b+f b c a+f c b a
lemma sq3 (n) (f:ℕ→ℕ→ℕ→ℝ) (h:∀a b,f a a b=0∧f a b a=0∧f b a a=0):∑a∈range n,∑b∈range n,∑c∈range n,f a b c=∑a∈range n,∑b∈range a,∑c∈range b,p3 f a b c := by
  induction n with
  --> ⊢ ∑ a ∈ range 0, ∑ b ∈ range 0, ∑ c ∈ range 0, f a b c = ∑ a ∈ range 0, ∑ b ∈ range a, ∑ c ∈ range b, p3 f a b c
  | zero=>simp
  | succ n k=>
    --> k : ∑ a ∈ range n, ∑ b ∈ range n, ∑ c ∈ range n, f a b c = ∑ a ∈ range n, ∑ b ∈ range a, ∑ c ∈ range b, p3 f a b c
    --> ⊢ ∑ a ∈ range (n + 1), ∑ b ∈ range (n + 1), ∑ c ∈ range (n + 1), f a b c = ∑ a ∈ range (n + 1), …
    have:=sq2 n fun a b=>f n a b+f a n b+f a b n
    --> this : ∑ a ∈ range n, ∑ b ∈ range n, (f n a b + f a n b + f a b n) = ∑ a ∈ range n, ∑ b ∈ range a, (f n a b + f a n b + f a b n + (f n b a + f b n a + f b a n)) + ∑ a ∈ range n, (f n a a + f a n a + f a a n)
    simp only [p3,sum_range_succ,sum_add_distrib,h,sum_const_zero] at k this ⊢;linarith
def Va (f:T4) := ∀a b c,f a a b c=0∧f a b a c=0∧f a b c a=0∧f b a a c=0∧f b a c a=0∧f b c a a=0
lemma sq4 (n) (f:T4) (h:Va f):C4 n f=S4 n fun a=>p3 fun b c d=>f a b c d+f b a c d+f b c a d+f b c d a := by
  unfold Va at h;unfold C4 S4
  --> h : ∀ (a b c : ℕ), f a a b c = 0 ∧ f a b a c = 0 ∧ f a b c a = 0 ∧ f b a a c = 0 ∧ f b a c a = 0 ∧ f b c a a = 0
  --> ⊢ ∑ a ∈ range n, ∑ b ∈ range n, ∑ c ∈ range n, ∑ d ∈ range n, f a b c d = ∑ a ∈ range n, ∑ b ∈ range a, ∑ c ∈ range b, ∑ d ∈ range c, (fun a => …) a b c d
  induction n with
  --> ⊢ ∑ a ∈ range 0, ∑ b ∈ range 0, ∑ c ∈ range 0, ∑ d ∈ range 0, f a b c d = ∑ a ∈ range 0, …
  | zero=>simp
  | succ n k=>
    --> k : ∑ a ∈ range n, ∑ b ∈ range n, ∑ c ∈ range n, ∑ d ∈ range n, f a b c d = ∑ a ∈ range n, ∑ b ∈ range a, ∑ c ∈ range b, ∑ d ∈ range c, (fun a => p3 fun b c d => f a b c d + f b a c d + f b c a d + f b c d a) a b c d
    --> ⊢ ∑ a ∈ range (n + 1), ∑ b ∈ range (n + 1), ∑ c ∈ range (n + 1), ∑ d ∈ range (n + 1), f a b c d = ∑ a ∈ range (n + 1), …
    symm;rw [sum_range_succ,←k,←sq3 _ _ (by simp [h])]
    --> ⊢ ∑ a ∈ range n, ∑ b ∈ range n, ∑ c ∈ range n, ∑ d ∈ range n, f a b c d + ∑ a ∈ range n, ∑ b ∈ range n, ∑ c ∈ range n, (f n a b c + f a n b c + f a b n c + f a b c n) = …
    simp only [sum_range_succ,sum_add_distrib,h,sum_const_zero];ring
structure An (x:T4):Prop where
  a:∀a b c d,x b a c d= -x a b c d
  b:∀a b c d,x a c b d= -x a b c d
  c:∀a b c d,x a b d c= -x a b c d
lemma An.v {x} (h:An x):Va x := by
  intro a b c
  --> a b c : ℕ
  --> ⊢ x a a b c = 0 ∧ x a b a c = 0 ∧ x a b c a = 0 ∧ x b a a c = 0 ∧ x b a c a = 0 ∧ x b c a a = 0
  have:=h.a a a b c;have:=h.b a a b c;have:=h.c a b a c;have:=h.b b a a c;have:=h.c b a a c;have:=h.c b c a a
  --> this✝⁴ : x a a b c = -x a a b c;  this✝³ : x a b a c = -x a a b c;  this✝² : x a b c a = -x a b a c
  --> this✝¹ : x b a a c = -x b a a c;  this✝ : x b a c a = -x b a a c;  this : x b c a a = -x b c a a
  refine ⟨?_,?_,?_,?_,?_,?_⟩ <;> linarith
lemma An.o {x} (h:An x) {i j:ℕ} (l:j< i):(∀c d,x j i c d= -x i j c d)∧(∀c d,x c j i d= -x c i j d)∧(∀c d,x c d j i= -x c d i j)∧j< i∧¬i<j := ⟨fun _ _=>h.a ..,fun _ _=>h.b ..,fun _ _=>h.c ..,l,by omega⟩
lemma tcut (n) (f:ℕ→ℕ→ℝ):∑a∈range n,∑b∈range a,f a b=∑a∈range n,∑b∈range n,if b<a then f a b else 0 := by sc a h;/-> a : ℕ;  h : a < n  ⊢ ∑ b ∈ range a, f a b = ∑ b ∈ range n, if b < a then f a b else 0 -/ rw [scut h.le]
lemma spl {x} (h:An x) (n) (w:T4):∑c∈range n,∑d∈range c,∑a∈range n,∑b∈range a,w a b c d*x a b c d=S4 n fun a b c d=>(w a b c d-w a c b d+w a d b c+w b c a d-w b d a c+w c d a b)*x a b c d := by
  have v:=h.v;unfold Va at v
  --> v : ∀ (a b c : ℕ), x a a b c = 0 ∧ x a b a c = 0 ∧ x a b c a = 0 ∧ x b a a c = 0 ∧ x b a c a = 0 ∧ x b c a a = 0
  trans C4 n fun a b c d=>if d<c then if b<a then w a b c d*x a b c d else 0 else 0
  --> ⊢ … = C4 n fun a b c d => if d < c then if b < a then w a b c d * x a b c d else 0 else 0
  · rw [tcut,C4,sw22];sc c C;sc d D;rw [tcut];/-> c : ℕ;  C : c < n;  d : ℕ;  D : d < n  ⊢ (if d < c then ∑ a ∈ range n, ∑ b ∈ range n, … else 0) = ∑ a ∈ range n, ∑ b ∈ range n, if d < c then if b < a then w a b c d * x a b c d else 0 else 0 -/ split_ifs <;> simp
  --> ⊢ (C4 n fun a b c d => if d < c then if b < a then w a b c d * x a b c d else 0 else 0) = …
  rw [sq4 _ _ (by simp [Va,v])];unfold S4;sc a A;sc b B;sc c C;sc d D
  --> a : ℕ;  A : a < n;  b : ℕ;  B : b < a;  c : ℕ;  C : c < b;  d : ℕ;  D : d < c
  --> ⊢ (fun a => p3 fun b c d => (((if d < c then … else 0) + if d < c then if a < b then w b a c d * x b a c d else 0 else 0) + if d < a then if c < b then w b c a d * x b c a d else 0 else 0) + if a < d then if c < b then w b c d a * x b c d a else 0 else 0) a b c d = (fun a b c d => …) a b c d
  simp only [p3,h.o B,h.o C,h.o D,h.o (C.trans B),h.o (D.trans C),h.o (D.trans (C.trans B)),if_true,if_false];/-> ⊢ w a b c d * x a b c d + 0 + w b c a d * - -x a b c d + 0 + (0 + 0 + w b d a c * - - -x a b c d + 0) + (w a c b d * -x a b c d + 0 + 0 + 0) + (w a d b c * - -x a b c d + 0 + 0 + 0) + (0 + 0 + w c d a b * - - - -x a b c d + 0) + (0 + 0 + 0 + 0) = … -/ ring
def PP (n:ℕ) (a:ℕ→ℝ) (G:ℕ→ℕ→ℝ) (e:ℝ) := (∀k l,G k l=G l k)∧∀u:ℕ→ℝ,2*∑k∈range n,u k*a k≤∑k∈range n,∑l∈range n,u k*G k l*u l+e
lemma PP.add {n a G e b H f} (p:PP n a G e) (q:PP n b H f):PP n (fun k=>a k+b k) (fun k l=>G k l+H k l) (e+f) := by
  refine ⟨fun k l=>congrArg₂ _ (p.1 k l) (q.1 k l),fun u=>?_⟩
  --> u : ℕ → ℝ
  --> ⊢ 2 * ∑ k ∈ range n, u k * (fun k => a k + b k) k ≤ ∑ k ∈ range n, ∑ l ∈ range n, u k * (fun k l => G k l + H k l) k l * u l + (e + f)
  simp only [mul_add,add_mul,sum_add_distrib];/-> ⊢ 2 * ∑ x ∈ range n, u x * a x + 2 * ∑ x ∈ range n, u x * b x ≤ ∑ x ∈ range n, ∑ x_1 ∈ range n, u x * G x x_1 * u x_1 + ∑ x ∈ range n, ∑ x_1 ∈ range n, u x * H x x_1 * u x_1 + (e + f) -/ linarith [p.2 u,q.2 u]
lemma PP.sum {n m} {a:ℕ→ℕ→ℝ} {G:ℕ→ℕ→ℕ→ℝ} {e:ℕ→ℝ} (p:∀i< m,PP n (a i) (G i) (e i)):PP n (fun k=>∑i∈range m,a i k) (fun k l=>∑i∈range m,G i k l) (∑i∈range m,e i) := by
  induction m with
  --> p : ∀ i < 0, PP n (a i) (G i) (e i)
  --> ⊢ PP n (fun k => ∑ i ∈ range 0, a i k) (fun k l => ∑ i ∈ range 0, G i k l) (∑ i ∈ range 0, e i)
  | zero=>simp [PP]
  --> h : (∀ i < m, PP n (a i) (G i) (e i)) → PP n (fun k => ∑ i ∈ range m, a i k) (fun k l => ∑ i ∈ range m, G i k l) (∑ i ∈ range m, e i)
  --> p : ∀ i < m + 1, PP n (a i) (G i) (e i)
  --> ⊢ PP n (fun k => ∑ i ∈ range (m + 1), a i k) (fun k l => ∑ i ∈ range (m + 1), G i k l) (∑ i ∈ range (m + 1), e i)
  | succ m h=>simp only [sum_range_succ];/-> ⊢ PP n (fun k => ∑ i ∈ range m, a i k + a m k) (fun k l => ∑ i ∈ range m, G i k l + G m k l) (∑ i ∈ range m, e i + e m) -/ exact (h fun i I=>p i (by omega)).add (p m (by omega))
lemma PP1 (n) (z:ℕ→ℝ) (x:ℝ) {d:ℝ} (h:0<d):PP n (fun k=>z k*x) (fun k l=>z k*z l/d) (d*x^2) := by
  refine ⟨fun _ _=>by ring,fun u=>?_⟩
  --> u : ℕ → ℝ
  --> ⊢ 2 * ∑ k ∈ range n, u k * (fun k => z k * x) k ≤ ∑ k ∈ range n, ∑ l ∈ range n, u k * (fun k l => z k * z l / d) k l * u l + d * x ^ 2
  have:∑k∈range n,∑l∈range n,u k*(z k*z l/d)*u l=(∑k∈range n,u k*z k)^2/d:=by rw [sq,sum_mul_sum];simp only [sum_div];sc k K;sc l L;/-> k : ℕ;  K : k < n;  l : ℕ;  L : l < n  ⊢ u k * (z k * z l / d) * u l = u k * z k * (u l * z l) / d -/ ring
  rw [this];simp only [←mul_assoc,←sum_mul];rw [←sub_le_iff_le_add,le_div_iff₀ h];/-> ⊢ ((2 * ∑ i ∈ range n, u i * z i) * x - d * x ^ 2) * d ≤ (∑ k ∈ range n, u k * z k) ^ 2 -/ nlinarith [sq_nonneg (∑k∈range n,u k*z k-d*x)]
lemma S4d (n m) (s:ℕ→ℝ) (l:ℕ→ℕ→ℕ) (f:T4):S4 n (fun a b c d=>(∑j∈range m,if a=l j 0∧b=l j 1∧c=l j 2∧d=l j 3 then s j else 0)*f a b c d)=∑j∈range m,s j*if l j 0<n∧l j 1<l j 0∧l j 2<l j 1∧l j 3<l j 2 then f (l j 0) (l j 1) (l j 2) (l j 3) else 0 := by
  unfold S4
  --> ⊢ ∑ a ∈ range n, ∑ b ∈ range a, ∑ c ∈ range b, ∑ d ∈ range c, (fun a b c d => …) a b c d = …
  induction m with
  --> ⊢ ∑ a ∈ range n, ∑ b ∈ range a, ∑ c ∈ range b, ∑ d ∈ range c, (fun a b c d => (∑ j ∈ range 0, …) * f a b c d) a b c d = ∑ j ∈ range 0, …
  | zero=>simp
  --> h : ∑ a ∈ range n, ∑ b ∈ range a, ∑ c ∈ range b, ∑ d ∈ range c, (fun a b c d => (∑ j ∈ range m, if a = l j 0 ∧ b = l j 1 ∧ c = l j 2 ∧ d = l j 3 then s j else 0) * f a b c d) a b c d = ∑ j ∈ range m, s j * if l j 0 < n ∧ l j 1 < l j 0 ∧ l j 2 < l j 1 ∧ l j 3 < l j 2 then f (l j 0) (l j 1) (l j 2) (l j 3) else 0
  --> ⊢ ∑ a ∈ range n, ∑ b ∈ range a, ∑ c ∈ range b, ∑ d ∈ range c, (fun a b c d => (∑ j ∈ range (m + 1), …) * f a b c d) a b c d = ∑ j ∈ range (m + 1), …
  | succ m h=>simp only [sum_range_succ,add_mul,sum_add_distrib];rw [h];congr 1;/-> ⊢ ∑ x ∈ range n, ∑ x_1 ∈ range x, ∑ x_2 ∈ range x_1, ∑ x_3 ∈ range x_2, (if x = l m 0 ∧ x_1 = l m 1 ∧ x_2 = l m 2 ∧ x_3 = l m 3 then s m else 0) * f x x_1 x_2 x_3 = s m * if l m 0 < n ∧ l m 1 < l m 0 ∧ l m 2 < l m 1 ∧ l m 3 < l m 2 then f (l m 0) (l m 1) (l m 2) (l m 3) else 0 -/ simp [ite_and]
def Se (S a b c d:ℕ) := lb 2 a b=xo (S+1) (lb 2 c d)
def tg (x:T4) (c d n:ℕ) := ∑a∈range M,∑b∈range a,gg (lb 2 a b) (px 2 a b) n*x a b c d
lemma cert {S x} (s:S<2) (h:An x) (z:∀a b c d,¬Se S a b c d→ x a b c d=0):0≤S4 M (fun a b c d=>dg a b c d*x a b c d^2)+∑c∈range M,∑d∈range c,∑n∈range NG,tg x c d n^2 := by
  have p:PP (nl S) (fun k=>S4 M fun a b c d=>ZR S k a b c d*x a b c d) (fun k l=>S4 M fun a b c d=>if lb 2 a b=xo (S+1) (lb 2 c d) then ZR S k a b c d*ZR S l a b c d/dp S a b c d else 0) (S4 M fun a b c d=>dp S a b c d*x a b c d^2):=by
    refine PP.sum fun a A=>PP.sum fun b B=>PP.sum fun c C=>PP.sum fun d D=>?_
    --> a : ℕ;  A : a < M;  b : ℕ;  B : b < a;  c : ℕ;  C : c < b;  d : ℕ;  D : d < c
    --> ⊢ PP (nl S) (fun k => (fun a b c d => ZR S k a b c d * x a b c d) a b c d) (fun k l => (fun a b c d => …) a b c d) ((fun a b c d => dp S a b c d * x a b c d ^ 2) a b c d)
    by_cases e:lb 2 a b=xo (S+1) (lb 2 c d)
    --> e : lb 2 a b = xo (S + 1) (lb 2 c d)
    · simp only [if_pos e];/-> ⊢ PP (nl S) (fun k => ZR S k a b c d * x a b c d) (fun k l => …) (dp S a b c d * x a b c d ^ 2) -/ exact PP1 _ _ _ ((f30 S s a A b B c C d D).resolve_left (not_not.2 e))
    --> e : ¬lb 2 a b = xo (S + 1) (lb 2 c d)
    · simp [PP,e,z a b c d e]
  have q:PP (nl S) (fun k=>∑c∈range M,∑d∈range c,∑n∈range NG,ZV S k c d n*tg x c d n) (fun k l=>∑c∈range M,∑d∈range c,∑n∈range NG,ZV S k c d n*ZV S l c d n) (∑c∈range M,∑d∈range c,∑n∈range NG,tg x c d n^2):=by
    refine PP.sum fun c _=>PP.sum fun d _=>PP.sum fun n _=>?_
    --> c : ℕ;  x✝² : c < M;  d : ℕ;  x✝¹ : d < c;  n : ℕ;  x✝ : n < NG
    --> ⊢ PP (nl S) (fun k => ZV S k c d n * tg x c d n) (fun k l => ZV S k c d n * ZV S l c d n) (tg x c d n ^ 2)
    simpa using PP1 (nl S) (ZV S · c d n) (tg x c d n) one_pos
  let y:=fun j=>if lo S j 0<M∧lo S j 1<lo S j 0∧lo S j 2<lo S j 1∧lo S j 3<lo S j 2 then x (lo S j 0) (lo S j 1) (lo S j 2) (lo S j 3) else 0
  let u:=fun k=>∑j∈range (nl S),lT S k j*y j
  have dd (u w:ℕ→ℝ):∑k∈range (nl S),∑l∈range (nl S),u k*dl k l (w k)*u l=∑k∈range (nl S),w k*u k^2:=by sc k K;simp [dl,K];/-> k : ℕ;  K : k < nl S  ⊢ u k * w k * u k = w k * u k ^ 2 -/ ring
  have key {a G e} (r:PP (nl S) a G e) (A:∀k<nl S,a k=u k) (B:∀k<nl S,∀l≤k,G k l=∑a∈range M,ZB S a k l+∑c∈range M,∑d∈range c,∑n∈range NG,ZV S k c d n*ZV S l c d n):∑k∈range (nl S),u k^2≤e:=by
    have P:=psdt (f32 S s) (fun k l=>dl k l 1-G k l) (fun k K l L=>by rw [B k K l L];ring) (fun k l=>by rw [r.1 k l];simp [dl,eq_comm]) u
    simp only [mul_sub,sub_mul,sum_sub_distrib,dd u fun _=>1,one_mul] at P
    --> P : 0 ≤ ∑ x ∈ range (nl S), u x ^ 2 - ∑ x ∈ range (nl S), ∑ x_1 ∈ range (nl S), u x * G x x_1 * u x_1
    have:∑k∈range (nl S),u k*a k=∑k∈range (nl S),u k^2:=by sc k K;/-> k : ℕ;  K : k < nl S  ⊢ u k * a k = u k ^ 2 -/ rw [A k K,sq]
    linarith [r.2 u]
  have k1:=key (p.add q) (by
    --> ⊢ ∀ k < nl S, (S4 M fun a b c d => ZR S k a b c d * x a b c d) + ∑ c ∈ range M, ∑ d ∈ range c, ∑ n ∈ range NG, ZV S k c d n * tg x c d n = u k
    intro k K
    --> k : ℕ;  K : k < nl S
    have e:∑c∈range M,∑d∈range c,∑n∈range NG,ZV S k c d n*tg x c d n=∑c∈range M,∑d∈range c,∑a∈range M,∑b∈range a,ZW S k a b c d*x a b c d:=by
      sc c C;sc d D;simp only [ZV,ite_mul,zero_mul];rw [scut ((f29 S s k K).2 c C d D).1]
      --> c : ℕ;  C : c < M;  d : ℕ;  D : d < c
      --> ⊢ ∑ i ∈ range (vl S k c d), vv (vo S k c d + i) * tg x c d i = …
      simp only [tg,ZW,mul_sum,sum_mul,mul_assoc];rw [sum_comm];sc a A;/-> a : ℕ;  A : a < M  ⊢ ∑ x_1 ∈ range (vl S k c d), ∑ i ∈ range a, vv (vo S k c d + x_1) * (gg (lb 2 a i) (px 2 a i) x_1 * x a i c d) = ∑ b ∈ range a, ∑ x_1 ∈ range (vl S k c d), vv (vo S k c d + x_1) * (gg (lb 2 a b) (px 2 a b) x_1 * x a b c d) -/ rw [sum_comm]
    rw [e,spl h];refine Eq.trans ?_ (S4d M (nl S) (lT S k) (lo S) x)
    --> ⊢ (… + S4 M fun a b c d => (ZW S k a b c d - ZW S k a c b d + ZW S k a d b c + ZW S k b c a d - ZW S k b d a c + ZW S k c d a b) * x a b c d) = S4 M fun a b c d => (∑ j ∈ range (nl S), if a = lo S j 0 ∧ b = lo S j 1 ∧ c = lo S j 2 ∧ d = lo S j 3 then lT S k j else 0) * x a b c d
    simp only [S4,←sum_add_distrib,←add_mul,ZR,sub_add_cancel]) (by
    --> ⊢ ∀ k < nl S, ∀ l ≤ k, (S4 M fun a b c d => if lb 2 a b = xo (S + 1) (lb 2 c d) then ZR S k a b c d * ZR S l a b c d / dp S a b c d else 0) + ∑ c ∈ range M, ∑ d ∈ range c, ∑ n ∈ range NG, ZV S k c d n * ZV S l c d n = ∑ a ∈ range M, ZB S a k l + ∑ c ∈ range M, ∑ d ∈ range c, ∑ n ∈ range NG, ZV S k c d n * ZV S l c d n
    intro k K l L;congr 1;unfold S4;sc a A;rw [ZB_,ZBr,if_pos L,ZA];sc b B
    --> k : ℕ;  K : k < nl S;  l : ℕ;  L : l ≤ k;  a : ℕ;  A : a < M;  b : ℕ;  B : b < a
    --> ⊢ ∑ c ∈ range b, ∑ d ∈ range c, (fun a b c d => …) a b c d = ∑ c ∈ range (min b (min (lm S k) (lm S l))), ∑ d ∈ range c, if lb 2 a b = xo (S + 1) (lb 2 c d) then ZQ S k l a b c d else 0
    rw [←scut (min_le_left b _)];sc c C
    --> c : ℕ;  C : c < b  ⊢ … = if c < min b (min (lm S k) (lm S l)) then … else 0
    split_ifs with H
    --> H : c < min b (min (lm S k) (lm S l))
    --> ⊢ ∑ d ∈ range c, (fun a b c d => if lb 2 a b = xo (S + 1) (lb 2 c d) then ZR S k a b c d * ZR S l a b c d / dp S a b c d else 0) a b c d = ∑ d ∈ range c, if lb 2 a b = xo (S + 1) (lb 2 c d) then ZQ S k l a b c d else 0
    · sc d D;/-> d : ℕ;  D : d < c  ⊢ (fun a b c d => if lb 2 a b = xo (S + 1) (lb 2 c d) then ZR S k a b c d * ZR S l a b c d / dp S a b c d else 0) a b c d = if lb 2 a b = xo (S + 1) (lb 2 c d) then ZQ S k l a b c d else 0 -/ by_cases e:k=l <;> simp [ZQ,e]
    --> H : ¬c < min b (min (lm S k) (lm S l))
    --> ⊢ ∑ d ∈ range c, (fun a b c d => if lb 2 a b = xo (S + 1) (lb 2 c d) then ZR S k a b c d * ZR S l a b c d / dp S a b c d else 0) a b c d = 0
    refine sum_eq_zero fun d D=>?_
    --> d : ℕ;  D : d ∈ range c
    rw [mem_range] at D
    --> D : d < c
    have Z (k) (K:k<nl S) (m:lm S k≤c):ZR S k a b c d=0:=by
      have F:=f29 S s k K
      --> F : (∀ j < nl S, lo S j 2 < lm S k) ∧ ∀ c < M, ∀ d < c, vl S k c d ≤ NG ∧ (c < lm S k ∨ vl S k c d = 0)
      have w (i j e f) (h:e<M∧f<e∧c≤e):ZW S k i j e f=0:=by simp [ZW,(F.2 e h.1 f h.2.1).2.resolve_left (by omega)]
      rw [ZR,sum_eq_zero fun j J=>if_neg (by have:=F.1 j (mem_range.1 J);omega),w,w,w,w,w,w]
      --> ⊢ 0 - (0 - 0 + 0 + 0 - 0 + 0) = 0
      simp
      --> ⊢ a < M ∧ b < a ∧ c ≤ a
      all_goals omega
    rcases (by omega:lm S k≤c∨lm S l≤c) with m|m
    --> m : lm S k ≤ c
    · simp [Z k K m]
    --> m : lm S l ≤ c
    · simp [Z l (by omega) m])
  --> k1 : ∑ k ∈ range (nl S), u k ^ 2 ≤ (S4 M fun a b c d => dp S a b c d * x a b c d ^ 2) + ∑ c ∈ range M, ∑ d ∈ range c, ∑ n ∈ range NG, tg x c d n ^ 2
  have k2:S4 M (fun a b c d=>dp S a b c d*x a b c d^2)=S4 M (fun a b c d=>dg a b c d*x a b c d^2)+∑j∈range (nl S),sh S j*y j^2:=by
    have:=S4d M (nl S) (sh S) (lo S) fun a b c d=>x a b c d^2
    --> this : (S4 M fun a b c d => (∑ j ∈ range (nl S), if a = lo S j 0 ∧ b = lo S j 1 ∧ c = lo S j 2 ∧ d = lo S j 3 then sh S j else 0) * x a b c d ^ 2) = ∑ j ∈ range (nl S), sh S j * if lo S j 0 < M ∧ lo S j 1 < lo S j 0 ∧ lo S j 2 < lo S j 1 ∧ lo S j 3 < lo S j 2 then x (lo S j 0) (lo S j 1) (lo S j 2) (lo S j 3) ^ 2 else 0
    simp only [S4,dp,add_mul,sum_add_distrib] at this ⊢;rw [this];simp [y]
  have k3:=f31 S s y
  simp only [mul_sub,sub_mul,sum_sub_distrib,dd] at k3
  --> k3 : 0 ≤ ∑ x ∈ range (nl S), ∑ x_1 ∈ range (nl S), (y x * ∑ k ∈ range (nl S), lT S k x * lT S k x_1) * y x_1 - ∑ k ∈ range (nl S), sh S k * y k ^ 2
  have k4:∑i∈range (nl S),∑j∈range (nl S),y i*(∑k∈range (nl S),lT S k i*lT S k j)*y j=∑k∈range (nl S),u k^2:=by
    simp only [u,sq,mul_sum,sum_mul];symm;rw [sum_comm];sc i I;rw [sum_comm];sc j J;sc k K;/-> i : ℕ;  I : i < nl S;  j : ℕ;  J : j < nl S;  k : ℕ;  K : k < nl S  ⊢ lT S k j * y j * (lT S k i * y i) = y i * (lT S k i * lT S k j) * y j -/ ring
  linarith
def tG (x:T4) (B n c d:ℕ) := ∑p∈range (pn 2 B),GG 0 B n p*x (pI 2 B p) (pJ 2 B p) c d
def sg (b:ℕ):ℝ := ch (1,1) b
lemma xoe {a b c} (A:a<4) (B:b<4) (C:c<4):a=xo c b↔xo a b=c := by
  interval_cases a <;> interval_cases b <;> interval_cases c <;> simp [xo]
lemma xoa (a b c):xo (xo a b) c=xo a (xo b c) := by
  have h (a b):xo a b%2=(a+b)%2∧xo a b/2=(a/2+b/2)%2:=by unfold xo;/-> ⊢ ((a + b) % 2 + 2 * ((a / 2 + b / 2) % 2)) % 2 = (a + b) % 2 ∧ ((a + b) % 2 + 2 * ((a / 2 + b / 2) % 2)) / 2 = (a / 2 + b / 2) % 2 -/ omega
  have:=h a b;have:=h b c;rw [xo.eq_1 (xo a b),xo.eq_1 a (xo b c)];/-> this✝ : xo a b % 2 = (a + b) % 2 ∧ xo a b / 2 = (a / 2 + b / 2) % 2;  this : xo b c % 2 = (b + c) % 2 ∧ xo b c / 2 = (b / 2 + c / 2) % 2  ⊢ (xo a b + c) % 2 + 2 * ((xo a b / 2 + c / 2) % 2) = (a + xo b c) % 2 + 2 * ((a / 2 + xo b c / 2) % 2) -/ congr 1 <;> omega
def Od (x:T4) := ∀a<M,∀b<M,∀c<M,∀d<M,sg (ob 0 a)*sg (ob 0 b)*(sg (ob 0 c)*sg (ob 0 d))=1→ x a b c d=0
lemma lnM:ln 2=M := (ln2 0).trans f18.1
lemma cert2 {x} (h:An x) (o:Od x):0≤S4 M (fun a b c d=>dg a b c d*x a b c d^2)+∑c∈range M,∑d∈range c,∑B∈range 4,∑n∈range NG,tG x B n c d^2 := by
  classical
  let y:ℕ→ T4:=fun S a b c d=>if Se S a b c d then x a b c d else 0
  have se {S} (s:S<2) (a b c d):Se S a b c d↔xo (xo (ob 0 a) (ob 0 b)) (xo (ob 0 c) (ob 0 d))=S+1:=by rw [Se,xoe (lb4 ..) (lb4 ..) (by omega),lb2 0,lb2 0]
  have xl (a b c):xo a (xo b c)=xo b (xo a c):=by rw [←xoa,xoc a,xoa]
  have k {S} (s:S<2):=cert (x:=y S) s (by
    --> S : ℕ;  s : S < 2  ⊢ An (y S)
    constructor <;> intro a b c d <;> simp only [y,se s,xoa,neg_ite,neg_zero]
    --> a b c d : ℕ
    --> ⊢ (if xo (ob 0 b) (xo (ob 0 a) (xo (ob 0 c) (ob 0 d))) = S + 1 then x b a c d else 0) = if xo (ob 0 a) (xo (ob 0 b) (xo (ob 0 c) (ob 0 d))) = S + 1 then -x a b c d else 0
    · rw [h.a,xl]
    --> a b c d : ℕ
    --> ⊢ (if xo (ob 0 a) (xo (ob 0 c) (xo (ob 0 b) (ob 0 d))) = S + 1 then x a c b d else 0) = if xo (ob 0 a) (xo (ob 0 b) (xo (ob 0 c) (ob 0 d))) = S + 1 then -x a b c d else 0
    · rw [h.b,xl (ob 0 c)]
    --> a b c d : ℕ
    --> ⊢ (if xo (ob 0 a) (xo (ob 0 b) (xo (ob 0 d) (ob 0 c))) = S + 1 then x a b d c else 0) = if xo (ob 0 a) (xo (ob 0 b) (xo (ob 0 c) (ob 0 d))) = S + 1 then -x a b c d else 0
    · rw [h.c,xoc (ob 0 d)]) fun _ _ _ _ h=>if_neg h
  --> k : ∀ {S : ℕ}, S < 2 → 0 ≤ (S4 M fun a b c d => dg a b c d * y S a b c d ^ 2) + ∑ c ∈ range M, ∑ d ∈ range c, ∑ n ∈ range NG, tg (y S) c d n ^ 2
  refine (add_nonneg (k two_pos) (k one_lt_two)).trans ?_
  --> ⊢ (S4 M fun a b c d => dg a b c d * y 0 a b c d ^ 2) + ∑ c ∈ range M, ∑ d ∈ range c, ∑ n ∈ range NG, tg (y 0) c d n ^ 2 + ((S4 M fun a b c d => dg a b c d * y 1 a b c d ^ 2) + ∑ c ∈ range M, ∑ d ∈ range c, ∑ n ∈ range NG, tg (y 1) c d n ^ 2) ≤ …
  rw [add_add_add_comm];refine add_le_add (le_of_eq ?_) ?_
  --> ⊢ (… + S4 M …) = S4 M …
  · simp only [S4,←sum_add_distrib];sc a A;sc b B;sc c C;sc d D
    --> a : ℕ;  A : a < M;  b : ℕ;  B : b < a;  c : ℕ;  C : c < b;  d : ℕ;  D : d < c
    --> ⊢ dg a b c d * y 0 a b c d ^ 2 + dg a b c d * y 1 a b c d ^ 2 = dg a b c d * x a b c d ^ 2
    have:=o a A b (by omega) c (by omega) d (by omega)
    --> this : sg (ob 0 a) * sg (ob 0 b) * (sg (ob 0 c) * sg (ob 0 d)) = 1 → x a b c d = 0
    simp only [sg,←chx] at this;simp only [y,se two_pos,se one_lt_two]
    --> this : ch (1, 1) (xo (xo (ob 0 a) (ob 0 b)) (xo (ob 0 c) (ob 0 d))) = 1 → x a b c d = 0
    --> ⊢ dg a b c d * (if xo (xo (ob 0 a) (ob 0 b)) (xo (ob 0 c) (ob 0 d)) = 0 + 1 then x a b c d else 0) ^ 2 + dg a b c d * (if xo (xo (ob 0 a) (ob 0 b)) (xo (ob 0 c) (ob 0 d)) = 1 + 1 then x a b c d else 0) ^ 2 = dg a b c d * x a b c d ^ 2
    have l:=xo4 (xo (ob 0 a) (ob 0 b)) (xo (ob 0 c) (ob 0 d))
    --> l : xo (xo (ob 0 a) (ob 0 b)) (xo (ob 0 c) (ob 0 d)) < 4
    generalize xo (xo _ _) _=t at this l ⊢
    --> t : ℕ;  this : ch (1, 1) t = 1 → x a b c d = 0;  l : t < 4
    --> ⊢ dg a b c d * (if t = 0 + 1 then x a b c d else 0) ^ 2 + dg a b c d * (if t = 1 + 1 then x a b c d else 0) ^ 2 = dg a b c d * x a b c d ^ 2
    interval_cases t <;> simp [ch] at this <;> simp [this]
  --> ⊢ ∑ c ∈ range M, ∑ d ∈ range c, ∑ n ∈ range NG, tg (y 0) c d n ^ 2 + ∑ c ∈ range M, ∑ d ∈ range c, ∑ n ∈ range NG, tg (y 1) c d n ^ 2 ≤ ∑ c ∈ range M, ∑ d ∈ range c, ∑ B ∈ range 4, ∑ n ∈ range NG, tG x B n c d ^ 2
  rw [←sum_add_distrib];refine sum_le_sum fun c _=>?_
  --> c : ℕ;  x✝ : c ∈ range M
  --> ⊢ ∑ d ∈ range c, ∑ n ∈ range NG, tg (y 0) c d n ^ 2 + ∑ d ∈ range c, ∑ n ∈ range NG, tg (y 1) c d n ^ 2 ≤ ∑ d ∈ range c, ∑ B ∈ range 4, ∑ n ∈ range NG, tG x B n c d ^ 2
  rw [←sum_add_distrib];refine sum_le_sum fun d _=>?_
  --> d : ℕ;  x✝ : d ∈ range c
  --> ⊢ ∑ n ∈ range NG, tg (y 0) c d n ^ 2 + ∑ n ∈ range NG, tg (y 1) c d n ^ 2 ≤ …
  have e (S n) (N:n∈range NG):tg (y S) c d n^2=tG x (xo (S+1) (lb 2 c d)) n c d^2:=by
    have:=psum (u:=2) (by omega) (xo4 (S+1) (lb 2 c d)) fun a b=>gg (lb 2 a b) (px 2 a b) n*x a b c d
    --> this : ∑ p ∈ range (pn 2 (xo (S + 1) (lb 2 c d))), gg (lb 2 (pI 2 (xo (S + 1) (lb 2 c d)) p) (pJ 2 (xo (S + 1) (lb 2 c d)) p)) (px 2 (pI 2 (xo (S + 1) (lb 2 c d)) p) (pJ 2 (xo (S + 1) (lb 2 c d)) p)) n * x (pI 2 (xo (S + 1) (lb 2 c d)) p) (pJ 2 (xo (S + 1) (lb 2 c d)) p) c d = ∑ a ∈ range (ln 2), ∑ b ∈ range a, if lb 2 a b = xo (S + 1) (lb 2 c d) then gg (lb 2 a b) (px 2 a b) n * x a b c d else 0
    rw [lnM] at this;congr 1;refine Eq.trans ?_ (this.symm.trans ?_)
    --> this : … = ∑ a ∈ range M, …
    --> ⊢ tg (y S) c d n = ∑ a ∈ range M, ∑ b ∈ range a, if lb 2 a b = xo (S + 1) (lb 2 c d) then gg (lb 2 a b) (px 2 a b) n * x a b c d else 0
    · simp [tg,y,Se];sc a A;sc b B;/-> a : ℕ;  A : a < M;  b : ℕ;  B : b < a  ⊢ (gg (lb 2 a b) (px 2 a b) n * if lb 2 a b = xo (S + 1) (lb 2 c d) then x a b c d else 0) = … -/ split_ifs <;> simp_all
    --> this : … = ∑ a ∈ range M, …
    --> ⊢ ∑ p ∈ range (pn 2 (xo (S + 1) (lb 2 c d))), gg (lb 2 (pI 2 (xo (S + 1) (lb 2 c d)) p) (pJ 2 (xo (S + 1) (lb 2 c d)) p)) (px 2 (pI 2 (xo (S + 1) (lb 2 c d)) p) (pJ 2 (xo (S + 1) (lb 2 c d)) p)) n * x (pI 2 (xo (S + 1) (lb 2 c d)) p) (pJ 2 (xo (S + 1) (lb 2 c d)) p) c d = tG x (xo (S + 1) (lb 2 c d)) n c d
    · unfold tG;sc p P;/-> p : ℕ;  P : p < pn 2 (xo (S + 1) (lb 2 c d))  ⊢ … = GG 0 (xo (S + 1) (lb 2 c d)) n p * x (pI 2 (xo (S + 1) (lb 2 c d)) p) (pJ 2 (xo (S + 1) (lb 2 c d)) p) c d -/ simp [GG_,GGr,mem_range.1 N,f21 2 (by omega) _ (xo4 ..) p P]
  rw [sum_congr rfl (e 0),sum_congr rfl (e 1)]
  --> ⊢ ∑ x_1 ∈ range NG, tG x (xo (0 + 1) (lb 2 c d)) x_1 c d ^ 2 + ∑ x_1 ∈ range NG, tG x (xo (1 + 1) (lb 2 c d)) x_1 c d ^ 2 ≤ …
  exact add_le_sum (f:=fun B=>∑n∈range NG,tG x B n c d^2) (fun _ _=>by positivity) (mem_range.2 (xo4 ..)) (mem_range.2 (xo4 ..)) (by unfold xo;/-> ⊢ (0 + 1 + lb 2 c d) % 2 + 2 * (((0 + 1) / 2 + lb 2 c d / 2) % 2) ≠ (1 + 1 + lb 2 c d) % 2 + 2 * (((1 + 1) / 2 + lb 2 c d / 2) % 2) -/ omega)
lemma tGs (x c d) {K} (k:M≤K):∑B∈range 4,∑n∈range (gn 0 B),tG x B n c d^2=∑B∈range 4,∑n∈range NG,tG x B n c d^2+∑a∈range K,∑b∈range K,D0 a b*x a b c d^2 := by
  have:∑a∈range K,∑b∈range K,D0 a b*x a b c d^2=∑a∈range (ln 2),∑b∈range a,D0 a b*x a b c d^2:=by
    rw [lnM,←scut k];sc a A;split_ifs with h
    --> a : ℕ;  A : a < K;  h : a < M
    --> ⊢ ∑ b ∈ range K, D0 a b * x a b c d ^ 2 = ∑ b ∈ range a, D0 a b * x a b c d ^ 2
    · rw [←scut A.le];sc b B;split_ifs with h;rfl;/-> b : ℕ;  B : b < K;  h : ¬b < a  ⊢ D0 a b * x a b c d ^ 2 = 0 -/ simp [D0,h]
    --> a : ℕ;  A : a < K;  h : ¬a < M  ⊢ ∑ b ∈ range K, D0 a b * x a b c d ^ 2 = 0
    · simp [D0,h]
  rw [this,psum4 (by omega),←sum_add_distrib];sc B b
  --> B : ℕ;  b : B < 4
  --> ⊢ … = ∑ n ∈ range NG, tG x B n c d ^ 2 + ∑ p ∈ range (pn 2 B), D0 (pI 2 B p) (pJ 2 B p) * x (pI 2 B p) (pJ 2 B p) c d ^ 2
  rw [gn,if_pos rfl,sum_range_add,←scut (f24 B b).1];congr 1;sc p P
  --> p : ℕ;  P : p < pn 2 B
  --> ⊢ (if p < nd B then tG x B (NG + p) c d ^ 2 else 0) = D0 (pI 2 B p) (pJ 2 B p) * x (pI 2 B p) (pJ 2 B p) c d ^ 2
  have:=f21 2 (by omega) B b p P;rw [lnM] at this
  --> this : pI 2 B p < M ∧ pJ 2 B p < pI 2 B p ∧ lb 2 (pI 2 B p) (pJ 2 B p) = B ∧ px 2 (pI 2 B p) (pJ 2 B p) = p
  simp [D0,this,tG,GG_,GGr,dl,P,mul_pow]
lemma cert3 {x K} (h:An x) (o:Od x) (k:M≤K):0≤C4 K (fun a b c d=>eo (min a M)*x a b c d^2)+3*∑c∈range K,∑d∈range K,∑B∈range 4,∑n∈range (gn 0 B),tG x B n c d^2 := by
  have v:=h.v;unfold Va at v
  --> v : ∀ (a b c : ℕ), x a a b c = 0 ∧ x a b a c = 0 ∧ x a b c a = 0 ∧ x b a a c = 0 ∧ x b a c a = 0 ∧ x b c a a = 0
  have dm (a b):D0 (min a M) (min b M)=D0 a b:=by
    by_cases h:a<M∧b<a
    --> h : a < M ∧ b < a
    · rw [min_eq_left h.1.le,min_eq_left (by omega)]
    --> h : ¬(a < M ∧ b < a)
    · unfold D0;/-> ⊢ (if min a M < M ∧ min b M < min a M ∧ px 2 (min a M) (min b M) < nd (lb 2 (min a M) (min b M)) then sd (lb 2 (min a M) (min b M)) (px 2 (min a M) (min b M)) ^ 2 else 0) = if a < M ∧ b < a ∧ px 2 a b < nd (lb 2 a b) then sd (lb 2 a b) (px 2 a b) ^ 2 else 0 -/ rw [if_neg (by omega),if_neg (by omega)]
  have a:C4 K (fun a b c d=>eo (min a M)*x a b c d^2+3*(D0 a b*x a b c d^2))=6*S4 K fun a b c d=>dg (min a M) (min b M) (min c M) (min d M)*x a b c d^2:=by
    rw [sq4 _ _ (by simp [Va,v])];simp only [S4,mul_sum];sc a A;sc b B;sc c C;sc d D
    --> a : ℕ;  A : a < K;  b : ℕ;  B : b < a;  c : ℕ;  C : c < b;  d : ℕ;  D : d < c
    --> ⊢ p3 (fun b c d => … + (eo (min b M) * x b a c d ^ 2 + 3 * (D0 b a * x b a c d ^ 2)) + (eo (min b M) * x b c a d ^ 2 + 3 * (D0 b c * x b c a d ^ 2)) + (eo (min b M) * x b c d a ^ 2 + 3 * (D0 b c * x b c d a ^ 2))) b c d = 6 * (… * x a b c d ^ 2)
    simp only [p3,h.o B,h.o C,h.o D,h.o (C.trans B),h.o (D.trans C),h.o (D.trans (C.trans B)),dg,hh,dm];ring
  have b:S4 M (fun a b c d=>dg a b c d*x a b c d^2)≤S4 K fun a b c d=>dg (min a M) (min b M) (min c M) (min d M)*x a b c d^2:=by
    unfold S4;rw [←scut k];refine sum_le_sum fun a _=>?_;split_ifs with A
    --> a : ℕ;  x✝ : a ∈ range K;  A : a < M
    --> ⊢ ∑ b ∈ range a, ∑ c ∈ range b, ∑ d ∈ range c, (fun a b c d => dg a b c d * x a b c d ^ 2) a b c d ≤ ∑ b ∈ range a, ∑ c ∈ range b, ∑ d ∈ range c, (fun a b c d => …) a b c d
    · apply le_of_eq;sc b B;sc c C;sc d D;dsimp only;/-> b : ℕ;  B : b < a;  c : ℕ;  C : c < b;  d : ℕ;  D : d < c  ⊢ dg a b c d * x a b c d ^ 2 = dg (min a M) (min b M) (min c M) (min d M) * x a b c d ^ 2 -/ congr 2 <;> omega
    --> a : ℕ;  x✝ : a ∈ range K;  A : ¬a < M
    --> ⊢ 0 ≤ ∑ b ∈ range a, ∑ c ∈ range b, ∑ d ∈ range c, (fun a b c d => …) a b c d
    refine sum_nonneg fun b B=>sum_nonneg fun c C=>sum_nonneg fun d D=>mul_nonneg ?_ (sq_nonneg _)
    --> b : ℕ;  B : b ∈ range a;  c : ℕ;  C : c ∈ range b;  d : ℕ;  D : d ∈ range c
    --> ⊢ 0 ≤ dg (min a M) (min b M) (min c M) (min d M)
    rw [mem_range] at B C D;rw [min_eq_right (not_lt.1 A)]
    --> B : b < a;  C : c < b;  D : d < c  ⊢ 0 ≤ dg M (min b M) (min c M) (min d M)
    exact ((f28 (min b M) (by omega) (min c M) (by omega) (min d M) (by omega)).resolve_left (by omega)).resolve_left (by omega)
  have c:2*∑c∈range M,∑d∈range c,∑B∈range 4,∑n∈range NG,tG x B n c d^2≤∑c∈range K,∑d∈range K,∑B∈range 4,∑n∈range NG,tG x B n c d^2:=by
    rw [sq2 K];refine le_add_of_le_of_nonneg (le_trans (le_of_eq ?_) (sum_le_sum_of_subset_of_nonneg (range_mono k) fun _ _ _=>by positivity)) (by positivity)
    --> ⊢ … = ∑ i ∈ range M, ∑ b ∈ range i, (∑ B ∈ range 4, ∑ n ∈ range NG, tG x B n i b ^ 2 + ∑ B ∈ range 4, ∑ n ∈ range NG, tG x B n b i ^ 2)
    rw [mul_sum];sc c C;rw [mul_sum];sc d D;/-> c : ℕ;  C : c < M;  d : ℕ;  D : d < c  ⊢ 2 * … = ∑ B ∈ range 4, ∑ n ∈ range NG, tG x B n c d ^ 2 + ∑ B ∈ range 4, ∑ n ∈ range NG, tG x B n d c ^ 2 -/ simp only [tG,h.o D,mul_neg,sum_neg_distrib,neg_sq,two_mul]
  have:=cert2 h o
  --> this : 0 ≤ (S4 M fun a b c d => dg a b c d * x a b c d ^ 2) + ∑ c ∈ range M, ∑ d ∈ range c, ∑ B ∈ range 4, ∑ n ∈ range NG, tG x B n c d ^ 2
  simp only [tGs _ _ _ k,C4,sum_add_distrib,←mul_sum _ _ (3:ℝ)] at a ⊢
  --> a : ∑ x_1 ∈ range K, ∑ x_2 ∈ range K, ∑ x_3 ∈ range K, ∑ x_4 ∈ range K, eo (min x_1 M) * x x_1 x_2 x_3 x_4 ^ 2 + 3 * ∑ i ∈ range K, ∑ i_1 ∈ range K, ∑ i_2 ∈ range K, ∑ i_3 ∈ range K, D0 i i_1 * x i i_1 i_2 i_3 ^ 2 = …
  --> ⊢ 0 ≤ ∑ x_1 ∈ range K, ∑ x_2 ∈ range K, ∑ x_3 ∈ range K, ∑ x_4 ∈ range K, eo (min x_1 M) * x x_1 x_2 x_3 x_4 ^ 2 + 3 * (∑ x_1 ∈ range K, ∑ x_2 ∈ range K, ∑ B ∈ range 4, ∑ n ∈ range NG, tG x B n x_1 x_2 ^ 2 + ∑ x_1 ∈ range K, ∑ x_2 ∈ range K, ∑ a ∈ range K, ∑ b ∈ range K, D0 a b * x a b x_1 x_2 ^ 2)
  have:=sw22 (range K) (range K) fun a b c d=>D0 a b*x a b c d^2
  --> this : ∑ a ∈ range K, ∑ b ∈ range K, ∑ c ∈ range K, ∑ d ∈ range K, D0 a b * x a b c d ^ 2 = ∑ c ∈ range K, ∑ d ∈ range K, ∑ a ∈ range K, ∑ b ∈ range K, D0 a b * x a b c d ^ 2
  linarith

end
section
variable [Fact Facts]
abbrev Y := Fin 4→ X
abbrev X3 := X×X×X
def J1 (p:X×X3):Y := ![p.1,p.2.1,p.2.2.1,p.2.2.2]
def J2 (p:(X×X)×X×X):Y := ![p.1.1,p.1.2,p.2.1,p.2.2]
structure MP {α β:Type} [MeasureSpace α] [MeasureSpace β] (T:α→β):Prop where
  m:MeasurePreserving T
  e:MeasurableEmbedding T
section
variable {α β:Type} [MeasureSpace α] [MeasureSpace β] {T:α→β}
lemma MP.i (h:MP T) (f:β→ℝ):∫x,f (T x)=∫y,f y := h.m.integral_comp h.e f
lemma MP.n (h:MP T) (f:β→ℝ):Integrable (fun x=>f (T x))↔Integrable f := h.m.integrable_comp_emb h.e
lemma MP.g (h:MP T) {f} (g:Gd volume f):Gd volume fun x=>f (T x) := ⟨g.b.cmp h.m.measurable,(h.n f).2 g.i⟩
variable [SigmaFinite (volume:Measure α)] [SigmaFinite (volume:Measure β)]
lemma Gd.sl {f:α×β→ℝ} (g:Gd volume f):∀ᵐr,Gd volume fun x=>f (x,r) := (Integrable.prod_left_ae g.i).mono fun r h=>⟨g.b.cmp (by fun_prop),h⟩
def HI (f:β→ℝ) (c:ℝ) := Integrable f∧∫x,f x=c
lemma Gd.h {f:β→ℝ} (g:Gd volume f):HI f (∫x,f x) := ⟨g.i,rfl⟩
lemma HI.add {f g:β→ℝ} {a b} (h:HI f a) (k:HI g b):HI (fun x=>f x+g x) (a+b) := ⟨h.1.add k.1,by rw [integral_add h.1 k.1,h.2,k.2]⟩
lemma HI.sub {f g:β→ℝ} {a b} (h:HI f a) (k:HI g b):HI (fun x=>f x-g x) (a-b) := ⟨h.1.sub k.1,by rw [integral_sub h.1 k.1,h.2,k.2]⟩
lemma HI.mul {f:β→ℝ} {a} (h:HI f a) (c:ℝ):HI (fun x=>c*f x) (c*a) := ⟨h.1.const_mul c,by rw [integral_const_mul,h.2]⟩
lemma HI.sum {ι:Type} (s:Finset ι) {f:ι→β→ℝ} {a:ι→ℝ} (h:∀i∈s,HI (f i) (a i)):HI (fun x=>∑i∈s,f i x) (∑i∈s,a i) := ⟨integrable_finset_sum _ fun i I=>(h i I).1,(integral_finset_sum _ fun i I=>(h i I).1).trans (sum_congr rfl fun i I=>(h i I).2)⟩
lemma HI.le {f g:β→ℝ} {a b} (h:HI f a) (k:HI g b) (l:∀ᵐx,f x≤g x):a≤b := by rw [←h.2,←k.2];/-> ⊢ ∫ (x : β), f x ≤ ∫ (x : β), g x -/ exact integral_mono_ae h.1 k.1 l
lemma MP.f {J:α×β→ Y} (m:MP J) {f a} (h:HI f a):HI (fun r=>∫x,f (J (x,r))) a := ⟨Integrable.integral_prod_right ((m.n f).2 h.1),(integral_prod_symm _ ((m.n f).2 h.1)).symm.trans ((m.i f).trans h.2)⟩
lemma MP.dom {J:α×β→ Y} (m:MP J) {f:Y→ℝ} (F:Measurable f) (p:∀y,0≤f y) {g a} (h:HI g a) (l:∀ᵐr,Integrable (fun x=>f (J (x,r)))∧∫x,f (J (x,r))≤g r):Integrable f∧∫y,f y≤a := by
  have s:AEStronglyMeasurable (fun z=>f (J z)) (volume.prod volume):=(F.comp m.m.measurable).aestronglyMeasurable
  have i:Integrable f:=(m.n f).1 ((integrable_prod_iff' s).2 ⟨l.mono fun _ h=>h.1,h.1.mono' s.norm.prod_swap.integral_prod_right' (l.mono fun r h=>by
    --> r : β;  h : Integrable (fun x => f (J (x, r))) volume ∧ ∫ (x : α), f (J (x, r)) ≤ g r
    --> ⊢ ‖∫ (x : α), ‖f (J (x, r))‖‖ ≤ g r
    simp only [Real.norm_of_nonneg (p _)];rw [Real.norm_of_nonneg (integral_nonneg fun _=>p _)];/-> ⊢ ∫ (x : α), f (J (x, r)) ≤ g r -/ exact h.2)⟩)
  exact ⟨i,(m.f ⟨i,rfl⟩).le h (l.mono fun _ h=>h.2)⟩
end
lemma mJ:MP J1 := by
  have m:MeasurePreserving J1:=by
    have a:=(volume_preserving_piFinSuccAbove (fun _:Fin 4=>X) 0).symm
    --> a : MeasurePreserving (⇑(MeasurableEquiv.piFinSuccAbove (fun x => X) 0).symm) volume volume
    have b:=(volume_preserving_piFinSuccAbove (fun _:Fin 3=>X) 0).symm
    --> b : MeasurePreserving (⇑(MeasurableEquiv.piFinSuccAbove (fun x => X) 0).symm) volume volume
    have c:=(volume_preserving_finTwoArrow X).symm
    --> c : MeasurePreserving (⇑MeasurableEquiv.finTwoArrow.symm) volume volume
    have i:=MeasurePreserving.id (volume:Measure X)
    --> i : MeasurePreserving id volume volume
    convert! a.comp (i.prod (b.comp (i.prod c))) using 1
    --> ⊢ J1 = ⇑(MeasurableEquiv.piFinSuccAbove (fun x => X) 0).symm ∘ Prod.map id (⇑(MeasurableEquiv.piFinSuccAbove (fun x => X) 0).symm ∘ Prod.map id ⇑MeasurableEquiv.finTwoArrow.symm)
    funext p i;/-> p : X × X3;  i : Fin 4  ⊢ J1 p i = (… ∘ …) p i -/ fin_cases i <;> rfl
  exact ⟨m,m.measurable.measurableEmbedding (LeftInverse.injective (g:=fun y:Y=>(y 0,y 1,y 2,y 3)) fun _=>rfl)⟩
lemma m2:MP J2 := ⟨mJ.m.comp (volume_preserving_prodAssoc (α₁:=X) (β₁:=X) (γ₁:=X×X)),mJ.e.comp (MeasurableEquiv.prodAssoc (α:=X) (β:=X) (γ:=X×X)).measurableEmbedding⟩
lemma mpe (s:Equiv.Perm (Fin 4)):MP fun y:Y=>y∘s := ⟨volume_preserving_arrowCongr' s.symm (.refl X) (.id _),(MeasurableEquiv.arrowCongr' s.symm (.refl X)).measurableEmbedding⟩
def Dv (f:Y→ℝ) (i:Fin 4) (d:Fin 3) (y:Y) := fderiv ℝ f y (Pi.single i (Pi.single d 1))
structure Ni (f:Y→ℝ):Prop where
  c:ContDiff ℝ (⊤:ℕ∞) f
  g:Gd volume f
  d:∀d,Gd volume (Dv f 0 d)
  a:∀i j,i≠j→∀y,f (y∘Equiv.swap i j)= -f y
  o:∀y,f (fun i=>rf (1,1) (y i))= -f y
def Vc (x:X) := ∑A,1/ds x (nu A)
def NN (f:Y→ℝ) := ∫y,f y^2
def K0 (f:Y→ℝ) := ∑d,∫y,Dv f 0 d y^2
def V0 (V:X→ℝ) (f:Y→ℝ) := ∫y,V (y 0)*f y^2
def W0 (f:Y→ℝ) := ∫y,1/ds (y 0) (y 1)*f y^2
lemma pdJ {f:Y→ℝ} (c:ContDiff ℝ (⊤:ℕ∞) f) (r d):PD d (fun x=>f (J1 (x,r))) fun x=>Dv f 0 d (J1 (x,r)) := by
  intro x t
  --> x : Fin 3 → ℝ;  t : ℝ
  --> ⊢ HasDerivAt (fun t => (fun x => f (J1 (x, r))) (update x d t)) ((fun x => Dv f 0 d (J1 (x, r))) (update x d t)) t
  have:HasDerivAt (fun t=>J1 (update x d t,r)) (Pi.single 0 (Pi.single d 1)) t:=by
    rw [hasDerivAt_pi];intro i;fin_cases i
    --> ⊢ HasDerivAt (fun x_1 => J1 (update x d x_1, r) ((fun i => i) ⟨0, ⋯⟩)) (Pi.single 0 (Pi.single d 1) ((fun i => i) ⟨0, ⋯⟩)) t
    exacts [hasDerivAt_update x d t,hasDerivAt_const t r.1,hasDerivAt_const t r.2.1,hasDerivAt_const t r.2.2]
  exact (c.differentiable (by simp) _).hasFDerivAt.comp_hasDerivAt t this
lemma capi {f v k w:X→ℝ} {C:ℝ} (g:Gd volume f) (m:Measurable v) (p:∀x,0≤v x) (b:Bd k) (i:Integrable fun x=>w x*f x^2) (h:∫x,w x*f x^2≤C) (l:∀ᵐx,v x≤k x+0.000015*w x):Integrable (fun x=>v x*f x^2)∧∫x,v x*f x^2≤(∫x,k x*f x^2)+0.000015*C := by
  have a:=(Gd.mul b g.sq).h.add (HI.mul ⟨i,rfl⟩ 0.000015)
  --> a : HI (fun x => k x * f x ^ 2 + 15e-6 * (w x * f x ^ 2)) ((∫ (x : X), k x * f x ^ 2) + 15e-6 * ∫ (x : X), w x * f x ^ 2)
  have l:∀ᵐx,v x*f x^2≤k x*f x^2+0.000015*(w x*f x^2):=l.mono fun x h=>by nlinarith [sq_nonneg (f x)]
  have j:Integrable fun x=>v x*f x^2:=a.1.mono' (m.mul g.sq.b.m).aestronglyMeasurable (l.mono fun x h=>by rwa [Real.norm_of_nonneg (mul_nonneg (p x) (sq_nonneg _))])
  exact ⟨j,(HI.le ⟨j,rfl⟩ a l).trans (by linarith)⟩
section
variable {f:Y→ℝ} (h:Ni f)
include h
lemma Ni.s:∀ᵐr,Sm volume (fun x=>f (J1 (x,r))) fun d x=>Dv f 0 d (J1 (x,r)) := by
  filter_upwards [(mJ.g h.g).sl,ae_all_iff.2 fun d=>(mJ.g (h.d d)).sl] with r a b using ⟨a,b,pdJ h.c r⟩
lemma Ni.k:HI (fun r=>∑d,∫x,Dv f 0 d (J1 (x,r))^2) (K0 f) := HI.sum _ fun d _=>mJ.f (h.d d).sq.h
lemma Ni.vg {u} (U:u<4):HI (fun y=>Vg u (y 0)*f y^2) (V0 (Vg u) f) := (Gd.mul ((bVg U).cmp (measurable_pi_apply 0)) h.g.sq).h
lemma Ni.v:Integrable (fun y=>Vc (y 0)*f y^2)∧V0 Vc f≤V0 (Vg 0) f+0.000015*K0 f := by
  have:=h.g.b.m
  --> this : Measurable f
  have m:Measurable Vc:=by unfold Vc;/-> ⊢ Measurable fun x => ∑ A, 1 / ds x (nu A) -/ fun_prop
  have p (x):0≤Vc x:=by unfold Vc ds;/-> ⊢ 0 ≤ ∑ A, 1 / √(d2 x (nu A)) -/ positivity
  refine mJ.dom (f:=fun y=>Vc (y 0)*f y^2) (by fun_prop) (fun y=>mul_nonneg (p _) (sq_nonneg _)) ((mJ.f (h.vg four_pos)).add (h.k.mul _)) (h.s.mono fun r s=>?_)
  --> r : X3;  s : Sm volume (fun x => f (J1 (x, r))) fun d x => Dv f 0 d (J1 (x, r))
  --> ⊢ Integrable (fun x => Vc (J1 (x, r) 0) * f (J1 (x, r)) ^ 2) volume ∧ ∫ (x : X), Vc (J1 (x, r) 0) * f (J1 (x, r)) ^ 2 ≤ (∫ (x : X), Vg 0 (J1 (x, r) 0) * f (J1 (x, r)) ^ 2) + 15e-6 * ∑ d, ∫ (x : X), Dv f 0 d (J1 (x, r)) ^ 2
  have H:=hardy6 .univ (s.res _) HPc (by norm_num) (by simp)
  --> H : IntegrableOn (fun x => (∑ A, hw (1 / 2) (25000 / 3) (2500000000 / 9) 6e-5 (ds x (nu A))) * f (J1 (x, r)) ^ 2) Set.univ volume ∧ ∫ (x : X) in Set.univ, (∑ A, hw (1 / 2) (25000 / 3) (2500000000 / 9) 6e-5 (ds x (nu A))) * f (J1 (x, r)) ^ 2 ≤ ∑ d, ip (volume.restrict Set.univ) (fun x => Dv f 0 d (J1 (x, r))) fun x => Dv f 0 d (J1 (x, r))
  simp only [IntegrableOn,Measure.restrict_univ,ipsq] at H
  --> H : Integrable … volume ∧ ∫ (x : X), … ≤ ∑ x, ∫ (x_1 : X), Dv f 0 x (J1 (x_1, r)) ^ 2
  refine capi s.g m p (bVg four_pos) H.1 H.2 ?_
  --> ⊢ ∀ᵐ (x : X), Vc (J1 (x, r) 0) ≤ Vg 0 (J1 (x, r) 0) + 15e-6 * ∑ A, hw (1 / 2) (25000 / 3) (2500000000 / 9) 6e-5 (ds x (nu A))
  filter_upwards [ae_all_iff.2 fun A=>Measure.ae_ne volume (nu A)] with x n
  --> x : X;  n : ∀ (i : Fin 6), x ≠ nu i
  rw [Vg,mul_sum,←sum_add_distrib];/-> ⊢ Vc (J1 (x, r) 0) ≤ ∑ x_1, (Numerics.ker 0 (ds (J1 (x, r) 0) (nu x_1)) + 15e-6 * hw (1 / 2) (25000 / 3) (2500000000 / 9) 6e-5 (ds x (nu x_1))) -/ exact sum_le_sum fun A _=>ker0 two_pos (dsp (n A))
lemma Ni.w:Integrable (fun y=>1/ds (y 0) (y 1)*f y^2)∧W0 f≤(∫y,KW 1 (y 0,y 1)*f y^2)+0.000015*K0 f := by
  have:=h.g.b.m
  --> this : Measurable f
  refine mJ.dom (f:=fun y=>1/ds (y 0) (y 1)*f y^2) (by fun_prop) (fun y=>by unfold ds;positivity) ((mJ.f (Gd.mul ((bKW one_lt_two).cmp (m:=fun y:Y=>(y 0,y 1)) (by fun_prop)) h.g.sq).h).add (h.k.mul _)) (h.s.mono fun r s=>?_)
  --> r : X3;  s : Sm volume (fun x => f (J1 (x, r))) fun d x => Dv f 0 d (J1 (x, r))
  --> ⊢ Integrable (fun x => 1 / ds (J1 (x, r) 0) (J1 (x, r) 1) * f (J1 (x, r)) ^ 2) volume ∧ ∫ (x : X), 1 / ds (J1 (x, r) 0) (J1 (x, r) 1) * f (J1 (x, r)) ^ 2 ≤ (∫ (x : X), KW 1 (J1 (x, r) 0, J1 (x, r) 1) * f (J1 (x, r)) ^ 2) + 15e-6 * ∑ d, ∫ (x : X), Dv f 0 d (J1 (x, r)) ^ 2
  have H:=hardy s HPc r.1
  --> H : Integrable (fun x => hw (1 / 2) (25000 / 3) (2500000000 / 9) 6e-5 (ds x r.1) * f (J1 (x, r)) ^ 2) volume ∧ ∫ (x : X), hw (1 / 2) (25000 / 3) (2500000000 / 9) 6e-5 (ds x r.1) * f (J1 (x, r)) ^ 2 ≤ ∫ (x : X), ib r.1 6e-5 x * ∑ d, Dv f 0 d (J1 (x, r)) ^ 2
  refine capi (v:=fun x=>1/ds x r.1) (k:=fun x=>KW 1 (x,r.1)) s.g (by fun_prop) (fun y=>by unfold ds;positivity) ((bKW one_lt_two).cmp (by fun_prop)) H.1 (H.2.trans ?_) ((Measure.ae_ne volume r.1).mono fun x n=>ker0 one_lt_two (dsp n))
  --> ⊢ ∫ (x : X), ib r.1 6e-5 x * ∑ d, Dv f 0 d (J1 (x, r)) ^ 2 ≤ ∑ d, ∫ (x : X), Dv f 0 d (J1 (x, r)) ^ 2
  refine (Gd.mul (gib _ _).b (Gd.sum fun d=>(s.h d).sq)).h.le (HI.sum _ fun d _=>(s.h d).sq.h) (.of_forall fun x=>mul_le_of_le_one_left (by positivity) ?_)
  --> x : X  ⊢ ib r.1 6e-5 x ≤ 1
  unfold ib;/-> ⊢ (if ds x r.1 < 6e-5 then 1 else 0) ≤ 1 -/ split_ifs <;> norm_num
lemma Ni.sq (s:Equiv.Perm (Fin 4)):∀y,f (y∘s)^2=f y^2 := by
  induction s using Equiv.Perm.swap_induction_on with
  --> ⊢ ∀ (y : Fin 4 → X), f (y ∘ ⇑1) ^ 2 = f y ^ 2
  | one=>simp
  --> i j : Fin 4;  n : i ≠ j;  k : ∀ (y : Fin 4 → X), f (y ∘ ⇑s) ^ 2 = f y ^ 2
  --> ⊢ ∀ (y : Fin 4 → X), f (y ∘ ⇑(Equiv.swap i j * s)) ^ 2 = f y ^ 2
  | swap_mul s i j n k=>intro y;/-> y : Fin 4 → X -/ exact (k (y∘Equiv.swap i j)).trans (by rw [h.a i j n,neg_sq])
lemma Ni.dv {i} (n:i≠0) (d y):Dv f i d y= -Dv f 0 d (y∘Equiv.swap i 0) := by
  let L:Y→L[ℝ]Y:=ContinuousLinearMap.pi fun j=>.proj (Equiv.swap i 0 j)
  have a:=((h.c.differentiable (by simp) (L y)).hasFDerivAt.comp y L.hasFDerivAt).neg
  --> a : HasFDerivAt (-f ∘ ⇑L) (-fderiv ℝ f (L y) ∘SL L) y
  rw [show -(f ∘ L)=f from funext fun y=>neg_eq_iff_eq_neg.2 (h.a i 0 n y)] at a
  --> a : HasFDerivAt f (-fderiv ℝ f (L y) ∘SL L) y
  have e (v:X):L (Pi.single i v)=Pi.single 0 v:=by funext j;/-> j : Fin 4  ⊢ L (Pi.single i v) j = Pi.single 0 v j -/ simp [L,Pi.single_apply,Equiv.swap_apply_eq_iff]
  rw [Dv,a.fderiv,Dv,←e];/-> ⊢ (-fderiv ℝ f (L y) ∘SL L) (Pi.single i (Pi.single d 1)) = -(fderiv ℝ f (y ∘ ⇑(Equiv.swap i 0))) (L (Pi.single i (Pi.single d 1))) -/ rfl
lemma Ni.gd (i d):Gd volume (Dv f i d) := by
  by_cases n:i=0;/-> n : i = 0 -/ exact n▸h.d d
  --> n : ¬i = 0
  rw [funext (h.dv n d)];/-> ⊢ Gd volume fun x => -Dv f 0 d (x ∘ ⇑(Equiv.swap i 0)) -/ simpa using Gd.mul (.const (-1)) ((mpe (.swap i 0)).g (h.d d))
def Co (y:Y) := ∑i,(∑j∈Iio i,1/ds (y i) (y j)-Vc (y i))
def En (f:Y→ℝ) := ∫y,(1/2*∑i,∑d,Dv f i d y^2+Co y*f y^2)
lemma Ni.co:HI (fun y=>Co y*f y^2) (6*W0 f-4*V0 Vc f) := by
  have p {w:Y→ℝ} (i:Integrable fun y=>w y*f y^2) (s:Equiv.Perm (Fin 4)):HI (fun y:Y=>w (y∘s)*f y^2) (∫y,w y*f y^2):=by
    have k:HI (fun y:Y=>w (y∘s)*f (y∘s)^2) (∫y,w y*f y^2):=⟨((mpe s).n _).2 i,(mpe s).i fun y=>w y*f y^2⟩
    simpa only [h.sq s] using k
  have v (i):HI (fun y:Y=>Vc (y i)*f y^2) (V0 Vc f):=by simpa [V0] using p h.v.1 (.swap 0 i)
  have w (i j:Fin 4) (l:j∈Iio i):HI (fun y:Y=>1/ds (y i) (y j)*f y^2) (W0 f):=by
    obtain ⟨s,rfl,rfl⟩:=(by decide +kernel:∀i j:Fin 4,j< i→∃s:Equiv.Perm (Fin 4),s 0=i∧s 1=j) i j (mem_Iio.1 l)
    --> s : Equiv.Perm (Fin 4);  l : s 1 ∈ Iio (s 0)
    --> ⊢ HI (fun y => 1 / ds (y (s 0)) (y (s 1)) * f y ^ 2) (W0 f)
    exact p h.w.1 s
  convert! HI.sum univ fun i _=>(HI.sum _ (w i)).sub (v i) using 1
  --> ⊢ (fun y => Co y * f y ^ 2) = fun x => ∑ i, (∑ i_1 < i, 1 / ds (x i) (x i_1) * f x ^ 2 - Vc (x i) * f x ^ 2)
  · simp only [Co,sum_mul,sub_mul]
  --> ⊢ 6 * W0 f - 4 * V0 Vc f = ∑ i, (∑ i < i, W0 f - V0 Vc f)
  · simp [Fin.sum_univ_four];/-> ⊢ 6 * W0 f = W0 f + 2 * W0 f + 3 * W0 f -/ ring
lemma Ni.en:En f=2*K0 f+(6*W0 f-4*V0 Vc f) := by
  have k (i):HI (fun y=>∑d,Dv f i d y^2) (K0 f):=HI.sum _ fun d _=>⟨(h.gd i d).sq.i,by
    --> i : Fin 4;  d : Fin 3;  x✝ : d ∈ univ
    --> ⊢ ∫ (x : Y), (fun y => Dv f i d y ^ 2) x = ∫ (y : Y), Dv f 0 d y ^ 2
    by_cases n:i=0;rw [n]
    --> n : ¬i = 0
    simp only [h.dv n,neg_sq];/-> ⊢ ∫ (x : Y), Dv f 0 d (x ∘ ⇑(Equiv.swap i 0)) ^ 2 = ∫ (y : Y), Dv f 0 d y ^ 2 -/ exact (mpe _).i fun y=>Dv f 0 d y^2⟩
  rw [En,(((HI.sum univ fun i _=>k i).mul (1/2)).add h.co).2];simp;/-> ⊢ 2⁻¹ * (4 * K0 f) = 2 * K0 f -/ ring
lemma Ni.low:(EL-0.000012)*NN f≤En f := by
  obtain ⟨e,E,ep⟩:=frext (oph two_pos) (gph 0)
  --> e : ℕ → X → ℝ;  E : Fr volume e;  ep : ∀ i < no 0, e i = ph 0 i
  rw [f18.1] at ep
  --> ep : ∀ i < M, e i = ph 0 i
  let x:T4:=fun a b c d=>∫y:Y,e a (y 0)*e b (y 1)*e c (y 2)*e d (y 3)*f y
  have an:An x:=by
    constructor <;> intro a b c d <;> simp only [x] <;> rw [←integral_neg]
    --> a b c d : ℕ
    --> ⊢ ∫ (y : Y), e b (y 0) * e a (y 1) * e c (y 2) * e d (y 3) * f y = ∫ (a_1 : Y), -(e a (a_1 0) * e b (a_1 1) * e c (a_1 2) * e d (a_1 3) * f a_1)
    on_goal 1=>rw [←(mpe (.swap 0 1)).i]
    on_goal 2=>rw [←(mpe (.swap 1 2)).i]
    on_goal 3=>rw [←(mpe (.swap 2 3)).i]
    --> ⊢ ∫ (x : Y), e b ((x ∘ ⇑(Equiv.swap 0 1)) 0) * e a ((x ∘ ⇑(Equiv.swap 0 1)) 1) * e c ((x ∘ ⇑(Equiv.swap 0 1)) 2) * e d ((x ∘ ⇑(Equiv.swap 0 1)) 3) * f (x ∘ ⇑(Equiv.swap 0 1)) = …
    all_goals congr 1;ext y;rw [h.a _ _ (by decide)];simp only [comp,Equiv.swap_apply_def,Fin.reduceEq,if_true,if_false];ring
  have od:Od x:=by
    intro a A b B c C d D s
    --> a : ℕ;  A : a < M;  b : ℕ;  B : b < M;  c : ℕ;  C : c < M;  d : ℕ;  D : d < M
    --> s : sg (ob 0 a) * sg (ob 0 b) * (sg (ob 0 c) * sg (ob 0 d)) = 1  ⊢ x a b c d = 0
    simp only [x,ep,A,B,C,D]
    --> ⊢ ∫ (y : Y), ph 0 a (y 0) * ph 0 b (y 1) * ph 0 c (y 2) * ph 0 d (y 3) * f y = 0
    have g (a) (i:Fin 4):Bd fun y:Y=>ph 0 a (y i):=(gph 0 a).b.cmp (measurable_pi_apply i)
    have p {a} (A:a<M):=pph two_pos (A.trans_eq f18.1.symm) (1,1)
    --> p : ∀ {a : ℕ}, a < M → ∀ (x : X), ph 0 a (rf (1, 1) x) = ch (1, 1) (ob 0 a) * ph 0 a x
    refine odd0 (s:=1) (t:= -1) (volume_preserving_pi fun _:Fin 4=>mrf (1,1)) ((((g a 0).mul (g b 1)).mul (g c 2)).mul (g d 3)) h.g.b (fun y=>?_) (fun y=>by simp [h.o]) (by simp)
    --> y : Fin 4 → X
    --> ⊢ ph 0 a ((fun i => rf (1, 1) (y i)) 0) * ph 0 b ((fun i => rf (1, 1) (y i)) 1) * ph 0 c ((fun i => rf (1, 1) (y i)) 2) * ph 0 d ((fun i => rf (1, 1) (y i)) 3) = 1 * (… * ph 0 d (y 3))
    rw [←s];simp only [p A,p B,p C,p D,sg];/-> ⊢ ch (1, 1) (ob 0 a) * ph 0 a (y 0) * (ch (1, 1) (ob 0 b) * ph 0 b (y 1)) * (ch (1, 1) (ob 0 c) * ph 0 c (y 2)) * (ch (1, 1) (ob 0 d) * ph 0 d (y 3)) = ch (1, 1) (ob 0 a) * ch (1, 1) (ob 0 b) * (ch (1, 1) (ob 0 c) * ch (1, 1) (ob 0 d)) * … -/ ring
  have x1 (a b c d):ip (volume.prod (volume.prod (volume.prod volume))) (tp (e a) (tp (e b) (tp (e c) (e d)))) (fun z=>f (J1 z))=x a b c d:=by
    simp only [x];rw [←mJ.i];simp only [ip,tp,mul_assoc];/-> ⊢ ∫ (x : X × X × X × X), e a x.1 * (e b x.2.1 * (e c x.2.2.1 * (e d x.2.2.2 * f (J1 x)))) ∂volume.prod (volume.prod (volume.prod volume)) = ∫ (x : X × X3), e a (J1 x 0) * (e b (J1 x 1) * (e c (J1 x 2) * (e d (J1 x 3) * f (J1 x)))) -/ rfl
  have x2 (a b c d):ip (volume.prod (volume.prod volume)) (tp (tp (e a) (e b)) (tp (e c) (e d))) (fun z=>f (J2 z))=x a b c d:=by
    simp only [x];rw [←m2.i];simp only [ip,tp,mul_assoc];/-> ⊢ ∫ (x : (X × X) × X × X), e a x.1.1 * (e b x.1.2 * (e c x.2.1 * (e d x.2.2 * f (J2 x)))) ∂volume.prod (volume.prod volume) = ∫ (x : (X × X) × X × X), e a (J2 x 0) * (e b (J2 x 1) * (e c (J2 x 2) * (e d (J2 x 3) * f (J2 x)))) -/ rfl
  have g1:=mJ.g h.g;have g2:=m2.g h.g
  --> g1 : Gd volume fun x => f (J1 x);  g2 : Gd volume fun x => f (J2 x)
  have tr {ι:Type} {s:ℕ→ Finset ι} (t:Tendsto s atTop atTop):Tendsto (fun K=>range K×ˢs K) atTop atTop:=by
    classical
    refine tendsto_atTop.2 fun u=>?_
    --> u : Finset (ℕ × ι)  ⊢ ∀ᶠ (a : ℕ) in atTop, u ⊆ range a ×ˢ s a
    filter_upwards [tendsto_atTop.1 t (u.image Prod.snd),tendsto_atTop.1 tendsto_finset_range (u.image Prod.fst)] with K a b using subset_product.trans (product_subset_product b a)
  have t2:=tr tendsto_finset_range
  --> t2 : Tendsto (fun K => range K ×ˢ range K) atTop atTop
  let P:=fun a=>∫r,(ip volume (ph 0 a) fun x=>f (J1 (x,r)))^2
  let R:=fun B n=>∫r,(ip volume (pf 0 B n) fun x=>f (J2 (x,r)))^2
  have o1:∑a∈range M,AA a*P a≤0.99997/2*K0 f-V0 (Vg 0) f-La*NN f:=by
    refine (HI.sum _ fun a _=>HI.mul ⟨(co2 g1.l2 (gph 0 a).l2).integrable_sq,rfl⟩ (AA a)).le (((h.k.mul _).sub (mJ.f (h.vg four_pos))).sub ((mJ.f h.g.sq.h).mul La)) (h.s.mono fun r s=>(leh s).trans_eq ?_)
    --> r : X3;  s : Sm volume (fun x => f (J1 (x, r))) fun d x => Dv f 0 d (J1 (x, r))
    --> ⊢ (Q volume 0.99997 (Vg 0) La (fun x => f (J1 (x, r))) fun d x => Dv f 0 d (J1 (x, r))) = ((0.99997 / 2 * ∑ d, ∫ (x : X), Dv f 0 d (J1 (x, r)) ^ 2) - ∫ (x : X), Vg 0 (J1 (x, r) 0) * f (J1 (x, r)) ^ 2) - La * ∫ (x : X), f (J1 (x, r)) ^ 2
    simp only [Q,kin,ip,pow_two,mul_assoc,show ∀x,J1 (x,r) 0=x from fun _=>rfl];/-> ⊢ 0.99997 * ((∑ d, ∫ (x : X), Dv f 0 d (J1 (x, r)) * Dv f 0 d (J1 (x, r)) ∂volume) / 2) - ∫ (x : X), Vg 0 x * (f (J1 (x, r)) * f (J1 (x, r))) ∂volume - La * ∫ (x : X), f (J1 (x, r)) * f (J1 (x, r)) ∂volume = ((0.99997 / 2 * ∑ x, ∫ (x_1 : X), Dv f 0 x (J1 (x_1, r)) * Dv f 0 x (J1 (x_1, r))) - ∫ (x : X), Vg 0 x * (f (J1 (x, r)) * f (J1 (x, r)))) - La * ∫ (x : X), f (J1 (x, r)) * f (J1 (x, r)) -/ ring
  have o2:∑B∈range 4,∑n∈range (gn 0 B),R B n≤2*(W0 f+0.000002*NN f):=by
    refine (HI.sum _ fun B _=>HI.sum _ fun n _=>⟨(co2 g2.l2 (gpf 0 B n).l2).integrable_sq,rfl⟩).le ((m2.f (HI.add ⟨h.w.1,rfl⟩ (h.g.sq.h.mul 0.000002))).mul 2) ?_
    --> ⊢ ∀ᵐ (x : X × X), ∑ i ∈ range 4, ∑ i_1 ∈ range (gn 0 i), (ip volume (pf 0 i i_1) fun x_1 => f (J2 (x_1, x))) ^ 2 ≤ 2 * ∫ (x_1 : X × X), 1 / ds (J2 (x_1, x) 0) (J2 (x_1, x) 1) * f (J2 (x_1, x)) ^ 2 + 2e-6 * f (J2 (x_1, x)) ^ 2
    filter_upwards [g2.sl,Integrable.prod_left_ae ((m2.n _).2 h.w.1)] with r a b using two a b
  have o3 (K):4*∑c∈range K,∑d∈range K,∑B∈range 4,∑n∈range (gn 0 B),tG x B n c d^2≤∑B∈range 4,∑n∈range (gn 0 B),R B n:=by
    rw [←sum_product',sum_comm,mul_sum];refine sum_le_sum fun B b=>?_
    --> B : ℕ;  b : B ∈ range 4
    --> ⊢ 4 * ∑ x_1 ∈ range K ×ˢ range K, ∑ n ∈ range (gn 0 B), tG x B n x_1.1 x_1.2 ^ 2 ≤ ∑ n ∈ range (gn 0 B), R B n
    rw [sum_comm,mul_sum];refine sum_le_sum fun n _=>le_trans (le_of_eq ?_) (sum_le_hasSum (range K×ˢrange K) (fun _ _=>sq_nonneg _) ((E.prod E).sl g2.l2 (gpf 0 B n).l2))
    --> n : ℕ;  x✝ : n ∈ range (gn 0 B)
    --> ⊢ 4 * ∑ x_1 ∈ range K ×ˢ range K, tG x B n x_1.1 x_1.2 ^ 2 = ∑ i ∈ range K ×ˢ range K, (ip (volume.prod (volume.prod volume)) (tp (pf 0 B n) (tp (e i.1) (e i.2))) fun x => f (J2 x)) ^ 2
    rw [mul_sum];refine sum_congr rfl fun q _=>?_
    --> q : ℕ × ℕ;  x✝ : q ∈ range K ×ˢ range K
    --> ⊢ 4 * tG x B n q.1 q.2 ^ 2 = (ip (volume.prod (volume.prod volume)) (tp (pf 0 B n) (tp (e q.1) (e q.2))) fun x => f (J2 x)) ^ 2
    have l:=tp2 (E.l q.1) (E.l q.2)
    --> l : MemLp (tp (e q.1) (e q.2)) 2 (volume.prod volume)
    have:tp (pf 0 B n) (tp (e q.1) (e q.2))=lc (range (pn 2 B)) (GG 0 B n) fun p z=>tp (tp (e (pI 2 B p)) (e (pJ 2 B p))) (tp (e q.1) (e q.2)) z-tp (tp (e (pJ 2 B p)) (e (pI 2 B p))) (tp (e q.1) (e q.2)) z:=by
      ext z;simp only [tp,pf,lc,wd,sum_mul];sc p p'
      --> z : (X × X) × X × X;  p : ℕ;  p' : p < pn 2 B
      --> ⊢ GG 0 B n p * (ph 0 (pI (0 + 2) B p) z.1.1 * ph 0 (pJ (0 + 2) B p) z.1.2 - ph 0 (pJ (0 + 2) B p) z.1.1 * ph 0 (pI (0 + 2) B p) z.1.2) * (e q.1 z.2.1 * e q.2 z.2.2) = GG 0 B n p * (e (pI 2 B p) z.1.1 * e (pJ 2 B p) z.1.2 * (e q.1 z.2.1 * e q.2 z.2.2) - e (pJ 2 B p) z.1.1 * e (pI 2 B p) z.1.2 * (e q.1 z.2.1 * e q.2 z.2.2))
      obtain ⟨i,j,_⟩:=f21 2 (by omega) B (mem_range.1 b) p p';rw [lnM] at i
      --> i : pI 2 B p < M;  j : pJ 2 B p < pI 2 B p
      --> right✝ : lb 2 (pI 2 B p) (pJ 2 B p) = B ∧ px 2 (pI 2 B p) (pJ 2 B p) = p
      rw [ep _ i,ep _ (j.trans i)];/-> ⊢ … = GG 0 B n p * (ph 0 (pI 2 B p) z.1.1 * ph 0 (pJ 2 B p) z.1.2 * (e q.1 z.2.1 * e q.2 z.2.2) - ph 0 (pJ 2 B p) z.1.1 * ph 0 (pI 2 B p) z.1.2 * (e q.1 z.2.1 * e q.2 z.2.2)) -/ ring
    have L (a b):=tp2 (μ:=volume) (tp2 (E.l a) (E.l b)) l
    --> L : ∀ (a b : ℕ), MemLp (tp (tp (e a) (e b)) (tp (e q.1) (e q.2))) 2 (volume.prod (volume.prod volume))
    rw [this,ipl2 (by exact fun p=>(L _ _).sub (L _ _)) (by exact g2.l2),show ∀t:ℝ,4*t^2=(2*t)^2 by intro t;ring,tG,mul_sum];congr 1;sc p p'
    --> p : ℕ;  p' : p < pn 2 B
    --> ⊢ 2 * (GG 0 B n p * x (pI 2 B p) (pJ 2 B p) q.1 q.2) = GG 0 B n p * ip (volume.prod (volume.prod volume)) (fun z => tp (tp (e (pI 2 B p)) (e (pJ 2 B p))) (tp (e q.1) (e q.2)) z - tp (tp (e (pJ 2 B p)) (e (pI 2 B p))) (tp (e q.1) (e q.2)) z) fun x => f (J2 x)
    rw [ips (L _ _) (L _ _) g2.l2,x2,x2,an.a (pI 2 B p)];/-> ⊢ … = GG 0 B n p * (x (pI 2 B p) (pJ 2 B p) q.1 q.2 - -x (pI 2 B p) (pJ 2 B p) q.1 q.2) -/ ring
  have l1:Tendsto (fun K=>C4 K fun a b c d=>x a b c d^2) atTop (𝓝 (NN f)):=by
    have:=Tendsto.comp ((E.prod (E.prod (E.prod E))).s _ g1.l2) (tr (tr t2))
    --> this : Tendsto ((fun s => ∑ b ∈ s, (fun i => (ip (volume.prod (volume.prod (volume.prod volume))) (tp (e i.1) (tp (e i.2.1) (tp (e i.2.2.1) (e i.2.2.2)))) fun x => f (J1 x)) ^ 2) b) ∘ fun K => range K ×ˢ range K ×ˢ range K ×ˢ range K) atTop (𝓝 (ip (volume.prod (volume.prod (volume.prod volume))) (fun x => f (J1 x)) fun x => f (J1 x)))
    simp only [comp_def,x1,sum_product,ipsq] at this
    --> this : Tendsto (fun x_1 => ∑ x_2 ∈ range x_1, ∑ x_3 ∈ range x_1, ∑ x_4 ∈ range x_1, ∑ x_5 ∈ range x_1, x x_2 x_3 x_4 x_5 ^ 2) atTop (𝓝 (∫ (x : X × X × X × X), f (J1 x) ^ 2 ∂volume.prod (volume.prod (volume.prod volume))))
    rw [NN,←mJ.i];/-> ⊢ Tendsto (fun K => C4 K fun a b c d => x a b c d ^ 2) atTop (𝓝 (∫ (x : X × X3), f (J1 x) ^ 2)) -/ exact this
  have l2 (a) (A:a∈range M):Tendsto (fun K=>∑b∈range K,∑c∈range K,∑d∈range K,x a b c d^2) atTop (𝓝 (P a)):=by
    have:=Tendsto.comp ((E.prod (E.prod E)).sl g1.l2 (E.l a)) (tr t2)
    --> this : Tendsto ((fun s => ∑ b ∈ s, (fun j => (ip (volume.prod (volume.prod (volume.prod volume))) (tp (e a) (tp (e j.1) (tp (e j.2.1) (e j.2.2)))) fun x => f (J1 x)) ^ 2) b) ∘ fun K => range K ×ˢ range K ×ˢ range K) atTop (𝓝 (∫ (y : X × X × X), (ip volume (e a) fun x => f (J1 (x, y))) ^ 2 ∂volume.prod (volume.prod volume)))
    simp only [comp_def,x1,sum_product] at this
    --> this : Tendsto (fun x_1 => ∑ x_2 ∈ range x_1, ∑ x_3 ∈ range x_1, ∑ x_4 ∈ range x_1, x a x_2 x_3 x_4 ^ 2) atTop …
    rw [ep a (mem_range.1 A)] at this;/-> this : Tendsto … atTop (𝓝 (∫ (y : X × X × X), (ip volume (ph 0 a) fun x => f (J1 (x, y))) ^ 2 ∂volume.prod (volume.prod volume))) -/ exact this
  have l:= (l1.const_mul (La-EL/4)).add (tendsto_finset_sum _ fun a A=>(l2 a A).const_mul (AA a))
  --> l : Tendsto (fun x_1 => ((La - EL / 4) * C4 x_1 fun a b c d => x a b c d ^ 2) + ∑ c ∈ range M, AA c * ∑ b ∈ range x_1, ∑ c_1 ∈ range x_1, ∑ d ∈ range x_1, x c b c_1 d ^ 2) atTop (𝓝 ((La - EL / 4) * NN f + ∑ c ∈ range M, AA c * P c))
  have:=ge_of_tendsto (b:= -(3/2)*(W0 f+0.000002*NN f)) l (by
    --> ⊢ ∀ᶠ (c : ℕ) in atTop, -(3 / 2) * (W0 f + 2e-6 * NN f) ≤ ((La - EL / 4) * C4 c fun a b c d => x a b c d ^ 2) + ∑ c_1 ∈ range M, AA c_1 * ∑ b ∈ range c, ∑ c_2 ∈ range c, ∑ d ∈ range c, x c_1 b c_2 d ^ 2
    filter_upwards [eventually_ge_atTop M] with K k
    --> K : ℕ;  k : M ≤ K
    --> ⊢ -(3 / 2) * (W0 f + 2e-6 * NN f) ≤ ((La - EL / 4) * C4 K fun a b c d => x a b c d ^ 2) + ∑ c ∈ range M, AA c * ∑ b ∈ range K, ∑ c_1 ∈ range K, ∑ d ∈ range K, x c b c_1 d ^ 2
    have c:=cert3 an od k
    --> c : 0 ≤ (C4 K fun a b c d => eo (min a M) * x a b c d ^ 2) + 3 * ∑ c ∈ range K, ∑ d ∈ range K, ∑ B ∈ range 4, ∑ n ∈ range (gn 0 B), tG x B n c d ^ 2
    have ee (a):eo (min a M)=La-EL/4+if a<M then AA a else 0:=by
      by_cases A:a<M
      --> A : a < M
      · simp [eo,A,A.le]
      --> A : ¬a < M
      · simp [eo,A]
    simp only [C4,←mul_sum] at c ⊢
    --> c : 0 ≤ ∑ x_1 ∈ range K, eo (min x_1 M) * ∑ i ∈ range K, ∑ i_1 ∈ range K, ∑ i_2 ∈ range K, x x_1 i i_1 i_2 ^ 2 + …
    --> ⊢ -(3 / 2) * (W0 f + 2e-6 * NN f) ≤ (La - EL / 4) * ∑ x_1 ∈ range K, ∑ x_2 ∈ range K, ∑ x_3 ∈ range K, ∑ x_4 ∈ range K, x x_1 x_2 x_3 x_4 ^ 2 + …
    simp only [ee,add_mul,sum_add_distrib,ite_mul,zero_mul,scut k,←mul_sum] at c
    --> c : 0 ≤ (La - EL / 4) * ∑ i ∈ range K, ∑ i_1 ∈ range K, ∑ i_2 ∈ range K, ∑ i_3 ∈ range K, x i i_1 i_2 i_3 ^ 2 + ∑ i ∈ range M, AA i * ∑ i_1 ∈ range K, ∑ i_2 ∈ range K, ∑ i_3 ∈ range K, x i i_1 i_2 i_3 ^ 2 + …
    linarith [o3 K])
  --> this : -(3 / 2) * (W0 f + 2e-6 * NN f) ≤ (La - EL / 4) * NN f + ∑ c ∈ range M, AA c * P c
  rw [h.en];/-> ⊢ (EL - 12e-6) * NN f ≤ 2 * K0 f + (6 * W0 f - 4 * V0 Vc f) -/ linarith [h.v.2]
end

end
section
variable [Fact Facts]
lemma ten {α β ι:Type} [DecidableEq ι] [MeasureSpace α] [MeasureSpace β] [SigmaFinite (volume:Measure α)] [SigmaFinite (volume:Measure β)] {s:Finset ι} {e:ι→β→ℝ} {U:ι→α→ℝ} {w:α→ℝ} (o:ON volume s e) (E:∀i,Gd volume (e i)) (u:∀i,Gd volume (U i)) (W:Bd w):∫z:α×β,w z.1*(∑q∈s,U q z.1*e q z.2)^2=∑q∈s,ip volume (fun x=>w x*U q x) (U q) := by
  have h:=ipwl (s:=s) (t:=s) (c:=fun _=>1) (d:=fun _=>1) (W.cmp measurable_fst) (fun i=>gtp (u i) (E i)) (fun i=>gtp (u i) (E i))
  --> h : ip (volume.prod volume) (fun x => w x.1 * lc s (fun x => 1) (fun i => tp (U i) (e i)) x) (lc s (fun x => 1) fun i => tp (U i) (e i)) = ∑ i ∈ s, ∑ j ∈ s, 1 * ip (volume.prod volume) (fun x => w x.1 * tp (U i) (e i) x) (tp (U j) (e j)) * 1
  refine Eq.trans ?_ (h.trans ?_)
  --> ⊢ … = ip (volume.prod volume) (fun x => w x.1 * lc s (fun x => 1) (fun i => tp (U i) (e i)) x) (lc s (fun x => 1) fun i => tp (U i) (e i))
  · simp only [ip,lc,tp,one_mul,sq,mul_assoc];/-> ⊢ ∫ (z : α × β), w z.1 * ((∑ q ∈ s, U q z.1 * e q z.2) * ∑ q ∈ s, U q z.1 * e q z.2) = ∫ (x : α × β), w x.1 * ((∑ i ∈ s, U i x.1 * e i x.2) * ∑ i ∈ s, U i x.1 * e i x.2) ∂volume.prod volume -/ rfl
  --> ⊢ ∑ i ∈ s, ∑ j ∈ s, 1 * ip (volume.prod volume) (fun x => w x.1 * tp (U i) (e i) x) (tp (U j) (e j)) * 1 = …
  refine sum_congr rfl fun i I=>?_
  --> i : ι;  I : i ∈ s  ⊢ … = ip volume (fun x => w x * U i x) (U i)
  have k:(fun x:α×β=>w x.1*tp (U i) (e i) x)=tp (fun x=>w x*U i x) (e i):=by funext x;/-> x : α × β  ⊢ w x.1 * tp (U i) (e i) x = tp (fun x => w x * U i x) (e i) x -/ simp [tp,mul_assoc]
  simp only [k,iptp];rw [sum_eq_single_of_mem i I]
  --> ⊢ 1 * (… * ip volume (e i) (e i)) * 1 = ip volume (fun x => w x * U i x) (U i)
  · simp [o i I i I]
  --> ⊢ ∀ b ∈ s, b ≠ i → 1 * (ip volume (fun x => w x * U i x) (U b) * ip volume (e i) (e b)) * 1 = 0
  · intro j J n;/-> j : ι;  J : j ∈ s;  n : j ≠ i  ⊢ 1 * (ip volume (fun x => w x * U i x) (U j) * ip volume (e i) (e j)) * 1 = 0 -/ simp [o i I j J,n.symm]
lemma onp {α β ι κ:Type} [DecidableEq ι] [DecidableEq κ] [MeasureSpace α] [MeasureSpace β] [SigmaFinite (volume:Measure α)] [SigmaFinite (volume:Measure β)] {s t} {e:ι→α→ℝ} {k:κ→β→ℝ} (o:ON volume s e) (p:ON volume t k):ON volume (s ×ˢ t) fun q=>tp (e q.1) (k q.2) := by
  intro i I j J;rw [mem_product] at I J
  --> i : ι × κ;  I : i.1 ∈ s ∧ i.2 ∈ t;  j : ι × κ;  J : j.1 ∈ s ∧ j.2 ∈ t
  --> ⊢ ip volume ((fun q => tp (e q.1) (k q.2)) i) ((fun q => tp (e q.1) (k q.2)) j) = if i = j then 1 else 0
  refine (iptp _ _ _ _).trans ?_
  --> ⊢ ip volume (e i.1) (e j.1) * ip volume (k i.2) (k j.2) = if i = j then 1 else 0
  rw [o _ I.1 _ J.1,p _ I.2 _ J.2];/-> ⊢ ((if i.1 = j.1 then 1 else 0) * if i.2 = j.2 then 1 else 0) = if i = j then 1 else 0 -/ by_cases h:i.1=j.1 <;> simp [Prod.ext_iff,h]
def tf (y:Y):ℝ := ∑b∈range MU,∑c∈range MU,∑d∈range MU,∑a∈range MU,cu a b c d*ph 1 a (y 0)*(ph 1 b (y 1)*(ph 1 c (y 2)*ph 1 d (y 3)))
def tR := range MU ×ˢ range MU ×ˢ range MU
def tE (q:ℕ×ℕ×ℕ) := tp (ph 1 q.1) (tp (ph 1 q.2.1) (ph 1 q.2.2))
def tU (p:ℕ→ X→ℝ) (q:ℕ×ℕ×ℕ) := lc (range MU) (fun a=>cu a q.1 q.2.1 q.2.2) p
lemma tO:ON volume (range MU) (ph 1) := by rw [←f25.1];/-> ⊢ ON volume (range (no 1)) (ph 1) -/ exact oph (by norm_num)
lemma tEo:ON volume tR tE := onp tO (onp tO tO)
lemma tEg (q):Gd volume (tE q) := gtp (gph _ _) (gtp (gph _ _) (gph _ _))
def tD (d:Fin 3) (a:ℕ) := lc (range (na 1)) (TT 1 a) (aod 2 1 · d)
def tH (a:ℕ) := lc (range (na 1)) (TT 1 a) (Ha 1 1)
lemma tw (a):Wk 1 (ph 1 a) (tD · a) (tH a) := wkl (by norm_num) (wao (by norm_num) 1) _ _
lemma tW (q):Wk 1 (tU (ph 1) q) (fun d=>tU (tD d) q) (tU tH q) := wkl (by norm_num) tw _ _
lemma tf1 (z):tf (J1 z)=∑q∈tR,tU (ph 1) q z.1*tE q z.2 := by
  simp only [tR,sum_product,tU,lc,sum_mul];/-> ⊢ tf (J1 z) = ∑ x ∈ range MU, ∑ x_1 ∈ range MU, ∑ x_2 ∈ range MU, ∑ x_3 ∈ range MU, cu x_3 x x_1 x_2 * ph 1 x_3 z.1 * tE (x, x_1, x_2) z.2 -/ rfl
lemma phc (a):ContDiff ℝ (⊤:ℕ∞) (ph 1 a) := by
  have g (d i):ContDiff ℝ (⊤:ℕ∞) (gp 0 d i):=by unfold gp ga;simp only [zero_ne_one,OfNat.zero_ne_ofNat,if_false];/-> ⊢ ContDiff ℝ ↑⊤ fun t => 1 * Real.exp (-al d i * (t - pc d i) ^ 2) -/ fun_prop
  unfold ph ao pr fF lc
  --> ⊢ ContDiff ℝ ↑⊤ fun x => ∑ i ∈ range (na 1), TT 1 a i * (fun i x => ∏ d, (fun d x => ∑ i_1 ∈ range (fn (↑d) (ai 1 i ↑d)), fc (↑d) (ai 1 i ↑d) i_1 * (fun k => gp 0 (↑d) (fk (↑d) (ai 1 i ↑d) k)) i_1 x) d (x d)) i x
  refine ContDiff.sum fun i _=>contDiff_const.mul (contDiff_prod fun d _=>ContDiff.sum fun j _=>contDiff_const.mul ((g _ _).comp (by fun_prop)))
lemma tfc:ContDiff ℝ (⊤:ℕ∞) tf := by have h:=phc;unfold tf;/-> h : ∀ (a : ℕ), ContDiff ℝ (↑⊤) (ph 1 a)  ⊢ ContDiff ℝ ↑⊤ fun y => ∑ b ∈ range MU, ∑ c ∈ range MU, ∑ d ∈ range MU, ∑ a ∈ range MU, cu a b c d * ph 1 a (y 0) * (ph 1 b (y 1) * (ph 1 c (y 2) * ph 1 d (y 3))) -/ fun_prop
lemma tfd (d z):Dv tf 0 d (J1 z)=∑q∈tR,tU (tD d) q z.1*tE q z.2 := by
  have a:=pdJ tfc z.2 d z.1 (z.1 d)
  --> a : HasDerivAt (fun t => (fun x => tf (J1 (x, z.2))) (update z.1 d t)) ((fun x => Dv tf 0 d (J1 (x, z.2))) (update z.1 d (z.1 d))) (z.1 d)
  simp only [tf1] at a
  --> a : HasDerivAt (fun t => ∑ x ∈ tR, tU (ph 1) x (update z.1 d t) * tE x z.2) (Dv tf 0 d (J1 (update z.1 d (z.1 d), z.2))) (z.1 d)
  simpa using a.unique (HasDerivAt.fun_sum fun q _=>((tW q).s.d d z.1 (z.1 d)).mul_const (tE q z.2))
lemma tgd {f:Y→ℝ} {U:_→ X→ℝ} (u:∀q,Gd volume (U q)) (h:∀z,f (J1 z)=∑q∈tR,U q z.1*tE q z.2):Gd volume f := by
  have g:Gd volume fun z=>f (J1 z):=by simp only [h];/-> ⊢ Gd volume fun z => ∑ q ∈ tR, U q z.1 * tE q z.2 -/ exact Gd.sum fun q=>gtp (u q) (tEg q)
  refine ⟨?_,(mJ.n _).1 g.i⟩
  --> ⊢ Bd f
  have e (y:Y):J1 (y 0,y 1,y 2,y 3)=y:=by funext i;/-> i : Fin 4  ⊢ J1 (y 0, y 1, y 2, y 3) i = y i -/ fin_cases i <;> rfl
  simpa only [e] using g.b.cmp (m:=fun y:Y=>(y 0,y 1,y 2,y 3)) (by fun_prop)
def tS (f:ℕ→ℕ→ℕ→ℕ→ℝ) := ∑a∈range MU,∑b∈range MU,∑c∈range MU,∑d∈range MU,f a b c d
def tF (x y z w:X) := tS fun a b c d=>cu a b c d*ph 1 a x*(ph 1 b y*(ph 1 c z*ph 1 d w))
lemma tfF (y):tf y=tF (y 0) (y 1) (y 2) (y 3) := by
  unfold tf tF tS;symm;rw [sum_comm];sc b B;rw [sum_comm];sc c C;/-> b : ℕ;  B : b < MU;  c : ℕ;  C : c < MU  ⊢ ∑ x ∈ range MU, ∑ d ∈ range MU, (fun a b c d => cu a b c d * ph 1 a (y 0) * (ph 1 b (y 1) * (ph 1 c (y 2) * ph 1 d (y 3)))) x b c d = ∑ d ∈ range MU, ∑ a ∈ range MU, cu a b c d * ph 1 a (y 0) * (ph 1 b (y 1) * (ph 1 c (y 2) * ph 1 d (y 3))) -/ rw [sum_comm]
lemma tF1 (x y z w):tF y x z w= -tF x y z w := by
  unfold tF tS;rw [sum_comm];simp only [←sum_neg_distrib];sc a A;sc b B;sc c C;sc d D;rw [(f26 a A b B c C d D).1];/-> a : ℕ;  A : a < MU;  b : ℕ;  B : b < MU;  c : ℕ;  C : c < MU;  d : ℕ;  D : d < MU  ⊢ -cu a b c d * ph 1 b y * (ph 1 a x * (ph 1 c z * ph 1 d w)) = -(cu a b c d * ph 1 a x * (ph 1 b y * (ph 1 c z * ph 1 d w))) -/ ring
lemma tF2 (x y z w):tF x z y w= -tF x y z w := by
  unfold tF tS;simp only [←sum_neg_distrib];sc a A;rw [sum_comm];sc b B;sc c C;sc d D;rw [(f26 a A b B c C d D).2.1];/-> a : ℕ;  A : a < MU;  b : ℕ;  B : b < MU;  c : ℕ;  C : c < MU;  d : ℕ;  D : d < MU  ⊢ -cu a b c d * ph 1 a x * (ph 1 c z * (ph 1 b y * ph 1 d w)) = -(cu a b c d * ph 1 a x * (ph 1 b y * (ph 1 c z * ph 1 d w))) -/ ring
lemma tF3 (x y z w):tF x y w z= -tF x y z w := by
  unfold tF tS;simp only [←sum_neg_distrib];sc a A;sc b B;rw [sum_comm];sc c C;sc d D;rw [(f26 a A b B c C d D).2.2.1];/-> a : ℕ;  A : a < MU;  b : ℕ;  B : b < MU;  c : ℕ;  C : c < MU;  d : ℕ;  D : d < MU  ⊢ -cu a b c d * ph 1 a x * (ph 1 b y * (ph 1 d w * ph 1 c z)) = -(cu a b c d * ph 1 a x * (ph 1 b y * (ph 1 c z * ph 1 d w))) -/ ring
lemma tN:Ni tf := by
  refine ⟨tfc,tgd (fun q=>(tW q).s.g) tf1,fun d=>tgd (fun q=>(tW q).s.h d) (tfd d),fun i j n y=>?_,fun y=>?_⟩
  --> i j : Fin 4;  n : i ≠ j;  y : Fin 4 → X  ⊢ tf (y ∘ ⇑(Equiv.swap i j)) = -tf y
  · have a (x y z w):tF z y x w= -tF x y z w:=by rw [tF1,tF2,tF1,neg_neg]
    have b (x y z w):tF x w z y= -tF x y z w:=by rw [tF2,tF3,tF2,neg_neg]
    have c (x y z w):tF w y z x= -tF x y z w:=by rw [tF1,b,tF1,neg_neg]
    have a:=a (y 0) (y 1) (y 2) (y 3);have b:=b (y 0) (y 1) (y 2) (y 3);have c:=c (y 0) (y 1) (y 2) (y 3)
    --> a : tF (y 2) (y 1) (y 0) (y 3) = -tF (y 0) (y 1) (y 2) (y 3)
    --> b : tF (y 0) (y 3) (y 2) (y 1) = -tF (y 0) (y 1) (y 2) (y 3)
    --> c : tF (y 3) (y 1) (y 2) (y 0) = -tF (y 0) (y 1) (y 2) (y 3)
    have d:=tF1 (y 0) (y 1) (y 2) (y 3);have e:=tF2 (y 0) (y 1) (y 2) (y 3);have f:=tF3 (y 0) (y 1) (y 2) (y 3)
    --> d : tF (y 1) (y 0) (y 2) (y 3) = -tF (y 0) (y 1) (y 2) (y 3)
    --> e : tF (y 0) (y 2) (y 1) (y 3) = -tF (y 0) (y 1) (y 2) (y 3)
    --> f : tF (y 0) (y 1) (y 3) (y 2) = -tF (y 0) (y 1) (y 2) (y 3)
    fin_cases i <;> fin_cases j <;> first | exact absurd rfl n | simp [tfF,Equiv.swap_apply_def,a,b,c,d,e,f]
  --> y : Y  ⊢ (tf fun i => rf (1, 1) (y i)) = -tf y
  · simp only [tfF,tF,tS,←sum_neg_distrib];sc a A;sc b B;sc c C;sc d D
    --> a : ℕ;  A : a < MU;  b : ℕ;  B : b < MU;  c : ℕ;  C : c < MU;  d : ℕ;  D : d < MU
    --> ⊢ cu a b c d * ph 1 a (rf (1, 1) (y 0)) * (ph 1 b (rf (1, 1) (y 1)) * (ph 1 c (rf (1, 1) (y 2)) * ph 1 d (rf (1, 1) (y 3)))) = -(cu a b c d * ph 1 a (y 0) * (ph 1 b (y 1) * (ph 1 c (y 2) * ph 1 d (y 3))))
    have p (a) (A:a<MU):=pph (u:=1) (a:=a) (by norm_num) (by rwa [f25.1]) (1,1)
    --> p : ∀ a < MU, ∀ (x : X), ph 1 a (rf (1, 1) x) = ch (1, 1) (ob 1 a) * ph 1 a x
    rcases (f26 a A b B c C d D).2.2.2 with h|h
    swap;/-> h : cu a b c d = 0 -/ simp [h]
    --> h : lb 3 a b = xo 1 (lb 3 c d)
    have k:=congrArg (ch (1,1)) h
    --> k : ch (1, 1) (lb 3 a b) = ch (1, 1) (xo 1 (lb 3 c d))
    rw [lb2 1,lb2 1] at k;simp only [chx] at k
    --> k : ch (1, 1) (ob 1 a) * ch (1, 1) (ob 1 b) = ch (1, 1) 1 * (ch (1, 1) (ob 1 c) * ch (1, 1) (ob 1 d))
    have s (b):ch (1,1) b^2=1:=by simp [ch,mul_pow,pow_right_comm _ _ 2]
    have o:ch (1,1) 1= -1:=by simp [ch]
    have m:ch (1,1) (ob 1 a)*ch (1,1) (ob 1 b)*(ch (1,1) (ob 1 c)*ch (1,1) (ob 1 d))= -1:=by rw [k,o,mul_assoc,←sq,mul_pow,s,s];/-> ⊢ -1 * (1 * 1) = -1 -/ norm_num
    rw [p a A,p b B,p c C,p d D];/-> ⊢ cu a b c d * (ch (1, 1) (ob 1 a) * ph 1 a (y 0)) * (ch (1, 1) (ob 1 b) * ph 1 b (y 1) * (ch (1, 1) (ob 1 c) * ph 1 c (y 2) * (ch (1, 1) (ob 1 d) * ph 1 d (y 3)))) = … -/ linear_combination (cu a b c d*ph 1 a (y 0)*(ph 1 b (y 1)*(ph 1 c (y 2)*ph 1 d (y 3))))*m
lemma tV {f:Y→ℝ} {U:_→ X→ℝ} {w} (W:Bd w) (u:∀q,Gd volume (U q)) (h:∀z,f (J1 z)=∑q∈tR,U q z.1*tE q z.2):V0 w f=∑q∈tR,ip volume (fun x=>w x*U q x) (U q) := by
  rw [←ten tEo tEg u W,V0,←mJ.i];simp only [h];/-> ⊢ ∫ (x : X × X3), w (J1 x 0) * (∑ q ∈ tR, U q x.1 * tE q x.2) ^ 2 = ∫ (z : X × X × X × X), w z.1 * (∑ q ∈ tR, U q z.1 * tE q z.2) ^ 2 -/ rfl
lemma tNN:NN tf=∑q∈tR,∑a∈range MU,cu a q.1 q.2.1 q.2.2^2 := by
  have h:=tV (Bd.const 1) (fun q=>(tW q).s.g) tf1
  --> h : V0 (fun x => 1) tf = ∑ q ∈ tR, ip volume (fun x => 1 * tU (ph 1) q x) (tU (ph 1) q)
  simp only [V0,one_mul] at h
  --> h : ∫ (y : Y), tf y ^ 2 = ∑ x ∈ tR, ip volume (fun x_1 => tU (ph 1) x x_1) (tU (ph 1) x)
  exact h.trans (sum_congr rfl fun q _=>tO.nn (gph 1))
lemma tpos:0<NN tf := by
  have h (i) (I:i<4):=mem_range.2 (f25.2.2 i I)
  --> h : ∀ i < 4, npar (13 + i) ∈ range MU
  rw [tNN];/-> ⊢ 0 < ∑ q ∈ tR, ∑ a ∈ range MU, cu a q.1 q.2.1 q.2.2 ^ 2 -/ exact sum_pos' (fun _ _=>by positivity) ⟨(npar 14,npar 15,npar 16),mem_product.2 ⟨h 1 (by omega),mem_product.2 ⟨h 2 (by omega),h 3 (by omega)⟩⟩,sum_pos' (fun _ _=>by positivity) ⟨npar 13,h 0 (by omega),f25.2.1⟩⟩
lemma tone:2.00009*K0 tf-4*V0 (Vg 1) tf-EU*NN tf=∑q∈tR,U1 q.1 q.2.1 q.2.2 := by
  have h (d):=tV (Bd.const 1) (fun q=>(tW q).s.h d) (tfd d)
  --> h : ∀ (d : Fin 3), V0 (fun x => 1) (Dv tf 0 d) = ∑ q ∈ tR, ip volume (fun x => 1 * tU (tD d) q x) (tU (tD d) q)
  simp only [V0,one_mul] at h
  --> h : ∀ (d : Fin 3), ∫ (y : Y), Dv tf 0 d y ^ 2 = ∑ x ∈ tR, ip volume (fun x_1 => tU (tD d) x x_1) (tU (tD d) x)
  have H (a b):HU a b=4*ip volume (tH a) (ph 1 b)-dl a b EU:=by
    rw [ph,ipr (gao 1) (tw a).g];unfold HU;congr 2;sc j J
    --> j : ℕ;  J : j < na 1  ⊢ TT 1 b j * HA a j = TT 1 b j * ip volume (tH a) (ao 1 j)
    rw [tH,ipl (fun i=>(wao (k:=1) (by norm_num) 1 i).g) (gao _ _)];unfold HA;congr 1;sc i I
    --> i : ℕ;  I : i < na 1  ⊢ TT 1 a i * H1 1 1 i 1 j = TT 1 a i * ip volume (Ha 1 1 i) (ao 1 j)
    rw [iH1 (by norm_num) ⟨by norm_num,I⟩ ⟨by norm_num,J⟩]
  simp only [K0,h];rw [sum_comm,tNN,tV (bVg (by norm_num)) (fun q=>(tW q).s.g) tf1,mul_sum,mul_sum,mul_sum,←sum_sub_distrib,←sum_sub_distrib];sc q Q
  --> q : ℕ × ℕ × ℕ;  Q : q ∈ tR
  --> ⊢ 2.00009 * ∑ x, ip volume (fun x_1 => tU (tD x) q x_1) (tU (tD x) q) - 4 * ip volume (fun x => Vg 1 x * tU (ph 1) q x) (tU (ph 1) q) - EU * ∑ a ∈ range MU, cu a q.1 q.2.1 q.2.2 ^ 2 = U1 q.1 q.2.1 q.2.2
  have e:=(tW q).e (tW q).s
  --> e : ip volume (tU tH q) (tU (ph 1) q) = ((th 1 * kin volume (fun d => tU (tD d) q) fun d => tU (tD d) q) - ip volume (tU (ph 1) q) fun x => Vg 1 x * tU (ph 1) q x) + co 1 0 * ip volume (tU (ph 1) q) (tU (ph 1) q)
  have u:U1 q.1 q.2.1 q.2.2=4*ip volume (tU tH q) (tU (ph 1) q)-EU*∑a∈range MU,cu a q.1 q.2.1 q.2.2^2:=by
    unfold tU U1;rw [ipll (fun a=>(tw a).g) (gph 1),mul_sum,mul_sum,←sum_sub_distrib];sc a A
    --> a : ℕ;  A : a < MU
    --> ⊢ (fun a => cu a q.1 q.2.1 q.2.2) a * ∑ e ∈ range MU, (fun a => cu a q.1 q.2.1 q.2.2) e * HU a e = 4 * ∑ j ∈ range MU, cu a q.1 q.2.1 q.2.2 * ip volume (tH a) (ph 1 j) * cu j q.1 q.2.1 q.2.2 - EU * cu a q.1 q.2.1 q.2.2 ^ 2
    simp only [H,mul_sub,sum_sub_distrib];congr 1
    --> ⊢ cu a q.1 q.2.1 q.2.2 * ∑ x ∈ range MU, cu x q.1 q.2.1 q.2.2 * (4 * ip volume (tH a) (ph 1 x)) = …
    · simp only [mul_sum];sc b B;/-> b : ℕ;  B : b < MU  ⊢ cu a q.1 q.2.1 q.2.2 * (cu b q.1 q.2.1 q.2.2 * (4 * ip volume (tH a) (ph 1 b))) = 4 * (cu a q.1 q.2.1 q.2.2 * ip volume (tH a) (ph 1 b) * cu b q.1 q.2.1 q.2.2) -/ ring
    --> ⊢ cu a q.1 q.2.1 q.2.2 * ∑ x ∈ range MU, cu x q.1 q.2.1 q.2.2 * dl a x EU = EU * cu a q.1 q.2.1 q.2.2 ^ 2
    · simp [dl,A];/-> ⊢ cu a q.1 q.2.1 q.2.2 * (cu a q.1 q.2.1 q.2.2 * EU) = EU * cu a q.1 q.2.1 q.2.2 ^ 2 -/ ring
  rw [u,e,ipw];norm_num [th,co,kin];/-> ⊢ (200009 / 100000 * … - 4 * ip volume (tU (ph 1) q) fun x => Vg 1 x * tU (ph 1) q x) = 4 * (200009 / 200000 * ((∑ x, ip volume (tU (tD x) q) (tU (tD x) q)) / 2) - ip volume (tU (ph 1) q) fun x => Vg 1 x * tU (ph 1) q x) -/ ring
def tP (c d:ℕ) (z:X×X) := ∑a∈range MU,∑b∈range MU,cu a b c d*tp (ph 1 a) (ph 1 b) z
lemma ttwo:∫y,KW 1 (y 0,y 1)*tf y^2=4*∑B∈range 4,∑n∈range (gn 1 B),Gram 1 B n n := by
  have h:=ten (U:=fun q:ℕ×ℕ=>tP q.1 q.2) (onp tO tO) (fun q=>gt2 (gph _ _) (gph _ _)) (fun q=>Gd.sum fun a=>Gd.sum fun b=>Gd.mul (Bd.const _) (gt2 (gph _ _) (gph _ _))) (bKW (u:=1) (by norm_num))
  --> h : ∫ (z : (X × X) × X × X), KW 1 z.1 * (∑ q ∈ range MU ×ˢ range MU, tP q.1 q.2 z.1 * tp (ph 1 q.1) (ph 1 q.2) z.2) ^ 2 = ∑ q ∈ range MU ×ˢ range MU, ip volume (fun x => KW 1 x * tP q.1 q.2 x) (tP q.1 q.2)
  have L:ln 3=MU:=(ln2 1).trans f25.1
  have e (z):tf (J2 z)=∑q∈range MU ×ˢ range MU,tP q.1 q.2 z.1*tp (ph 1 q.1) (ph 1 q.2) z.2:=by
    rw [tfF,tF,tS,sw22];simp only [sum_product,tP,sum_mul];sc a A;sc b B;sc c C;sc d D;simp only [tp,mul_assoc];/-> a : ℕ;  A : a < MU;  b : ℕ;  B : b < MU;  c : ℕ;  C : c < MU;  d : ℕ;  D : d < MU  ⊢ cu c d a b * (ph 1 c (J2 z 0) * (ph 1 d (J2 z 1) * (ph 1 a (J2 z 2) * ph 1 b (J2 z 3)))) = cu c d a b * (ph 1 c z.1.1 * (ph 1 d z.1.2 * (ph 1 a z.2.1 * ph 1 b z.2.2))) -/ rfl
  trans ∑c∈range MU,∑d∈range MU,BW 1 (tP c d) (tP c d)
  --> ⊢ ∫ (y : Y), KW 1 (y 0, y 1) * tf y ^ 2 = ∑ c ∈ range MU, ∑ d ∈ range MU, BW 1 (tP c d) (tP c d)
  · rw [←m2.i];simp only [e];/-> ⊢ ∫ (x : (X × X) × X × X), KW 1 (J2 x 0, J2 x 1) * (∑ q ∈ range MU ×ˢ range MU, tP q.1 q.2 x.1 * tp (ph 1 q.1) (ph 1 q.2) x.2) ^ 2 = … -/ exact h.trans (sum_product _ _ _)
  --> ⊢ ∑ c ∈ range MU, ∑ d ∈ range MU, BW 1 (tP c d) (tP c d) = 4 * ∑ B ∈ range 4, ∑ n ∈ range (gn 1 B), Gram 1 B n n
  have A (c d) (C:c<MU) (D:d<MU) (z):tP d c z= -tP c d z:=by
    simp only [tP,←sum_neg_distrib];sc a A;sc b B;rw [(f26 a A b B c C d D).2.2.1];/-> a : ℕ;  A : a < MU;  b : ℕ;  B : b < MU  ⊢ -cu a b c d * tp (ph 1 a) (ph 1 b) z = -(cu a b c d * tp (ph 1 a) (ph 1 b) z) -/ ring
  trans ∑c∈range (ln 3),∑d∈range c,2*BW 1 (tP c d) (tP c d)
  --> ⊢ … = ∑ c ∈ range (ln 3), ∑ d ∈ range c, 2 * BW 1 (tP c d) (tP c d)
  · rw [sq2,L,sum_eq_zero (f:=fun c=>BW 1 (tP c c) (tP c c)),add_zero]
    --> ⊢ ∑ a ∈ range MU, ∑ b ∈ range a, (BW 1 (tP a b) (tP a b) + BW 1 (tP b a) (tP b a)) = ∑ c ∈ range MU, …
    · sc c C;sc d D;/-> c : ℕ;  C : c < MU;  d : ℕ;  D : d < c  ⊢ BW 1 (tP c d) (tP c d) + BW 1 (tP d c) (tP d c) = 2 * BW 1 (tP c d) (tP c d) -/ simp [BW,ip,A c d C (by omega),two_mul]
    --> ⊢ ∀ x ∈ range MU, BW 1 (tP x x) (tP x x) = 0
    · intro c C;rw [mem_range] at C
      --> c : ℕ;  C : c < MU  ⊢ BW 1 (tP c c) (tP c c) = 0
      have z (z):tP c c z=0:=by linarith [A c c C C z]
      simp [BW,ip,z]
  --> ⊢ ∑ c ∈ range (ln 3), ∑ d ∈ range c, 2 * BW 1 (tP c d) (tP c d) = …
  let P (B c d:ℕ):=lc (range (pn 3 B)) (fun p=>cu (pI 3 B p) (pJ 3 B p) c d) fun p=>wd (ph 1 (pI 3 B p)) (ph 1 (pJ 3 B p))
  trans ∑B∈range 4,∑c∈range (ln 3),∑d∈range c,if lb 3 c d=xo 1 B then 2*BW 1 (P B c d) (P B c d) else 0
  --> ⊢ … = ∑ B ∈ range 4, ∑ c ∈ range (ln 3), ∑ d ∈ range c, if lb 3 c d = xo 1 B then 2 * BW 1 (P B c d) (P B c d) else 0
  · symm;rw [sum_comm];sc c C;rw [sum_comm];sc d D
    --> c : ℕ;  C : c < ln 3;  d : ℕ;  D : d < c
    --> ⊢ (∑ x ∈ range 4, if lb 3 c d = xo 1 x then 2 * BW 1 (P x c d) (P x c d) else 0) = 2 * BW 1 (tP c d) (tP c d)
    have x:∀a<4,∀b<4,(a=xo 1 b↔b=xo 1 a):=by unfold xo;/-> ⊢ ∀ a < 4, ∀ b < 4, a = (1 + b) % 2 + 2 * ((1 / 2 + b / 2) % 2) ↔ b = (1 + a) % 2 + 2 * ((1 / 2 + a / 2) % 2) -/ decide
    have p:tP c d=P (xo 1 (lb 3 c d)) c d:=by
      funext z;rw [tP,←L,asum (u:=3) (by norm_num) (xo4 1 (lb 3 c d))];/-> z : X × X  ⊢ ∑ p ∈ range (pn 3 (xo 1 (lb 3 c d))), cu (pI 3 (xo 1 (lb 3 c d)) p) (pJ 3 (xo 1 (lb 3 c d)) p) c d * (tp (ph 1 (pI 3 (xo 1 (lb 3 c d)) p)) (ph 1 (pJ 3 (xo 1 (lb 3 c d)) p)) z - tp (ph 1 (pJ 3 (xo 1 (lb 3 c d)) p)) (ph 1 (pI 3 (xo 1 (lb 3 c d)) p)) z) = P (xo 1 (lb 3 c d)) c d z -/ rfl
      --> z : X × X
      --> ⊢ ∀ a < ln 3, ∀ b < ln 3, cu b a c d = -cu a b c d ∧ (lb 3 a b ≠ xo 1 (lb 3 c d) → cu a b c d = 0)
      rw [L] at C ⊢;intro a A b B;have f:=f26 a A b B c C d (by omega);/-> C : c < MU;  a : ℕ;  A : a < MU;  b : ℕ;  B : b < MU;  f : cu b a c d = -cu a b c d ∧ cu a c b d = -cu a b c d ∧ cu a b d c = -cu a b c d ∧ (lb 3 a b = xo 1 (lb 3 c d) ∨ cu a b c d = 0) -/ exact ⟨f.1,f.2.2.2.resolve_left⟩
    rw [sum_eq_single_of_mem _ (mem_range.2 (xo4 1 (lb 3 c d))),if_pos ((x _ (lb4 _ _ _) _ (xo4 _ _)).2 rfl),p]
    --> ⊢ ∀ b ∈ range 4, b ≠ xo 1 (lb 3 c d) → (if lb 3 c d = xo 1 b then 2 * BW 1 (P b c d) (P b c d) else 0) = 0
    intro b B n;/-> b : ℕ;  B : b ∈ range 4;  n : b ≠ xo 1 (lb 3 c d) -/ exact if_neg (mt (x _ (lb4 _ _ _) _ (mem_range.1 B)).1 n)
  --> ⊢ (∑ B ∈ range 4, ∑ c ∈ range (ln 3), ∑ d ∈ range c, if lb 3 c d = xo 1 B then 2 * BW 1 (P B c d) (P B c d) else 0) = …
  rw [mul_sum];sc B b;rw [←psum (by norm_num) (xo4 _ _),mul_sum];refine sum_congr (by simp [gn]) fun n _=>?_
  --> B : ℕ;  b : B < 4;  n : ℕ;  x✝ : n ∈ range (gn 1 B)
  --> ⊢ 2 * BW 1 (P B (pI 3 (xo 1 B) n) (pJ 3 (xo 1 B) n)) (P B (pI 3 (xo 1 B) n) (pJ 3 (xo 1 B) n)) = 4 * Gram 1 B n n
  have p:P B (pI 3 (xo 1 B) n) (pJ 3 (xo 1 B) n)=pf 1 B n:=by funext z;/-> z : X × X  ⊢ P B (pI 3 (xo 1 B) n) (pJ 3 (xo 1 B) n) z = pf 1 B n z -/ simp [P,pf,lc,GG_,GGr]
  rw [p,gram (by norm_num) b];/-> ⊢ 2 * (Gram 1 B n n + Gram 1 B n n) = 4 * Gram 1 B n n -/ ring
lemma tup:En tf≤EU*NN tf := by
  have v:V0 (Vg 1) tf≤V0 Vc tf:=by
    refine integral_mono_ae (tN.vg (by norm_num)).1 tN.v.1 ?_
    --> ⊢ (fun y => Vg 1 (y 0) * tf y ^ 2) ≤ᵐ[volume] fun y => Vc (y 0) * tf y ^ 2
    filter_upwards [ae_all_iff.2 fun A=>Measure.ae_eval_ne (fun _:Fin 4=>(volume:Measure X)) 0 (nu A)] with y h
    --> y : Y;  h : ∀ (i : Fin 6), y 0 ≠ nu i  ⊢ Vg 1 (y 0) * tf y ^ 2 ≤ Vc (y 0) * tf y ^ 2
    refine mul_le_mul_of_nonneg_right (sum_le_sum fun A _=>?_) (sq_nonneg _)
    --> A : Fin 6;  x✝ : A ∈ univ  ⊢ Numerics.ker 1 (ds (y 0) (nu A)) ≤ 1 / ds (y 0) (nu A)
    exact ker1 (dsp (h A))
  have o:=tone;simp only [tR,sum_product] at o
  --> o : 2.00009 * K0 tf - 4 * V0 (Vg 1) tf - EU * NN tf = ∑ x ∈ range MU, ∑ x_1 ∈ range MU, ∑ x_2 ∈ range MU, U1 x x_1 x_2
  linarith [tN.en,tN.w.2,ttwo,f27]

end
section
variable [Fact Facts]
def bu:ContDiffBump (0:ℝ) := ⟨1,2,by norm_num,by norm_num⟩
def bY (y:Y):ℝ := bu (∑i,∑d,y i d^2)
lemma bYc:ContDiff ℝ (⊤:ℕ∞) bY := bu.contDiff.comp (by fun_prop)
lemma bYs:HasCompactSupport bY := by
  refine HasCompactSupport.intro (isCompact_closedBall 0 2) fun y h=>bu.zero_of_le_dist ?_
  --> y : Y;  h : y ∉ Metric.closedBall 0 2  ⊢ bu.rOut ≤ dist (∑ i, ∑ d, y i d ^ 2) 0
  contrapose! h
  --> h : dist (∑ i, ∑ d, y i d ^ 2) 0 < bu.rOut  ⊢ y ∈ Metric.closedBall 0 2
  simp only [mem_closedBall_zero_iff,pi_norm_le_iff_of_nonneg zero_le_two];intro i d
  --> i : Fin 4;  d : Fin 3  ⊢ ‖y i d‖ ≤ 2
  have a:y i d^2≤∑i,∑d,y i d^2:=(single_le_sum (f:=fun d=>y i d^2) (fun _ _=>by positivity) (mem_univ d)).trans (single_le_sum (f:=fun i=>∑d,y i d^2) (fun _ _=>by positivity) (mem_univ i))
  rw [Real.dist_0_eq_abs] at h
  --> h : |∑ i, ∑ d, y i d ^ 2| < bu.rOut
  have b:∑i,∑d,y i d^2<2:=(abs_lt.1 h).2
  exact abs_le.2 ⟨by nlinarith,by nlinarith⟩
lemma cgd {f:Y→ℝ} (c:Continuous f) (s:HasCompactSupport f):Gd volume f := ⟨⟨c.measurable,c.bounded_above_of_compact_support s⟩,c.integrable_of_hasCompactSupport s⟩
lemma cdv {f:Y→ℝ} (c:ContDiff ℝ (⊤:ℕ∞) f) (d):Continuous (Dv f 0 d) := (c.continuous_fderiv (by simp)).clm_apply continuous_const
lemma gdv {f:Y→ℝ} (c:ContDiff ℝ (⊤:ℕ∞) f) (s:HasCompactSupport f) (d):Gd volume (Dv f 0 d) := cgd (cdv c d) (s.fderiv_apply ℝ _)
lemma ccut {u g:Y→ℝ} (c:Continuous u) (b:Bd u) (i:Integrable g):∃F:ℝ→ℝ,Continuous F∧∀t:ℝ,HI (fun y=>u (t•y)*g y) (F t) := by
  obtain ⟨C,h⟩:=b.b
  --> C : ℝ;  h : ∀ (x : Y), |u x| ≤ C
  have I (t:ℝ):Integrable fun y=>u (t•y)*g y:=i.bdd_mul (Continuous.aestronglyMeasurable (by fun_prop)) (ae_of_all _ fun y=>h _)
  refine ⟨_,?_,fun t=>⟨I t,rfl⟩⟩
  --> ⊢ Continuous fun t => ∫ (x : Y), (fun y => u (t • y) * g y) x
  exact continuous_of_dominated (fun t=>(I t).1) (fun t=>ae_of_all _ fun y=>by rw [norm_mul];exact mul_le_mul_of_nonneg_right (h _) (norm_nonneg _)) (i.norm.const_mul C) (ae_of_all _ fun y=>by fun_prop)
lemma cutf {f} (h:Ni f) {E:ℝ} (p:0<NN f) (l:En f<E*NN f):∃g,Ni g∧HasCompactSupport g∧0<NN g∧En g<E*NN g := by
  let g (t:ℝ) (y:Y):=bY (t•y)*f y
  have g0:g 0=f:=by funext y;/-> y : Y  ⊢ g 0 y = f y -/ simp [g,bY,bu.one_of_mem_closedBall (Metric.mem_closedBall_self bu.rIn_pos.le)]
  have c (t):ContDiff ℝ (⊤:ℕ∞) (g t):=(bYc.comp (by fun_prop)).mul h.c
  have s (t) (T:t≠0):HasCompactSupport (g t):=(bYs.comp_smul T).mul_right
  have n (t):Ni (g t):=by
    by_cases T:t=0
    --> T : t = 0
    · rwa [T,g0]
    --> T : ¬t = 0
    refine ⟨c t,cgd (c t).continuous (s t T),gdv (c t) (s t T),fun i j n y=>?_,fun y=>?_⟩
    --> i j : Fin 4;  n : i ≠ j;  y : Fin 4 → X  ⊢ g t (y ∘ ⇑(Equiv.swap i j)) = -g t y
    · simp only [g,h.a i j n,mul_neg,bY];congr 3;/-> ⊢ ∑ i_1, ∑ d, (t • y ∘ ⇑(Equiv.swap i j)) i_1 d ^ 2 = ∑ i, ∑ d, (t • y) i d ^ 2 -/ exact Equiv.sum_comp (Equiv.swap i j) fun i=>∑d,(t•y) i d^2
    --> y : Y  ⊢ (g t fun i => rf (1, 1) (y i)) = -g t y
    · simp only [g,h.o];/-> ⊢ bY (t • fun i => rf (1, 1) (y i)) * -f y = -(bY (t • y) * f y) -/ simp [bY,rf,Fin.sum_univ_three]
  have bc:=bYc.continuous;have bb:=(cgd bc bYs).b
  --> bc : Continuous bY;  bb : Bd bY
  have w {w:Y→ℝ} (i:Integrable fun y=>w y*f y^2):Continuous fun t=>∫y,w y*g t y^2:=by
    obtain ⟨F,a,b⟩:=ccut (u:=fun y=>bY y^2) (by fun_prop) (bb.pow 2) i
    --> F : ℝ → ℝ;  a : Continuous F;  b : ∀ (t : ℝ), HI (fun y => bY (t • y) ^ 2 * (w y * f y ^ 2)) (F t)
    refine a.congr fun t=>?_;rw [←(b t).2];congr 1;funext y;simp only [g];/-> t : ℝ;  y : Y  ⊢ bY (t • y) ^ 2 * (w y * f y ^ 2) = w y * (bY (t • y) * f y) ^ 2 -/ ring
  have k (d):Continuous fun t=>∫y,Dv (g t) 0 d y^2:=by
    have dc:=cdv bYc d;have db:=(gdv bYc bYs d).b
    --> dc : Continuous (Dv bY 0 d);  db : Bd (Dv bY 0 d)
    obtain ⟨A,A1,A2⟩:=ccut (u:=fun y=>bY y^2) (by fun_prop) (bb.pow 2) (h.d d).sq.i
    --> A : ℝ → ℝ;  A1 : Continuous A;  A2 : ∀ (t : ℝ), HI (fun y => bY (t • y) ^ 2 * Dv f 0 d y ^ 2) (A t)
    obtain ⟨B,B1,B2⟩:=ccut (u:=fun y=>bY y*Dv bY 0 d y) (bc.mul dc) (bb.mul db) (Gd.mul h.g.b (h.d d)).i
    --> B : ℝ → ℝ;  B1 : Continuous B
    --> B2 : ∀ (t : ℝ), HI (fun y => bY (t • y) * Dv bY 0 d (t • y) * (f y * Dv f 0 d y)) (B t)
    obtain ⟨C,C1,C2⟩:=ccut (u:=fun y=>Dv bY 0 d y^2) (dc.pow 2) (db.pow 2) h.g.sq.i
    --> C : ℝ → ℝ;  C1 : Continuous C;  C2 : ∀ (t : ℝ), HI (fun y => Dv bY 0 d (t • y) ^ 2 * f y ^ 2) (C t)
    refine (show Continuous fun t=>A t+2*t*B t+t^2*C t by fun_prop).congr fun t=>?_
    --> t : ℝ  ⊢ A t + 2 * t * B t + t ^ 2 * C t = ∫ (y : Y), Dv (g t) 0 d y ^ 2
    rw [←(((A2 t).add ((B2 t).mul (2*t))).add ((C2 t).mul (t^2))).2];congr 1;funext y
    --> y : Y
    --> ⊢ (fun x => bY (t • x) ^ 2 * Dv f 0 d x ^ 2 + 2 * t * (bY (t • x) * Dv bY 0 d (t • x) * (f x * Dv f 0 d x)) + t ^ 2 * (Dv bY 0 d (t • x) ^ 2 * f x ^ 2)) y = Dv (g t) 0 d y ^ 2
    have D:HasFDerivAt (g t) _ y:=((bYc.differentiable (by simp) (t•y)).hasFDerivAt.comp y ((hasFDerivAt_id (𝕜:=ℝ) y).const_smul t)).mul (h.c.differentiable (by simp) y).hasFDerivAt
    --> D : HasFDerivAt (g t) ((bY ∘ HSMul.hSMul t) y • fderiv ℝ f y + f y • fderiv ℝ bY (t • y) ∘SL (t • ContinuousLinearMap.id ℝ Y)) y
    simp [Dv,D.fderiv];/-> ⊢ bY (t • y) ^ 2 * (fderiv ℝ f y) (Pi.single 0 (Pi.single d 1)) ^ 2 + 2 * t * (bY (t • y) * (fderiv ℝ bY (t • y)) (Pi.single 0 (Pi.single d 1)) * (f y * (fderiv ℝ f y) (Pi.single 0 (Pi.single d 1)))) + t ^ 2 * ((fderiv ℝ bY (t • y)) (Pi.single 0 (Pi.single d 1)) ^ 2 * f y ^ 2) = (bY (t • y) * (fderiv ℝ f y) (Pi.single 0 (Pi.single d 1)) + f y * (t * (fderiv ℝ bY (t • y)) (Pi.single 0 (Pi.single d 1)))) ^ 2 -/ ring
  have N:Continuous fun t=>NN (g t):=by simpa [NN] using w (w:=fun _=>1) (by simpa using h.g.sq.i)
  have e:Continuous fun t=>En (g t):=by
    simp only [(n _).en]
    --> ⊢ Continuous fun t => 2 * K0 (g t) + (6 * W0 (g t) - 4 * V0 Vc (g t))
    exact (continuous_const.mul (continuous_finset_sum _ fun d _=>k d)).add ((continuous_const.mul (w h.w.1)).sub (continuous_const.mul (w h.v.1)))
  obtain ⟨t,a,T⟩:=(dense_compl_singleton (0:ℝ)).inter_open_nonempty {t|0<NN (g t)∧En (g t)<E*NN (g t)} ((isOpen_lt continuous_const N).inter (isOpen_lt e (continuous_const.mul N))) ⟨0,by simp [g0,p,l]⟩
  --> t : ℝ;  a : t ∈ {t | 0 < NN (g t) ∧ En (g t) < E * NN (g t)};  T : t ∈ {0}ᶜ
  exact ⟨g t,n t,s t T,a⟩
def rL:Space→ₗ[ℝ]Space where
  toFun x := !₂[x 1*√2*√3/3+x 2*√3/3,x 0*√2/2-x 1*√2*√3/6+x 2*√3/3,-x 0*√2/2-x 1*√2*√3/6+x 2*√3/3]
  map_add' x y := by ext i;fin_cases i <;> simp <;> ring
  map_smul' x y := by ext i;fin_cases i <;> simp <;> ring
def rI:Space≃ₗᵢ[ℝ]Space := LinearIsometry.toLinearIsometryEquiv ⟨rL,fun x=>by
  --> ⊢ ‖rL x‖ = ‖x‖
  simp only [EuclideanSpace.norm_eq];congr 1;simp [rL,Fin.sum_univ_three];ring_nf;norm_num;ring⟩ rfl
def rT:X≃L[ℝ]Space := (EuclideanSpace.equiv (Fin 3) ℝ).symm.trans rI.toContinuousLinearEquiv
lemma rTe (x):rT x=!₂[x 1*√2*√3/3+x 2*√3/3,x 0*√2/2-x 1*√2*√3/6+x 2*√3/3,-x 0*√2/2-x 1*√2*√3/6+x 2*√3/3] := rfl
def rY:Y≃L[ℝ](Fin 4→ Space) := ContinuousLinearEquiv.piCongrRight fun _=>rT
lemma rYe (y i):rY y i=rT (y i) := rfl
lemma rYm:MP rY := ⟨volume_preserving_pi fun _:Fin 4=>rI.measurePreserving.comp (PiLp.volume_preserving_toLp (Fin 3)),rY.toHomeomorph.measurableEmbedding⟩
lemma rds (x y):ds x y=‖rT x-rT y‖ := by
  rw [←map_sub];refine Eq.trans ?_ (rI.norm_map (WithLp.toLp 2 (x-y))).symm
  --> ⊢ ds x y = ‖WithLp.toLp 2 (x - y)‖
  simp [EuclideanSpace.norm_eq,ds,d2]
lemma rnu (A):rT (nu A)=![!₂[0.635,1.533,-0.263],!₂[-0.635,0.263,-1.533],!₂[1.533,-0.263,0.635],!₂[0.263,-1.533,-0.635],!₂[-0.263,0.635,1.533],!₂[-1.533,-0.635,0.263]] A := by
  ext i;/-> i : Fin 3  ⊢ (rT (nu A)).ofLp i = (… A).ofLp i -/ fin_cases A <;> fin_cases i <;> norm_num [rTe,nu,nuc,Matrix.cons_val_two] <;> ring_nf <;> norm_num
lemma rco (y):coulomb nuclei (rY y)=Co y := by
  unfold coulomb Co;sc i I;simp only [Vc,rds,rYe,rnu];congr 1;simp [nuclei,Fin.sum_univ_succ];/-> i : Fin 4;  I : i ∈ univ  ⊢ (long) -/ ring
lemma rrf (y:Y):rY (fun i=>rf (1,1) (y i))=(fun r:Space=>!₂[-r 0,-r 2,-r 1])∘rY y := by
  ext i d;/-> i : Fin 4;  d : Fin 3  ⊢ (rY (fun i => rf (1, 1) (y i)) i).ofLp d = (((fun r => !₂[-r.ofLp 0, -r.ofLp 2, -r.ofLp 1]) ∘ rY y) i).ofLp d -/ fin_cases d <;> simp [rYe,rTe,rf] <;> ring
lemma rpar (l:Space→L[ℝ]ℝ):∑d,l (EuclideanSpace.single d 1)^2=∑d,l (rT (Pi.single d 1))^2 := by
  have a:=(EuclideanSpace.basisFun (Fin 3) ℝ).norm_dual l
  --> a : ‖l‖ ^ 2 = ∑ i, l ((EuclideanSpace.basisFun (Fin 3) ℝ) i) ^ 2
  have b:=((EuclideanSpace.basisFun (Fin 3) ℝ).map rI).norm_dual l
  --> b : ‖l‖ ^ 2 = ∑ i, l (((EuclideanSpace.basisFun (Fin 3) ℝ).map rI) i) ^ 2
  simp only [OrthonormalBasis.map_apply,EuclideanSpace.basisFun_apply] at a b
  --> a : ‖l‖ ^ 2 = ∑ x, l (EuclideanSpace.single x 1) ^ 2
  --> b : ‖l‖ ^ 2 = ∑ x, l (rI (EuclideanSpace.single x 1)) ^ 2
  exact a.symm.trans b
lemma ren {p} (s:states.IsState p):Ni (p∘rY)∧NN (p∘rY)=1∧states.energy p=En (p∘rY)+nuclearRepulsion nuclei := by
  obtain ⟨c,s,⟨a,o⟩,n⟩:=s
  --> c : ContDiff ℝ (↑⊤) p;  s : HasCompactSupport p;  n : ∫ (x : Fin 4 → Space), p x ^ 2 = 1
  --> a : (molecule 4 4 nuclei).Allowed p
  --> o : HasSign (fun r => !₂[-r.ofLp 0, -r.ofLp 2, -r.ofLp 1]) (-1) p
  have C:=c.comp rY.contDiff
  --> C : ContDiff ℝ (↑⊤) (p ∘ ⇑rY)
  have S:HasCompactSupport (p∘rY):=s.comp_homeomorph rY.toHomeomorph
  have h:Ni (p∘rY):=⟨C,cgd C.continuous S,gdv C S,fun i j n y=>a i j n (by simp) (rY y),fun y=>by rw [comp_apply,rrf,o];/-> y : Y  ⊢ -1 * p (rY y) = -(p ∘ ⇑rY) y -/ simp⟩
  have N:NN (p∘rY)=1:=(rYm.i _).trans n
  refine ⟨h,N,?_⟩
  --> ⊢ states.energy p = En (p ∘ ⇑rY) + nuclearRepulsion nuclei
  have I:=(((HI.sum univ fun i _=>HI.sum univ fun d _=>(h.gd i d).sq.h).mul (1/2)).add h.co).1
  --> I : Integrable (fun x => 1 / 2 * ∑ i, ∑ i_1, Dv (p ∘ ⇑rY) i i_1 x ^ 2 + Co x * (p ∘ ⇑rY) x ^ 2) volume
  have J:=(HI.add (a:=En (p∘rY)) ⟨I,rfl⟩ (HI.mul ⟨h.g.sq.i,N⟩ (nuclearRepulsion nuclei))).2
  --> J : ∫ (x : Y), (fun x => 1 / 2 * ∑ i, ∑ i_1, Dv (p ∘ ⇑rY) i i_1 x ^ 2 + Co x * (p ∘ ⇑rY) x ^ 2 + nuclearRepulsion nuclei * (p ∘ ⇑rY) x ^ 2) x = En (p ∘ ⇑rY) + nuclearRepulsion nuclei * 1
  rw [mul_one] at J;rw [←J,Particles.energy,←rYm.i];congr 1;funext y
  --> J : … = En (p ∘ ⇑rY) + nuclearRepulsion nuclei;  y : Y
  --> ⊢ kinetic states.mass p (rY y) + states.potential (rY y) * p (rY y) ^ 2 = (fun x => 1 / 2 * ∑ i, ∑ i_1, Dv (p ∘ ⇑rY) i i_1 x ^ 2 + Co x * (p ∘ ⇑rY) x ^ 2 + nuclearRepulsion nuclei * (p ∘ ⇑rY) x ^ 2) y
  have k:kinetic states.mass p (rY y)=1/2*∑i,∑d,Dv (p∘rY) i d y^2:=by
    rw [kinetic,mul_sum];sc i I
    --> i : Fin 4;  I : i ∈ univ
    --> ⊢ ∑ k, (fderiv ℝ p (rY y)) (Pi.single i (EuclideanSpace.single k 1)) ^ 2 / (2 * states.mass i) = 1 / 2 * ∑ d, Dv (p ∘ ⇑rY) i d y ^ 2
    have e (v):rY (Pi.single i v)=Pi.single i (rT v):=by funext j;/-> j : Fin 4  ⊢ rY (Pi.single i v) j = Pi.single i (rT v) j -/ by_cases h:j=i <;> simp [rYe,h]
    have r:=rpar ((fderiv ℝ p (rY y)).comp (ContinuousLinearMap.single ℝ (fun _:Fin 4=>Space) i))
    --> r : ∑ d, (fderiv ℝ p (rY y) ∘SL ContinuousLinearMap.single ℝ (fun x => Space) i) (EuclideanSpace.single d 1) ^ 2 = ∑ d, (fderiv ℝ p (rY y) ∘SL ContinuousLinearMap.single ℝ (fun x => Space) i) (rT (Pi.single d 1)) ^ 2
    rw [←sum_div,div_eq_inv_mul];congr 1
    --> ⊢ (2 * states.mass i)⁻¹ = 1 / 2
    · simp [states,Particles.restrict,molecule]
    --> ⊢ ∑ i_1, (fderiv ℝ p (rY y)) (Pi.single i (EuclideanSpace.single i_1 1)) ^ 2 = ∑ d, Dv (p ∘ ⇑rY) i d y ^ 2
    · simpa [Dv,rY.comp_right_fderiv,e] using r
  rw [k,show states.potential (rY y)=coulomb nuclei (rY y)+nuclearRepulsion nuclei from rfl,rco];simp only [comp_apply];/-> ⊢ 1 / 2 * ∑ i, ∑ d, Dv (p ∘ ⇑rY) i d y ^ 2 + (Co y + nuclearRepulsion nuclei) * p (rY y) ^ 2 = 1 / 2 * ∑ i, ∑ d, Dv (p ∘ ⇑rY) i d y ^ 2 + Co y * p (rY y) ^ 2 + nuclearRepulsion nuclei * p (rY y) ^ 2 -/ ring
lemma rup {E} (l:EU<E):∃p,states.IsState p∧states.energy p<E+nuclearRepulsion nuclei := by
  obtain ⟨g,h,s,P,L⟩:=cutf tN tpos (tup.trans_lt (mul_lt_mul_of_pos_right l tpos))
  --> g : Y → ℝ;  h : Ni g;  s : HasCompactSupport g;  P : 0 < NN g;  L : En g < E * NN g
  obtain ⟨c,C⟩:∃c:ℝ,c^2=(NN g)⁻¹:=⟨_,Real.sq_sqrt (by positivity)⟩
  let p (x):=c*g (rY.symm x)
  have S:states.IsState p:=by
    refine ⟨contDiff_const.mul (h.c.comp rY.symm.contDiff),(s.comp_homeomorph rY.symm.toHomeomorph).mul_left,⟨fun i j n _ x=>?_,fun x=>?_⟩,?_⟩
    --> i j : Fin 4;  n : i ≠ j;  x✝ : ↑i < 4 ↔ ↑j < 4;  x : Fin 4 → Space
    --> ⊢ p (x ∘ ⇑(Equiv.swap i j)) = -p x
    · exact (congrArg (c*·) (h.a i j n (rY.symm x))).trans (mul_neg _ _)
    --> x : Fin 4 → Space  ⊢ p ((fun r => !₂[-r.ofLp 0, -r.ofLp 2, -r.ofLp 1]) ∘ x) = -1 * p x
    · obtain ⟨y,rfl⟩:=rY.surjective x
      --> y : Y  ⊢ p ((fun r => !₂[-r.ofLp 0, -r.ofLp 2, -r.ofLp 1]) ∘ rY y) = -1 * p (rY y)
      rw [←rrf];/-> ⊢ p (rY fun i => rf (1, 1) (y i)) = -1 * p (rY y) -/ simp [p,h.o]
    --> ⊢ ∫ (x : Fin 4 → Space), p x ^ 2 = 1
    · rw [←rYm.i];simp only [p,rY.symm_apply_apply,mul_pow,integral_const_mul,C];/-> ⊢ (NN g)⁻¹ * ∫ (a : Y), g a ^ 2 = 1 -/ exact inv_mul_cancel₀ P.ne'
  have e:p∘rY=c•g:=by funext y;/-> y : Y  ⊢ (p ∘ ⇑rY) y = (c • g) y -/ simp [p]
  have k:En (c•g)=c^2*En g:=by
    unfold En;rw [←integral_const_mul];congr 1;funext y
    --> y : Y
    --> ⊢ 1 / 2 * ∑ i, ∑ d, Dv (c • g) i d y ^ 2 + Co y * (c • g) y ^ 2 = c ^ 2 * (1 / 2 * ∑ i, ∑ d, Dv g i d y ^ 2 + Co y * g y ^ 2)
    simp [Dv,fderiv_const_smul (h.c.differentiable (by simp) y),mul_pow,←mul_sum];/-> ⊢ 2⁻¹ * (c ^ 2 * ∑ i, ∑ i_1, (fderiv ℝ g y) (Pi.single i (Pi.single i_1 1)) ^ 2) + Co y * (c ^ 2 * g y ^ 2) = c ^ 2 * (2⁻¹ * ∑ i, ∑ d, (fderiv ℝ g y) (Pi.single i (Pi.single d 1)) ^ 2 + Co y * g y ^ 2) -/ ring
  refine ⟨p,S,?_⟩;rw [(ren S).2.2,e,k,C,add_lt_add_iff_right,inv_mul_lt_iff₀ P];/-> ⊢ En g < NN g * E -/ linarith
lemma enr:nuclearRepulsion nuclei=6/√4.838424+3/√4.8387+6/√9.677124 := by
  simp only [nuclearRepulsion,nuclei,List.map,List.sum_cons,List.sum_nil,EuclideanSpace.norm_eq]
  generalize Real.sqrt=s
  --> s : ℝ → ℝ  ⊢ (long)
  norm_num [Fin.sum_univ_succ];ring
lemma fin {a b:ℝ} (A:a≤EL-0.000012+(6/√4.838424+3/√4.8387+6/√9.677124)) (B:EU+(6/√4.838424+3/√4.8387+6/√9.677124)<b):Claim a∧¬Claim b := by
  rw [←enr] at A B
  --> A : a ≤ EL - 12e-6 + nuclearRepulsion nuclei;  B : EU + nuclearRepulsion nuclei < b
  obtain ⟨p,s,l⟩:=rup (lt_sub_iff_add_lt.2 B)
  --> p : (Fin 4 → Space) → ℝ;  s : states.IsState p
  --> l : states.energy p < b - nuclearRepulsion nuclei + nuclearRepulsion nuclei
  have L:∀e∈states.energy '' {p|states.IsState p},a≤e:=by
    rintro _ ⟨p,s,rfl⟩;obtain ⟨h,n,e⟩:=ren s
    --> s✝ : states.IsState p✝;  l : states.energy p✝ < b - nuclearRepulsion nuclei + nuclearRepulsion nuclei
    --> s : p ∈ {p | states.IsState p};  h : Ni (p ∘ ⇑rY);  n : NN (p ∘ ⇑rY) = 1
    --> e : states.energy p = En (p ∘ ⇑rY) + nuclearRepulsion nuclei  ⊢ a ≤ states.energy p
    have l:=h.low;rw [n] at l;/-> l : (EL - 12e-6) * 1 ≤ En (p ∘ ⇑rY) -/ linarith
  exact ⟨le_csInf ⟨_,p,s,rfl⟩ L,not_le.2 ((csInf_le ⟨a,L⟩ ⟨p,s,rfl⟩).trans_lt (by linarith))⟩

end
end Z
open Z
theorem main : Facts → Claim (-1.3467527) ∧ ¬Claim (-1.3379612) := by
  intro h
  --> h : Facts
  haveI : Fact Facts := ⟨h⟩
  have k := h.2.2.2.2.2.2.2.2.2.2.2.2.2.2.2.2.2.2.2.2.2.2.2.2.2.2.2.2.2.2.2.2
  --> k : (-1.3467527 ≤ EL - 12e-6 + (6 / √4.838424 + 3 / √4.8387 + 6 / √9.677124) ∧ EU + (6 / √4.838424 + 3 / √4.8387 + 6 / √9.677124) < -1.3379612) ∧ True
  exact fin k.1.1 k.1.2
```
